# The equilibrium of BeNH₃ along a dilation: bounds proved in Lean

## Problem

I want rigorous lower and upper bounds on the t between 0.4 and 2.2 that minimises E(t), where E(t) is the ground-state energy of BeNH₃ (SMILES [BeH][NH2], 14 electrons). The nuclei are at t times the positions that the Lean file below lists in bohr. The Hamiltonian is the nonrelativistic Coulomb one, with point nuclei clamped at each geometry, and the energy includes their repulsion.

## Result

The exact value is between 0.57890469 and 2.20000000000000000001. The bounds differ by 74% of the upper one.

## The claim in Lean 4

```lean
import Mathlib

open MeasureTheory

abbrev Space := EuclideanSpace ℝ (Fin 3)

/-- `N` quantum particles: their masses, their potential energy, and a condition on their wave function. -/
structure Particles (N : ℕ) where
  mass : Fin N → ℝ
  potential : (Fin N → Space) → ℝ
  Allowed : ((Fin N → Space) → ℝ) → Prop

def Particles.IsState {N : ℕ} (S : Particles N) (ψ : (Fin N → Space) → ℝ) : Prop :=
  ContDiff ℝ (⊤ : ℕ∞) ψ ∧ HasCompactSupport ψ ∧ S.Allowed ψ ∧ ∫ x, ψ x ^ 2 = 1

noncomputable def kinetic {N : ℕ} (mass : Fin N → ℝ) (ψ : (Fin N → Space) → ℝ)
    (x : Fin N → Space) : ℝ :=
  ∑ i, ∑ k, fderiv ℝ ψ x (Pi.single i (EuclideanSpace.single k 1)) ^ 2 / (2 * mass i)

noncomputable def Particles.energy {N : ℕ} (S : Particles N) (ψ : (Fin N → Space) → ℝ) : ℝ :=
  ∫ x, (kinetic S.mass ψ x + S.potential x * ψ x ^ 2)

noncomputable def Particles.groundEnergy {N : ℕ} (S : Particles N) : ℝ :=
  sInf (S.energy '' {ψ | S.IsState ψ})

/-- The Pauli principle for electrons, of which the first `up` have spin up and the rest spin down. -/
def Pauli {N : ℕ} (up : ℕ) (ψ : (Fin N → Space) → ℝ) : Prop :=
  ∀ i j : Fin N, i ≠ j → (i.val < up ↔ j.val < up) → ∀ x, ψ (x ∘ Equiv.swap i j) = -ψ x

/-- The Coulomb energy of electrons at `x`, among nuclei given as (charge, position). -/
noncomputable def coulomb {N : ℕ} (nuclei : List (ℝ × Space)) (x : Fin N → Space) : ℝ :=
  ∑ i, ((∑ j ∈ Finset.Iio i, 1 / ‖x i - x j‖) - (nuclei.map fun n => n.1 / ‖x i - n.2‖).sum)

/-- The Coulomb repulsion of the nuclei, with each pair counted once. -/
noncomputable def nuclearRepulsion : List (ℝ × Space) → ℝ
  | [] => 0
  | n :: rest => (rest.map fun m => n.1 * m.1 / ‖n.2 - m.2‖).sum + nuclearRepulsion rest

/-- `N` electrons, `up` of them with spin up, among fixed nuclei. -/
noncomputable def molecule (N up : ℕ) (nuclei : List (ℝ × Space)) : Particles N where
  mass _ := 1
  potential x := coulomb nuclei x + nuclearRepulsion nuclei
  Allowed := Pauli up

/-- The same particles, with a further condition on their wave function. -/
def Particles.restrict {N : ℕ} (S : Particles N) (P : ((Fin N → Space) → ℝ) → Prop) : Particles N :=
  { S with Allowed := fun ψ => S.Allowed ψ ∧ P ψ }

/-- The same particles, with `V` added to their potential energy. -/
def Particles.perturb {N : ℕ} (S : Particles N) (V : (Fin N → Space) → ℝ) : Particles N :=
  { S with potential := fun x => S.potential x + V x }

/-- The energy levels, by the min-max principle. They are counted from 0, with multiplicity. -/
noncomputable def Particles.level {N : ℕ} (S : Particles N) (k : ℕ) : ℝ :=
  sInf {E | ∃ ψ : Fin (k + 1) → (Fin N → Space) → ℝ, ∀ c : Fin (k + 1) → ℝ, ∑ a, c a ^ 2 = 1 →
    S.IsState (∑ a, c a • ψ a) ∧ S.energy (∑ a, c a • ψ a) ≤ E}

noncomputable def mean {N : ℕ} (f ψ : (Fin N → Space) → ℝ) : ℝ :=
  ∫ x, f x * ψ x ^ 2

/-- The value of `A` in the ground state, or its least value if there are several: the lower limit of
`A ψ` as the energy of `ψ` tends to the lowest. -/
noncomputable def Particles.groundValue {N : ℕ} (S : Particles N) (A : ((Fin N → Space) → ℝ) → ℝ) : ℝ :=
  sSup {a | ∃ ε > 0, ∀ ψ, S.IsState ψ → S.energy ψ ≤ S.groundEnergy + ε → a ≤ A ψ}

/-- The nuclei, with their positions multiplied by `t`. -/
noncomputable def dilated (t : ℝ) (nuclei : List (ℝ × Space)) : List (ℝ × Space) :=
  nuclei.map fun n => (n.1, t • n.2)

/-- The point of `D` where `f` is lowest, or the least such point if there are several: the lower limit
of `t` as `f t` tends to its infimum. -/
noncomputable def minimiser (f : ℝ → ℝ) (D : Set ℝ) : ℝ :=
  sSup {a | ∃ ε > 0, ∀ t ∈ D, f t ≤ sInf (f '' D) + ε → a ≤ t}

noncomputable def nuclei : List (ℝ × Space) :=
  [(4, !₂[0, 0, -1.811]), (7, !₂[0, 0, 1.036]), (1, !₂[0, 0, -4.321]),
   (1, !₂[0, -1.559, 2.158]), (1, !₂[0, 1.559, 2.158])]

noncomputable def curve (t : ℝ) : ℝ :=
  (molecule 14 7 (dilated t nuclei)).groundEnergy

noncomputable def quantity : ℝ :=
  minimiser curve (Set.Icc 0.4 2.2)

def Claim (bound : ℝ) : Prop :=
  bound ≤ quantity
```

## Numerical facts

These assertions were checked in ball arithmetic. The proof assumes them, as the proposition `Facts` about exact real numbers, with their definitions in the namespace `Numerics`. A body of `...` stands for an array in the certificate.

```python
# Left out here: 67 repetitive lines, which define qm_gauss_derivative, qm_gauss_coefficient, qm_boys_down, qm_hermite_coulomb, qm_expansion, qm_product, qm_overlap, qm_slopes, qm_triple, qm_oscillator.

def gD(x: Real, y: Real, z: Real, u: Real, v: Real, w: Real) -> Real:
    return (x - u) ** 2 + (y - v) ** 2 + (z - w) ** 2

def gM(a: Real, x: Real, b: Real, u: Real) -> Real:
    return (a * x + b * u) / (a + b)

def gK(a: Real, b: Real, d: Real) -> Real:
    return exp(-(a * b / (a + b)) * d)

def gI(p: Real) -> Real:
    return sqrt(pi / p) ** 3

def gS(a: Real, b: Real, d: Real) -> Real:
    return gI(a + b) * gK(a, b, d)

def gTf(a: Real, b: Real, d: Real) -> Real:
    return a * b / (a + b) * (3 - 2 * (a * b / (a + b)) * d)

def gV(p: Real, d: Real) -> Real:
    return 2 * pi / p * boys(0, p * d)

def gR(p: Real, d: Real) -> Real:
    return 2 * pi / p ** 2 * ((1 / 2 + p * d) * boys(0, p * d) + exp(-(p * d)) / 2)

def gC(a: Real, b: Real, d: Real) -> Real:
    return 2 * pi ** 2 * sqrt(pi / (a + b)) / (a * b) * boys(0, a * b / (a + b) * d)

def gL0(s: Real, t: Real) -> Real:
    return max((s + t) / 2, max(s, t) - 0.99)

def gL(b: Real, c: Real, x: Real, y: Real) -> Real:
    s = gL0(b * (x - c) ** 2, b * (y - c) ** 2)
    return exp(-s) * (1 + s - b * (x - c) ** 2)

def gU(b: Real, c: Real, x: Real, y: Real) -> Real:
    return exp(b * (x - y) ** 2 / 4 - b * (x - c) ** 2) if b * (x - y) ** 2 < 1.001 else exp(-b * max(max(min(x, y) - c, c - max(x, y)), 0) ** 2)

def gO(b: Real, c: Real, x: Real, y: Real) -> Real:
    return max(exp(-b * (x - c) ** 2), exp(-b * (y - c) ** 2))

def gfl(w: Real) -> Nat:
    v = w + 0.000000000000314159
    k17 = 131072 if 131072 <= v else 0
    k16 = k17 + 65536 if k17 + 65536 <= v else k17
    k15 = k16 + 32768 if k16 + 32768 <= v else k16
    k14 = k15 + 16384 if k15 + 16384 <= v else k15
    k13 = k14 + 8192 if k14 + 8192 <= v else k14
    k12 = k13 + 4096 if k13 + 4096 <= v else k13
    k11 = k12 + 2048 if k12 + 2048 <= v else k12
    k10 = k11 + 1024 if k11 + 1024 <= v else k11
    k9 = k10 + 512 if k10 + 512 <= v else k10
    k8 = k9 + 256 if k9 + 256 <= v else k9
    k7 = k8 + 128 if k8 + 128 <= v else k8
    k6 = k7 + 64 if k7 + 64 <= v else k7
    k5 = k6 + 32 if k6 + 32 <= v else k6
    k4 = k5 + 16 if k5 + 16 <= v else k5
    k3 = k4 + 8 if k4 + 8 <= v else k4
    k2 = k3 + 4 if k3 + 4 <= v else k3
    k1 = k2 + 2 if k2 + 2 <= v else k2
    k0 = k1 + 1 if k1 + 1 <= v else k1
    return k0

def ra0(k: Nat) -> Real: ...
def rc(k: Nat) -> Real: ...

def ra(k: Nat) -> Real:
    return max(ra0(k), 0.0000000001)

def rg(i: Nat) -> Real:
    return exp(real(i) / 1000 - 10)

assert all(0 <= rc(k) for k in range(18))
assert rg(0) <= 0.000125 and 500 <= rg(17000)
assert all(1 / rg(i) <= 0.000125 / rg(i + 1) ** 2 + sum(rc(k) * exp(-ra(k) * rg(i + 1) ** 2) for k in range(18)) + 0.002 for i in range(17000))

def gA(x: Real) -> Real:
    return max(x, 0.0000000001)

def nZ(A: Nat) -> Real:
    return real(4) if A == 0 else real(7) if A == 1 else real(1)

def nX(A: Nat, d: Nat) -> Real:
    return (-1.811 if A == 0 else 1.036 if A == 1 else -4.321 if A == 2 else 2.158) if d == 2 else (-1.559 if A == 3 else 1.559 if A == 4 else 0) if d == 1 else 0

def Vn(t: Real) -> Real:
    return sum(sum(nZ(B) * nZ(A) / sqrt(gD(t * nX(B, 0), t * nX(B, 1), t * nX(B, 2), t * nX(A, 0), t * nX(A, 1), t * nX(A, 2))) for B in range(A)) for A in range(5))

def ogr(i: Nat) -> Real:
    return (exp(real(i) / 25000) - 1) / 100

def a_t() -> Real: ...
def a_M() -> Nat: ...
def a_ph(i: Nat, d: Nat) -> Real: ...
def a_wc(k: Nat) -> Real: ...
def a_wa(k: Nat) -> Real: ...
def a_q0(a: Nat) -> Real: ...
def a_qz(a: Nat) -> Real: ...
def a_qx() -> Real: ...
def a_qy() -> Real: ...
def a_ka() -> Real: ...
@table(5, 3)
def a_nu(A: Nat, d: Nat) -> Real:
    return a_t() * nX(A, d)
def a_qq(a: Nat) -> Real:
    return a_q0(a if a < 4 else a - 2)
@table(6, 3)
def a_qp(a: Nat, d: Nat) -> Real:
    return a_qz(a if a < 4 else a - 2) if d == 2 else (a_qx() if a == 2 else -a_qx() if a == 4 else 0) if d == 0 else (a_qy() if a == 3 else -a_qy() if a == 5 else 0)
@table(18, 4)
def a_ug(l: Nat, d: Nat) -> Real:
    return a_wa(l // 6) if d == 3 else a_qp(l % 6, d)
@table(18)
def a_uc(l: Nat) -> Real:
    return a_qq(l % 6) * a_wc(l // 6)
assert all(0 <= a_wc(k) for k in range(3))
def a_eta() -> Real: ...
def a_etb() -> Real: ...
def a_tau() -> Real: ...
def a_eps() -> Real: ...
def a_CC() -> Real: ...
def a_J() -> Nat: ...
def a_nn() -> Nat: ...
def a_Ka() -> Nat: ...
def a_Kb() -> Nat: ...
def a_w0(j: Nat, d: Nat) -> Real: ...
def a_wp(j: Nat) -> Nat: ...
def a_wn(j: Nat) -> Nat: ...
def a_wb(j: Nat) -> Nat: ...
def a_gn(d: Nat) -> Nat: ...
def a_gx(d: Nat, i: Nat) -> Real: ...
def a_Bi(a: Nat, b: Nat) -> Real: ...
@table(a_J(), 4)
def a_wo(j: Nat, d: Nat) -> Real:
    return (ra0(j // 4) if d == 3 else a_nu(j % 4, d)) if j < 72 else (a_wa((j - 72) // 4) if d == 3 else a_qp(j % 4, d)) if j < 84 else a_w0(j, d)
def a_pot(j: Nat) -> Real:
    return (1 + a_eta()) * rc(j // 4) * nZ(j % 4) * (0.5 if j % 4 == 3 else 0.25) if j < 72 else -a_wc((j - 72) // 4) * a_qq(j % 4) * (0.25 if j % 4 < 2 else 0.5) if j < 84 else 0
@table(a_J())
def a_oc(j: Nat) -> Real:
    return a_pot(j) + (real(a_wp(j)) - (real(a_wn(j)) if j < a_nn() else 0)) / 8192
def a_w2(j: Nat, d: Nat) -> Real:
    return a_wo(j, d) if d == 2 else -a_wo(j, d)
def a_lo(d: Nat) -> Real:
    return a_gx(d, 0) if d == 2 else -a_gx(d, a_gn(d))
def a_vl(d: Nat, j: Nat, i: Nat, k: Nat) -> Real:
    return 16384 * (gL(gA(a_wo(j,3)), a_wo(j, d), a_gx(d, i), a_gx(d, k)) + gL(gA(a_wo(j,3)), a_w2(j, d), a_gx(d, i), a_gx(d, k)))
def a_vu(d: Nat, j: Nat, i: Nat, k: Nat) -> Real:
    return 16384 * (gU(gA(a_wo(j,3)), a_wo(j, d), a_gx(d, i), a_gx(d, k)) + gU(gA(a_wo(j,3)), a_w2(j, d), a_gx(d, i), a_gx(d, k)))
def a_vo(d: Nat, j: Nat) -> Real:
    return 16384 * (gO(gA(a_wo(j,3)), a_wo(j, d), a_lo(d), a_gx(d, a_gn(d))) + gO(gA(a_wo(j,3)), a_w2(j, d), a_lo(d), a_gx(d, a_gn(d))))
@table(3, max(max(a_gn(0), a_gn(1)), a_gn(2)) + 2, a_J())
def a_XL(d: Nat, i: Nat, j: Nat) -> Nat:
    return 0 if a_gn(d) < i else gfl(min(a_vl(d, j, i, min(i + 1, a_gn(d))), a_vl(d, j, i, i - 1)) - 0.000000001)
@table(3, max(max(a_gn(0), a_gn(1)), a_gn(2)) + 2, a_J())
def a_XU(d: Nat, i: Nat, j: Nat) -> Nat:
    return 0 if a_gn(d) + 1 < i else gfl((a_vo(d, j) if a_gn(d) < i else max(a_vu(d, j, i, min(i + 1, a_gn(d))), a_vu(d, j, i, i - 1))) + 0.000000001) + 1
assert all(a_XL(d, i, j) <= a_vl(d, j, i, i + 1) and a_XL(d, i + 1, j) <= a_vl(d, j, i + 1, i) and a_vu(d, j, i, i + 1) <= a_XU(d, i, j) and a_vu(d, j, i + 1, i) <= a_XU(d, i + 1, j) for d in range(3) for i in range(a_gn(d)) for j in range(a_J()))
assert all(a_lo(d) <= a_wo(j, d) and a_wo(j, d) <= a_gx(d, a_gn(d)) and a_lo(d) <= a_w2(j, d) and a_w2(j, d) <= a_gx(d, a_gn(d)) and a_XL(d, a_gn(d) + 1, j) == 0 and a_vo(d, j) <= a_XU(d, a_gn(d) + 1, j) for d in range(3) for j in range(a_J()))
def a_bad(i: Nat, k: Nat) -> Nat:
    @table(a_nn())
    def tn(j: Nat) -> Nat:
        return a_wn(j) * a_XU(0, i, j) * a_XU(1, k, j)
    @table(a_J())
    def tp(j: Nat) -> Nat:
        return a_wp(j) * a_XL(0, i, j) * a_XL(1, k, j)
    @table(a_J())
    def tb(j: Nat) -> Nat:
        return a_wb(j) * a_XU(0, i, j) * a_XU(1, k, j)
    return sum(0 if sum(tn(j) * a_XU(2, l, j) for j in range(a_nn())) <= a_Ka() + sum(tp(j) * a_XL(2, l, j) for j in range(a_J())) and sum(tb(j) * a_XU(2, l, j) for j in range(a_J())) <= a_Kb() else 1 for l in range(a_gn(2) + 2))
assert all(a_bad(i, k) == 0 for i in range(a_gn(0) + 2) for k in range(a_gn(1) + 2))
a_ee = 1 - a_tau() - 0.014 * (1 + a_eta()) - a_eps()
a_kk = 1 / (2 * pi * a_ee)
assert 0 < a_eta() and 0 < a_etb() and 0 < a_tau() and 0 < a_CC() and 0 < a_ee and 84 <= a_J() and a_nn() <= a_J() and a_gx(0, 0) <= 0 and a_gx(1, 0) <= 0
assert a_Ka() <= (a_ka() - a_etb() - 0.028 * (1 + a_eta())) * 72057594037927936 and a_Kb() <= a_eps() * 2305843009213693952
assert all(0 <= a_oc(j) and a_oc(j) / gA(a_wo(j,3)) <= real(a_wb(j)) / 262144 for j in range(a_J()))
@table(4 * a_J(), 4)
def a_wg(i: Nat, d: Nat) -> Real:
    return -a_wo(i // 4, d) if (d == 0 and i % 2 == 1) or (d == 1 and 2 <= i % 4) else a_wo(i // 4, d)
@table(4 * a_J())
def a_wd(i: Nat) -> Real:
    return a_oc(i // 4) / gI(gA(a_wg(i,3)))
@table(a_M(), 4 * a_J())
def a_Cw(a: Nat, j: Nat) -> Real:
    return gC(gA(a_ph(a,3)),gA(a_wg(j,3)),gD(a_ph(a,0),a_ph(a,1),a_ph(a,2),a_wg(j,0),a_wg(j,1),a_wg(j,2))) * a_wd(j)
@table(a_M(), a_M())
def a_Cp(a: Nat, b: Nat) -> Real:
    return gC(gA(a_ph(a,3)),gA(a_ph(b,3)),gD(a_ph(a,0),a_ph(a,1),a_ph(a,2),a_ph(b,0),a_ph(b,1),a_ph(b,2)))
@table(a_M(), 4 * a_J())
def a_Bw(a: Nat, j: Nat) -> Real:
    return sum(a_Bi(a, b) * a_Cw(b, j) for b in range(a_M()))
@table(a_M(), 4 * a_J())
def a_Bv(a: Nat, j: Nat) -> Real:
    return 2 * a_kk * a_Cw(a, j) - a_kk * sum(a_Cp(a, b) * a_Bw(b, j) for b in range(a_M())) - 1 / a_CC() * a_Bw(a, j)
assert psd(4 * a_J(), lambda i, j: (a_wd(i) if i == j else 0) - a_kk * (a_wd(i) * gC(gA(a_wg(i,3)),gA(a_wg(j,3)),gD(a_wg(i,0),a_wg(i,1),a_wg(i,2),a_wg(j,0),a_wg(j,1),a_wg(j,2))) * a_wd(j)) + sum(a_Bw(a, i) * a_Bv(a, j) for a in range(a_M())))
def a_nx() -> Nat: ...
def a_ng() -> Nat: ...
def a_px(i: Nat, d: Nat) -> Real: ...
def a_pg0(i: Nat, d: Nat) -> Real: ...
def a_sg0(i: Nat) -> Nat: ...
def a_Cx(i: Nat, a: Nat) -> Real: ...
def a_Cg(i: Nat, a: Nat) -> Real: ...
@table(a_ng(), 4)
def a_pg(i: Nat, d: Nat) -> Real:
    return a_ph(i, d) if i < a_M() else a_pg0(i, d)
def a_sg(i: Nat) -> Nat:
    return 6 if i < a_M() else a_sg0(i) % 6
@table(18, 18, 3)
def a_uu(l: Nat, k: Nat, d: Nat) -> Real:
    return gM(gA(a_ug(l,3)), a_ug(l, d), gA(a_ug(k,3)), a_ug(k, d))
@table(18, 18)
def a_uk(l: Nat, k: Nat) -> Real:
    return a_uc(l) * gK(gA(a_ug(l,3)),gA(a_ug(k,3)),gD(a_ug(l,0),a_ug(l,1),a_ug(l,2),a_ug(k,0),a_ug(k,1),a_ug(k,2))) * a_uc(k)
def a_UI(p: Real, x: Real, y: Real, z: Real) -> Real:
    return a_ka() * gI(p) + sum(a_uc(l) * gS(p, gA(a_ug(l,3)), gD(x, y, z, a_ug(l,0),a_ug(l,1),a_ug(l,2))) for l in range(18))
def a_UU(p: Real, x: Real, y: Real, z: Real, l: Nat, k: Nat) -> Real:
    return a_uk(l, k) * gS(p, gA(a_ug(l,3)) + gA(a_ug(k,3)), gD(x, y, z, a_uu(l, k, 0), a_uu(l, k, 1), a_uu(l, k, 2)))
def a_VV(p: Real, x: Real, y: Real, z: Real) -> Real:
    return (1 - 2 * a_ka() / a_etb()) * a_UI(p, x, y, z) + a_ka() ** 2 / a_etb() * gI(p) - 1 / a_etb() * sum(a_UU(p, x, y, z, l, l) + 2 * sum(a_UU(p, x, y, z, l, k) for k in range(l)) for l in range(18)) - (1 + 1 / a_eta()) * sum(nZ(s) * gV(p, gD(x, y, z, a_nu(s,0),a_nu(s,1),a_nu(s,2))) for s in range(5))
def a_aI(s: Nat, p: Real, x: Real, y: Real, z: Real) -> Real:
    return -2 / a_eta() * gI(p) if s < 5 else 2 / a_etb() * a_UI(p, x, y, z) if s == 5 else 0
def a_bI(s: Nat, p: Real, x: Real, y: Real, z: Real) -> Real:
    return -1 / (a_eta() * nZ(s)) * gR(p, gD(x, y, z, a_nu(s,0),a_nu(s,1),a_nu(s,2))) if s < 5 else -1 / a_etb() * gI(p) if s == 5 else 0
def a_kxx(i: Nat, j: Nat) -> Real:
    return (1 - 1 / a_tau()) * (gTf(gA(a_px(i,3)),gA(a_px(j,3)),gD(a_px(i,0),a_px(i,1),a_px(i,2),a_px(j,0),a_px(j,1),a_px(j,2))) * gS(gA(a_px(i,3)),gA(a_px(j,3)),gD(a_px(i,0),a_px(i,1),a_px(i,2),a_px(j,0),a_px(j,1),a_px(j,2)))) + gK(gA(a_px(i,3)),gA(a_px(j,3)),gD(a_px(i,0),a_px(i,1),a_px(i,2),a_px(j,0),a_px(j,1),a_px(j,2))) * a_VV(gA(a_px(i,3)) + gA(a_px(j,3)), gM(gA(a_px(i,3)),a_px(i,0),gA(a_px(j,3)),a_px(j,0)),gM(gA(a_px(i,3)),a_px(i,1),gA(a_px(j,3)),a_px(j,1)),gM(gA(a_px(i,3)),a_px(i,2),gA(a_px(j,3)),a_px(j,2)))
def a_kgg(i: Nat, j: Nat) -> Real:
    return (gK(gA(a_pg(i,3)),gA(a_pg(j,3)),gD(a_pg(i,0),a_pg(i,1),a_pg(i,2),a_pg(j,0),a_pg(j,1),a_pg(j,2))) * a_bI(a_sg(j), gA(a_pg(i,3)) + gA(a_pg(j,3)), gM(gA(a_pg(i,3)),a_pg(i,0),gA(a_pg(j,3)),a_pg(j,0)),gM(gA(a_pg(i,3)),a_pg(i,1),gA(a_pg(j,3)),a_pg(j,1)),gM(gA(a_pg(i,3)),a_pg(i,2),gA(a_pg(j,3)),a_pg(j,2))) if a_sg(i) == a_sg(j) else 0) - 1 / (2 * pi * a_tau()) * gC(gA(a_pg(i,3)),gA(a_pg(j,3)),gD(a_pg(i,0),a_pg(i,1),a_pg(i,2),a_pg(j,0),a_pg(j,1),a_pg(j,2)))
@table(a_nx(), a_nx())
def a_Kxx(i: Nat, j: Nat) -> Real:
    return 2 * a_kxx(i, j) if j < i else a_kxx(i, j) if i == j else 0
@table(a_ng(), a_ng())
def a_Kgg(i: Nat, j: Nat) -> Real:
    return 2 * a_kgg(i, j) if j < i else a_kgg(i, j) if i == j else 0
@table(a_nx(), a_ng())
def a_Kxg(i: Nat, j: Nat) -> Real:
    return gK(gA(a_px(i,3)),gA(a_pg(j,3)),gD(a_px(i,0),a_px(i,1),a_px(i,2),a_pg(j,0),a_pg(j,1),a_pg(j,2))) * a_aI(a_sg(j), gA(a_px(i,3)) + gA(a_pg(j,3)), gM(gA(a_px(i,3)),a_px(i,0),gA(a_pg(j,3)),a_pg(j,0)),gM(gA(a_px(i,3)),a_px(i,1),gA(a_pg(j,3)),a_pg(j,1)),gM(gA(a_px(i,3)),a_px(i,2),gA(a_pg(j,3)),a_pg(j,2))) - 2 / a_tau() * gS(gA(a_px(i,3)),gA(a_pg(j,3)),gD(a_px(i,0),a_px(i,1),a_px(i,2),a_pg(j,0),a_pg(j,1),a_pg(j,2)))
@table(a_nx(), a_M())
def a_Hxx(i: Nat, b: Nat) -> Real:
    return sum(a_Kxx(i, j) * a_Cx(j, b) for j in range(a_nx()))
@table(a_nx(), a_M())
def a_Hxg(i: Nat, b: Nat) -> Real:
    return sum(a_Kxg(i, j) * a_Cg(j, b) for j in range(a_ng()))
@table(a_ng(), a_M())
def a_Hgg(i: Nat, b: Nat) -> Real:
    return sum(a_Kgg(i, j) * a_Cg(j, b) for j in range(a_ng()))
@table(a_M(), a_nx())
def a_Spx(a: Nat, i: Nat) -> Real:
    return gS(gA(a_ph(a,3)),gA(a_px(i,3)),gD(a_ph(a,0),a_ph(a,1),a_ph(a,2),a_px(i,0),a_px(i,1),a_px(i,2)))
@table(a_M(), a_M())
def a_Em(a: Nat, b: Nat) -> Real:
    return (real(1) if a == b else 0) - sum(a_Spx(a, i) * a_Cx(i, b) for i in range(a_nx()))
@table(a_M(), a_M())
def a_FF(a: Nat, b: Nat) -> Real:
    return sum(a_Cx(i, a) * a_Hxx(i, b) for i in range(a_nx())) + sum(a_Cx(i, a) * a_Hxg(i, b) for i in range(a_nx())) + sum(a_Cg(i, a) * a_Hgg(i, b) for i in range(a_ng())) - 2 * sum(a_Cg(k, a) * a_Em(k, b) for k in range(a_M())) - a_CC() * sum(a_Em(k, a) * a_Em(k, b) for k in range(a_M()))
assert a_M() <= a_ng()
def a_N() -> Nat: ...
def a_md() -> Nat: ...
def a_no() -> Nat: ...
def a_om(k: Nat) -> Real: ...
def a_oa(k: Nat) -> Real: ...
def a_p1(P: Nat) -> Nat: ...
def a_p2(P: Nat) -> Nat: ...
def a_sm(d: Nat, i: Nat) -> Nat: ...
def a_ob(i: Nat, j: Nat) -> Nat: ...
def a_c1(c: Nat) -> Nat: ...
def a_c2(c: Nat) -> Nat: ...
def a_nc() -> Nat: ...
def a_fx(d: Nat, i: Nat, j: Nat) -> Nat: ...
def a_ir(d: Nat, p: Nat) -> Nat: ...
def a_bn(h: Nat) -> Nat: ...
def a_bm() -> Nat: ...
def a_bp(h: Nat, i: Nat) -> Nat: ...
def a_bq(h: Nat, i: Nat) -> Nat: ...
def a_ix(p: Nat, q: Nat) -> Nat: ...
def a_sc(a: Nat) -> Nat: ...
def a_si(a: Nat, k: Nat) -> Nat: ...
def a_sv(a: Nat, k: Nat) -> Real: ...
def a_mc(a: Nat) -> Nat: ...
def a_mi(a: Nat, k: Nat) -> Nat: ...
def a_mo(a: Nat, k: Nat) -> Real: ...
def a_tr(i: Nat, j: Nat) -> Nat:
    return max(i, j) * (max(i, j) + 1) // 2 + min(i, j)
@table(a_N(), a_N())
def a_hh(p: Nat, q: Nat) -> Nat:
    return (a_ir(0, p) + a_ir(0, q)) % 2 + 2 * ((a_ir(1, p) + a_ir(1, q)) % 2)
@table(a_N(), a_M())
def a_sa(a: Nat, i: Nat) -> Real:
    return sum(a_sv(a, k) * (real(1) if i == a_si(a, k) else real(0)) for k in range(a_sc(a)))
@table(a_N(), a_M())
def a_AA(p: Nat, i: Nat) -> Real:
    return sum(a_mo(p, k) * a_sa(a_mi(p, k), i) for k in range(a_mc(p)))
@table(a_M(), a_M())
def a_Sp(i: Nat, j: Nat) -> Real:
    return gS(gA(a_ph(i,3)),gA(a_ph(j,3)),gD(a_ph(i,0),a_ph(i,1),a_ph(i,2),a_ph(j,0),a_ph(j,1),a_ph(j,2)))
@table(a_M(), a_N())
def a_SA(i: Nat, q: Nat) -> Real:
    return sum(a_Sp(i, j) * a_AA(q, j) for j in range(a_M()))
@table(a_N(), a_N())
def a_SS(p: Nat, q: Nat) -> Real:
    return sum(a_AA(p, i) * a_SA(i, q) for i in range(a_M()))
assert all(a_p1(a_tr(p, q)) == max(p, q) and a_p2(a_tr(p, q)) == min(p, q) and a_ix(p, q) < a_bn(a_hh(p, q)) and a_bp(a_hh(p, q), a_ix(p, q)) == max(p, q) and a_bq(a_hh(p, q), a_ix(p, q)) == min(p, q) for p in range(a_N()) for q in range(a_N()))
assert all(a_bp(h, i) < a_N() and a_bq(h, i) <= a_bp(h, i) and a_hh(a_bp(h, i), a_bq(h, i)) == h and a_ix(a_bp(h, i), a_bq(h, i)) == i for h in range(4) for i in range(a_bn(h)))
assert all(a_si(a, k) < a_M() for a in range(a_N()) for k in range(a_sc(a)))
assert all(a_mi(p, k) < a_N() and a_ir(0, a_mi(p, k)) == a_ir(0, p) and a_ir(1, a_mi(p, k)) == a_ir(1, p) for p in range(a_N()) for k in range(a_mc(p)))
assert all(a_sm(d, i) < a_M() and a_sm(d, a_sm(d, i)) == i and all(a_ph(a_sm(d, i), e) == (-a_ph(i, e) if e == d else a_ph(i, e)) for e in range(4)) for d in range(2) for i in range(a_M()))
assert all(a_AA(p, a_sm(d, i)) == (a_AA(p, i) if a_ir(d, p) % 2 == 0 else -a_AA(p, i)) for d in range(2) for p in range(a_N()) for i in range(a_M()))
def a_kw(m: Real, d: Real) -> Real:
    return sum(a_om(k) * gS(m, a_oa(k), d) for k in range(a_no()))
def a_kern(a: Real, b: Real, d: Real) -> Real:
    return gC(a, b, d) if a_md() == 0 else gI(a + b) * a_kw(a * b / (a + b), d)
@table(a_M(), a_M(), 3)
def a_Pc(i: Nat, j: Nat, d: Nat) -> Real:
    return gM(gA(a_ph(i,3)), a_ph(i, d), gA(a_ph(j,3)), a_ph(j, d))
@table(a_M(), a_M())
def a_Pa(i: Nat, j: Nat) -> Real:
    return gA(a_ph(i,3)) + gA(a_ph(j,3))
@table(a_M(), a_M())
def a_Pk(i: Nat, j: Nat) -> Real:
    return gK(gA(a_ph(i,3)),gA(a_ph(j,3)),gD(a_ph(i,0),a_ph(i,1),a_ph(i,2),a_ph(j,0),a_ph(j,1),a_ph(j,2)))
def a_I4(i: Nat, j: Nat, k: Nat, l: Nat) -> Real:
    return a_Pk(i, j) * a_Pk(k, l) * a_kern(a_Pa(i, j), a_Pa(k, l), gD(a_Pc(i, j, 0), a_Pc(i, j, 1), a_Pc(i, j, 2), a_Pc(k, l, 0), a_Pc(k, l, 1), a_Pc(k, l, 2)))
@table(a_nc(), a_tr(a_M(), 0))
def a_J0(c: Nat, Q: Nat) -> Real:
    return a_I4(a_c1(c), a_c2(c), a_p1(Q), a_p2(Q)) if a_ob(a_p1(Q), a_p2(Q)) <= c else 0
def a_J1(i: Nat, j: Nat, k: Nat, l: Nat, c: Nat, Q: Nat) -> Real:
    return a_J0(c, Q) if a_c1(c) == i and a_c2(c) == j and a_p1(Q) == k and a_p2(Q) == l and a_ob(k, l) <= c else a_I4(i, j, k, l)
def a_J2(i: Nat, j: Nat, k: Nat, l: Nat) -> Real:
    return a_J1(max(i, j), min(i, j), max(k, l), min(k, l), a_ob(i, j), a_tr(k, l))
def a_J3(i: Nat, j: Nat, k: Nat, l: Nat) -> Real:
    return a_J2(a_sm(0, i), a_sm(0, j), a_sm(0, k), a_sm(0, l)) if a_fx(0, i, j) == 1 else a_J2(i, j, k, l)
def a_J4(i: Nat, j: Nat, k: Nat, l: Nat) -> Real:
    return a_J3(a_sm(1, i), a_sm(1, j), a_sm(1, k), a_sm(1, l)) if a_fx(1, i, j) == 1 else a_J3(i, j, k, l)
def a_J5(i: Nat, j: Nat, k: Nat, l: Nat) -> Real:
    return a_J4(k, l, i, j) if a_ob(i, j) < a_ob(k, l) else a_J4(i, j, k, l)
def a_J6(a: Nat, b: Nat, c: Nat, d: Nat) -> Real:
    return sum(a_sv(a, i) * sum(a_sv(b, j) * sum(a_sv(c, k) * sum(a_sv(d, l) * a_J5(a_si(a, i), a_si(b, j), a_si(c, k), a_si(d, l)) for l in range(a_sc(d))) for k in range(a_sc(c))) for j in range(a_sc(b))) for i in range(a_sc(a)))
@table(a_tr(a_N(), 0))
def a_hP(P: Nat) -> Nat:
    return a_hh(a_p1(P), a_p2(P))
@table(a_tr(a_N(), 0), a_bm())
def a_E0(P: Nat, i: Nat) -> Real:
    return a_J6(a_p1(P), a_p2(P), a_bp(a_hP(P), i), a_bq(a_hP(P), i)) if i < a_bn(a_hP(P)) else 0
@table(a_N(), a_N(), a_bm())
def a_E1(b: Nat, p: Nat, i: Nat) -> Real:
    return sum(a_mo(p, k) * a_E0(a_tr(a_mi(p, k), b), i) for k in range(a_mc(p))) if i < a_bn(a_hh(p, b)) and a_ir(0, b) + 2 * a_ir(1, b) <= a_ir(0, p) + 2 * a_ir(1, p) else 0
def a_H2(p: Nat, q: Nat, j: Nat) -> Real:
    return sum(a_mo(q, k) * a_E1(a_mi(q, k), p, j) for k in range(a_mc(q)))
@table(a_tr(a_N(), 0), a_bm())
def a_E2(P: Nat, i: Nat) -> Real:
    return a_H2(a_bp(a_hP(P), i), a_bq(a_hP(P), i), a_ix(a_p1(P), a_p2(P))) if i < a_bn(a_hP(P)) else 0
@table(a_N(), a_N(), a_bm())
def a_E3(b: Nat, p: Nat, i: Nat) -> Real:
    return sum(a_mo(p, k) * a_E2(a_tr(a_mi(p, k), b), i) for k in range(a_mc(p))) if i < a_bn(a_hh(p, b)) and a_ir(0, b) + 2 * a_ir(1, b) <= a_ir(0, p) + 2 * a_ir(1, p) else 0
def a_H4(p: Nat, q: Nat, j: Nat) -> Real:
    return sum(a_mo(q, k) * a_E3(a_mi(q, k), p, j) for k in range(a_mc(q)))
@table(a_tr(a_N(), 0), a_bm())
def a_E4(P: Nat, i: Nat) -> Real:
    return a_H4(a_bp(a_hP(P), i), a_bq(a_hP(P), i), a_ix(a_p1(P), a_p2(P))) if i < a_bn(a_hP(P)) else 0
def a_RR(p: Nat, q: Nat, r: Nat, s: Nat) -> Real:
    return a_E4(a_tr(p, q), a_ix(r, s)) if a_hh(p, q) == a_hh(r, s) else 0
assert all(a_ir(0, q) + 2 * a_ir(1, q) <= a_ir(0, p) + 2 * a_ir(1, p) for p in range(a_N()) for q in range(p + 1))
def a_rk(g: Nat, h: Nat) -> Nat: ...
def a_Xh(g: Nat, p: Nat, q: Nat, k: Nat) -> Nat: ...
def a_Xl(g: Nat, p: Nat, q: Nat, k: Nat) -> Nat: ...
def a_rm() -> Nat: ...
def a_xs() -> Real: ...
def a_x0(k: Nat) -> Real: ...
def a_jx(p: Nat, q: Nat) -> Nat: ...
def a_jp(h: Nat, j: Nat) -> Nat: ...
def a_jq(h: Nat, j: Nat) -> Nat: ...
def a_jn(h: Nat) -> Nat: ...
def a_LL(g: Nat, p: Nat, k: Nat) -> Real: ...
def a_sR() -> Real: ...
def a_sY() -> Real: ...
def a_sP() -> Real: ...
@table(3, a_N(), a_N(), a_rm())
def a_XN(g: Nat, p: Nat, q: Nat, k: Nat) -> Nat:
    return 256 * a_Xh(g, p, q, k) + a_Xl(g, p, q, k) - 128
@table(3, a_N(), a_N())
def a_Xs(g: Nat, p: Nat, q: Nat) -> Nat:
    return sum(a_XN(g, p, q, k) for k in range(a_rk(g, a_hh(p, q))))
def a_Xd(g: Nat, p: Nat, q: Nat, r: Nat, s: Nat) -> Nat:
    return sum(a_XN(g, p, q, k) * a_XN(g, r, s, k) for k in range(a_rk(g, a_hh(p, q)))) + a_rk(g, a_hh(p, q)) * 70368744177664 if r <= p else 0
@table(a_N(), a_N(), 3, 2 * a_bm())
def a_DD(p: Nat, q: Nat, g: Nat, j: Nat) -> Nat:
    return a_Xd(g, p, q, a_jp(a_hh(p, q), j), a_jq(a_hh(p, q), j)) if j < a_jn(a_hh(p, q)) else 0
assert all(a_jx(r, s) < a_jn(a_hh(r, s)) and a_jp(a_hh(r, s), a_jx(r, s)) == r and a_jq(a_hh(r, s), a_jx(r, s)) == s for r in range(a_N()) for s in range(a_N()))
def a_GR(g: Nat, p: Nat, q: Nat, r: Nat, s: Nat) -> Real:
    return real(a_DD(p, q, g, a_jx(r, s)) if r <= p else a_DD(r, s, g, a_jx(p, q))) - real(8388608 * (a_Xs(g, p, q) + a_Xs(g, r, s))) if a_hh(p, q) == a_hh(r, s) else 0
@table(3, a_N(), a_N())
def a_La(g: Nat, p: Nat, r: Nat) -> Real:
    return sum(a_LL(g, p, k) * a_LL(g, r, k) for k in range(a_N())) if a_hh(p, 0) == a_hh(r, 0) else 0
a_x2 = a_xs() ** 2
def a_W4(p: Nat, q: Nat, r: Nat, s: Nat) -> Real:
    return a_x2 * (a_GR(0, r, p, q, s) - a_GR(1, r, p, q, s) / 2 - a_GR(1, s, p, q, r) + a_GR(2, p, q, r, s)) + (a_La(1, p, r) - a_La(0, p, r) if q == s else 0)
@table(a_N(), a_N())
def a_hG(q: Nat, s: Nat) -> Real:
    return sum(a_SS(p, r) * (a_GR(0, p, q, r, s) + 3 / 2 * a_GR(1, p, q, r, s)) if a_hh(p, q) == a_hh(r, s) else 0 for p in range(a_N()) for r in range(a_N()))
@table(a_N(), a_N())
def a_hQ(q: Nat, s: Nat) -> Real:
    return sum(a_SS(p, r) * (a_GR(2, p, q, r, s) + a_GR(2, q, p, s, r) - a_GR(2, p, q, s, r)) if a_hh(p, q) == a_hh(r, s) else 0 for p in range(a_N()) for r in range(a_N()))
@table(a_N(), a_N())
def a_LS(p: Nat, q: Nat) -> Real:
    return sum(a_La(1, p, r) * a_SS(q, r) for r in range(a_N()))
a_tL = sum(a_La(1, p, r) * a_SS(p, r) for p in range(a_N()) for r in range(a_N()))
@table(a_N(), a_N())
def a_h1(p: Nat, q: Nat) -> Real:
    return a_x2 * (a_hG(p, q) - 2 * a_hQ(p, q) - 2 * (sum(a_x0(k) * (real(a_XN(0, p, q, k)) - 8388608) for k in range(a_rk(0, 0))) if a_hh(p, q) == 0 else 0)) + 13 * a_La(0, p, q) - 15 * a_La(1, p, q) + 2 * a_LS(p, q) - 2 * (a_tL if p == q else 0) - a_La(2, p, q)
a_c0 = a_x2 * (sum(a_x0(k) ** 2 for k in range(a_rk(0, 0))) + 2 * sum(a_hQ(p, q) * a_SS(p, q) for p in range(a_N()) for q in range(a_N()))) + 30 * a_tL + 2 * sum((a_La(2, p, q) - a_LS(p, q)) * a_SS(p, q) for p in range(a_N()) for q in range(a_N()))
def a_Y4(p: Nat, q: Nat, r: Nat, s: Nat) -> Real:
    return a_W4(p, q, r, s) + a_W4(q, p, s, r)
@table(a_N(), a_N())
def a_cw(p: Nat, q: Nat) -> Real:
    return sqrt(1 / 2) if p == q else real(1)
def a_pm(e: Nat, x: Real, y: Real) -> Real:
    return x + y if e == 0 else x - y
def a_Yb(e: Nat, p: Nat, q: Nat, r: Nat, s: Nat) -> Real:
    return a_cw(p, q) * a_cw(r, s) * a_pm(e, a_Y4(p, q, r, s), a_Y4(q, p, r, s))
def a_Rb(e: Nat, p: Nat, q: Nat, r: Nat, s: Nat) -> Real:
    return a_cw(p, q) * a_cw(r, s) * a_pm(e, a_RR(p, r, q, s), a_RR(q, r, p, s))
def a_f1(w: Real, n: Nat, b: Nat) -> Nat:
    return n + b if real(n + b) <= w else n
def a_f2(w: Real, n: Nat, b: Nat) -> Nat:
    return a_f1(w, a_f1(w, a_f1(w, a_f1(w, n, 8 * b), 4 * b), 2 * b), b)
def a_f3(w: Real, n: Nat, b: Nat) -> Nat:
    return a_f2(w, a_f2(w, a_f2(w, a_f2(w, n, 4096 * b), 256 * b), 16 * b), b)
def a_f4(w: Real, n: Nat) -> Nat:
    return n if real(n) <= w and w <= real(n + 1) and n < 4294967296 else 0
def a_f5(w: Real) -> Nat:
    return a_f4(w, a_f3(w, a_f3(w, 0, 65536), 1))
a_fo = 2147483648.5001234567
def a_un(a: Nat, k: Nat) -> Nat:
    return a % 4294967296 if k % 2 == 0 else a // 4294967296
def a_dp(a: Nat, b: Nat) -> Nat:
    return a % 4294967296 * (b % 4294967296) // 4096 + a // 4294967296 * (b // 4294967296) // 4096
def a_dv(n: Nat, d: Nat, a: Nat, b: Nat) -> Real:
    return 4096 * (real(d + n * 1125899906842624) - real(524288 * (a + b)))
@table(4)
def a_dR(h: Nat) -> Real:
    return a_bn(h) * (0.501 * a_sR())
@table(4)
def a_dP(h: Nat) -> Real:
    return a_bn(h) * (0.501 * a_sP() + a_sR() * a_sY() * (4096 * real(a_bn(h)))) / 2
@table(4)
def a_dY(h: Nat) -> Real:
    return a_bn(h) * (0.501 * a_sY()) + a_dP(h)
@table(4)
def a_dK(h: Nat) -> Real:
    return a_bn(h) * (a_sR() * a_sP() * (4096 * real(a_bn(h)))) + a_dP(h) + a_sP()
def a_Rv(h: Nat, e: Nat, i: Nat, j: Nat) -> Real:
    return a_Rb(e, a_bp(h, i), a_bq(h, i), a_bp(h, j), a_bq(h, j)) + (a_dR(h) if i == j else 0)
def a_Rn(h: Nat, e: Nat, i: Nat, j: Nat) -> Nat:
    return a_f5(a_Rv(h, e, i, j) / a_sR() + a_fo) if i < a_bn(h) and j < a_bn(h) else 0
@table(4, 2, a_bm(), (a_bm() + 1) // 2)
def a_RN(h: Nat, e: Nat, i: Nat, k: Nat) -> Nat:
    return a_Rn(h, e, i, 2 * k) + 4294967296 * a_Rn(h, e, i, 2 * k + 1)
@table(4, 2, a_bm())
def a_RS(h: Nat, e: Nat, i: Nat) -> Nat:
    return sum(a_un(a_RN(h, e, i, j // 2), j) for j in range(a_bn(h)))
assert all(0 < a_un(a_RN(h, e, i, j // 2), j) for h in range(4) for e in range(2) for i in range(a_bn(h)) for j in range(a_bn(h)))
def a_Yv(h: Nat, e: Nat, i: Nat, j: Nat) -> Real:
    return a_Yb(e, a_bp(h, i), a_bq(h, i), a_bp(h, j), a_bq(h, j)) + (a_dY(h) if i == j else 0)
def a_Yn(h: Nat, e: Nat, i: Nat, j: Nat) -> Nat:
    return a_f5(a_Yv(h, e, i, j) / a_sY() + a_fo) if i < a_bn(h) and j < a_bn(h) else 0
@table(4, 2, a_bm(), (a_bm() + 1) // 2)
def a_YN(h: Nat, e: Nat, i: Nat, k: Nat) -> Nat:
    return a_Yn(h, e, i, 2 * k) + 4294967296 * a_Yn(h, e, i, 2 * k + 1)
@table(4, 2, a_bm())
def a_YS(h: Nat, e: Nat, i: Nat) -> Nat:
    return sum(a_un(a_YN(h, e, i, j // 2), j) for j in range(a_bn(h)))
assert all(0 < a_un(a_YN(h, e, i, j // 2), j) for h in range(4) for e in range(2) for i in range(a_bn(h)) for j in range(a_bn(h)))
def a_Pv(h: Nat, e: Nat, i: Nat, j: Nat) -> Real:
    return a_sR() * a_sY() * a_dv(a_bn(h), sum(a_dp(a_RN(h, e, i, k), a_YN(h, e, j, k)) for k in range((a_bn(h) + 1) // 2)), a_RS(h, e, i), a_YS(h, e, j))
def a_Pn(h: Nat, e: Nat, i: Nat, j: Nat) -> Nat:
    return a_f5(a_Pv(h, e, i, j) / a_sP() + a_fo) if i < a_bn(h) and j < a_bn(h) else 0
@table(4, 2, a_bm(), (a_bm() + 1) // 2)
def a_PN(h: Nat, e: Nat, i: Nat, k: Nat) -> Nat:
    return a_Pn(h, e, i, 2 * k) + 4294967296 * a_Pn(h, e, i, 2 * k + 1)
@table(4, 2, a_bm())
def a_PS(h: Nat, e: Nat, i: Nat) -> Nat:
    return sum(a_un(a_PN(h, e, i, j // 2), j) for j in range(a_bn(h)))
assert all(0 < a_un(a_PN(h, e, i, j // 2), j) for h in range(4) for e in range(2) for i in range(a_bn(h)) for j in range(a_bn(h)))
@table(4, 2, a_bm(), a_bm())
def a_KD(h: Nat, e: Nat, i: Nat, j: Nat) -> Nat:
    return sum(a_dp(a_RN(h, e, i, k), a_PN(h, e, j, k)) for k in range((a_bn(h) + 1) // 2)) if i < a_bn(h) and j < a_bn(h) else 0
def a_Kv(h: Nat, e: Nat, i: Nat, j: Nat) -> Real:
    return a_sR() * (real(a_un(a_RN(h, e, i, j // 2), j)) - 2147483648) - a_sR() * a_sP() * a_dv(a_bn(h), a_KD(h, e, i, j), a_RS(h, e, i), a_PS(h, e, j)) - (a_dK(h) if i == j else 0)
assert 0 < a_sR() and 0 < a_sY() and 0 < a_sP()
assert all(psd(a_bn(b // 2), lambda i, j: a_Kv(b // 2, b % 2, i, j)) for b in range(8))
def a_cc() -> Real: ...
def a_L() -> Real: ...
def a_wL(s: Real) -> Real:
    return sum(a_wc(k) * exp(-gA(a_wa(k)) * s) for k in range(3))
def a_ol(a: Real, b: Real) -> Real:
    return sum(a_om(k) * exp(-a_oa(k) * a) for k in range(a_no())) - abs(sum(a_om(k) * a_oa(k) * exp(-a_oa(k) * a) for k in range(a_no()))) * (b - a) - sum(abs(a_om(k)) * a_oa(k) ** 2 * exp(-a_oa(k) * a) for k in range(a_no())) * (b - a) ** 2
def a_ot(a: Real) -> Real:
    return sum((a_om(k) if a_oa(k) <= 0 else -abs(a_om(k)) * exp(-a_oa(k) * a)) for k in range(a_no()))
a_K0 = Vn(a_t()) - 91 * a_cc() - 7 * a_wL(0) - sum(sum(a_qq(a) * a_wL(gD(a_qp(a,0),a_qp(a,1),a_qp(a,2),a_qp(b,0),a_qp(b,1),a_qp(b,2))) * a_qq(b) for b in range(6)) for a in range(6)) / 2
assert 0 < a_md()
assert all(0 <= a_oa(k) for k in range(a_no()))
assert all(1 <= max(a_ol(ogr(i) ** 2, ogr(i + 1) ** 2), 0) * (1 / ogr(i + 1) + a_cc() - a_wL(ogr(i) ** 2)) for i in range(310000))
assert 1 <= max(a_ot(ogr(310000) ** 2), 0) * (a_cc() - a_wL(ogr(310000) ** 2))
assert a_L() <= show(a_K0 - 14 * a_ka() - a_c0)
assert psd(a_N(), lambda i, j: (real(1) if i == j else real(0)) - a_SS(i, j))
@table(a_N(), a_M())
def a_HA(p: Nat, j: Nat) -> Real:
    return sum(a_h1(p, q) * a_AA(q, j) for q in range(a_N()))
assert psd(a_M(), lambda i, j: a_FF(i, j) - sum(a_AA(p, i) * a_HA(p, j) for p in range(a_N())))

def b_t() -> Real: ...
def b_M() -> Nat: ...
def b_ph(i: Nat, d: Nat) -> Real: ...
def b_wc(k: Nat) -> Real: ...
def b_wa(k: Nat) -> Real: ...
def b_q0(a: Nat) -> Real: ...
def b_qz(a: Nat) -> Real: ...
def b_qx() -> Real: ...
def b_qy() -> Real: ...
def b_ka() -> Real: ...
@table(5, 3)
def b_nu(A: Nat, d: Nat) -> Real:
    return b_t() * nX(A, d)
def b_qq(a: Nat) -> Real:
    return b_q0(a if a < 4 else a - 2)
@table(6, 3)
def b_qp(a: Nat, d: Nat) -> Real:
    return b_qz(a if a < 4 else a - 2) if d == 2 else (b_qx() if a == 2 else -b_qx() if a == 4 else 0) if d == 0 else (b_qy() if a == 3 else -b_qy() if a == 5 else 0)
@table(18, 4)
def b_ug(l: Nat, d: Nat) -> Real:
    return b_wa(l // 6) if d == 3 else b_qp(l % 6, d)
@table(18)
def b_uc(l: Nat) -> Real:
    return b_qq(l % 6) * b_wc(l // 6)
assert all(0 <= b_wc(k) for k in range(3))
def b_eta() -> Real: ...
def b_etb() -> Real: ...
def b_tau() -> Real: ...
def b_eps() -> Real: ...
def b_CC() -> Real: ...
def b_J() -> Nat: ...
def b_nn() -> Nat: ...
def b_Ka() -> Nat: ...
def b_Kb() -> Nat: ...
def b_w0(j: Nat, d: Nat) -> Real: ...
def b_wp(j: Nat) -> Nat: ...
def b_wn(j: Nat) -> Nat: ...
def b_wb(j: Nat) -> Nat: ...
def b_gn(d: Nat) -> Nat: ...
def b_gx(d: Nat, i: Nat) -> Real: ...
def b_Bi(a: Nat, b: Nat) -> Real: ...
@table(b_J(), 4)
def b_wo(j: Nat, d: Nat) -> Real:
    return (ra0(j // 4) if d == 3 else b_nu(j % 4, d)) if j < 72 else (b_wa((j - 72) // 4) if d == 3 else b_qp(j % 4, d)) if j < 84 else b_w0(j, d)
def b_pot(j: Nat) -> Real:
    return (1 + b_eta()) * rc(j // 4) * nZ(j % 4) * (0.5 if j % 4 == 3 else 0.25) if j < 72 else -b_wc((j - 72) // 4) * b_qq(j % 4) * (0.25 if j % 4 < 2 else 0.5) if j < 84 else 0
@table(b_J())
def b_oc(j: Nat) -> Real:
    return b_pot(j) + (real(b_wp(j)) - (real(b_wn(j)) if j < b_nn() else 0)) / 8192
def b_w2(j: Nat, d: Nat) -> Real:
    return b_wo(j, d) if d == 2 else -b_wo(j, d)
def b_lo(d: Nat) -> Real:
    return b_gx(d, 0) if d == 2 else -b_gx(d, b_gn(d))
def b_vl(d: Nat, j: Nat, i: Nat, k: Nat) -> Real:
    return 16384 * (gL(gA(b_wo(j,3)), b_wo(j, d), b_gx(d, i), b_gx(d, k)) + gL(gA(b_wo(j,3)), b_w2(j, d), b_gx(d, i), b_gx(d, k)))
def b_vu(d: Nat, j: Nat, i: Nat, k: Nat) -> Real:
    return 16384 * (gU(gA(b_wo(j,3)), b_wo(j, d), b_gx(d, i), b_gx(d, k)) + gU(gA(b_wo(j,3)), b_w2(j, d), b_gx(d, i), b_gx(d, k)))
def b_vo(d: Nat, j: Nat) -> Real:
    return 16384 * (gO(gA(b_wo(j,3)), b_wo(j, d), b_lo(d), b_gx(d, b_gn(d))) + gO(gA(b_wo(j,3)), b_w2(j, d), b_lo(d), b_gx(d, b_gn(d))))
@table(3, max(max(b_gn(0), b_gn(1)), b_gn(2)) + 2, b_J())
def b_XL(d: Nat, i: Nat, j: Nat) -> Nat:
    return 0 if b_gn(d) < i else gfl(min(b_vl(d, j, i, min(i + 1, b_gn(d))), b_vl(d, j, i, i - 1)) - 0.000000001)
@table(3, max(max(b_gn(0), b_gn(1)), b_gn(2)) + 2, b_J())
def b_XU(d: Nat, i: Nat, j: Nat) -> Nat:
    return 0 if b_gn(d) + 1 < i else gfl((b_vo(d, j) if b_gn(d) < i else max(b_vu(d, j, i, min(i + 1, b_gn(d))), b_vu(d, j, i, i - 1))) + 0.000000001) + 1
assert all(b_XL(d, i, j) <= b_vl(d, j, i, i + 1) and b_XL(d, i + 1, j) <= b_vl(d, j, i + 1, i) and b_vu(d, j, i, i + 1) <= b_XU(d, i, j) and b_vu(d, j, i + 1, i) <= b_XU(d, i + 1, j) for d in range(3) for i in range(b_gn(d)) for j in range(b_J()))
assert all(b_lo(d) <= b_wo(j, d) and b_wo(j, d) <= b_gx(d, b_gn(d)) and b_lo(d) <= b_w2(j, d) and b_w2(j, d) <= b_gx(d, b_gn(d)) and b_XL(d, b_gn(d) + 1, j) == 0 and b_vo(d, j) <= b_XU(d, b_gn(d) + 1, j) for d in range(3) for j in range(b_J()))
def b_bad(i: Nat, k: Nat) -> Nat:
    @table(b_nn())
    def tn(j: Nat) -> Nat:
        return b_wn(j) * b_XU(0, i, j) * b_XU(1, k, j)
    @table(b_J())
    def tp(j: Nat) -> Nat:
        return b_wp(j) * b_XL(0, i, j) * b_XL(1, k, j)
    @table(b_J())
    def tb(j: Nat) -> Nat:
        return b_wb(j) * b_XU(0, i, j) * b_XU(1, k, j)
    return sum(0 if sum(tn(j) * b_XU(2, l, j) for j in range(b_nn())) <= b_Ka() + sum(tp(j) * b_XL(2, l, j) for j in range(b_J())) and sum(tb(j) * b_XU(2, l, j) for j in range(b_J())) <= b_Kb() else 1 for l in range(b_gn(2) + 2))
assert all(b_bad(i, k) == 0 for i in range(b_gn(0) + 2) for k in range(b_gn(1) + 2))
b_ee = 1 - b_tau() - 0.014 * (1 + b_eta()) - b_eps()
b_kk = 1 / (2 * pi * b_ee)
assert 0 < b_eta() and 0 < b_etb() and 0 < b_tau() and 0 < b_CC() and 0 < b_ee and 84 <= b_J() and b_nn() <= b_J() and b_gx(0, 0) <= 0 and b_gx(1, 0) <= 0
assert b_Ka() <= (b_ka() - b_etb() - 0.028 * (1 + b_eta())) * 72057594037927936 and b_Kb() <= b_eps() * 2305843009213693952
assert all(0 <= b_oc(j) and b_oc(j) / gA(b_wo(j,3)) <= real(b_wb(j)) / 262144 for j in range(b_J()))
@table(4 * b_J(), 4)
def b_wg(i: Nat, d: Nat) -> Real:
    return -b_wo(i // 4, d) if (d == 0 and i % 2 == 1) or (d == 1 and 2 <= i % 4) else b_wo(i // 4, d)
@table(4 * b_J())
def b_wd(i: Nat) -> Real:
    return b_oc(i // 4) / gI(gA(b_wg(i,3)))
@table(b_M(), 4 * b_J())
def b_Cw(a: Nat, j: Nat) -> Real:
    return gC(gA(b_ph(a,3)),gA(b_wg(j,3)),gD(b_ph(a,0),b_ph(a,1),b_ph(a,2),b_wg(j,0),b_wg(j,1),b_wg(j,2))) * b_wd(j)
@table(b_M(), b_M())
def b_Cp(a: Nat, b: Nat) -> Real:
    return gC(gA(b_ph(a,3)),gA(b_ph(b,3)),gD(b_ph(a,0),b_ph(a,1),b_ph(a,2),b_ph(b,0),b_ph(b,1),b_ph(b,2)))
@table(b_M(), 4 * b_J())
def b_Bw(a: Nat, j: Nat) -> Real:
    return sum(b_Bi(a, b) * b_Cw(b, j) for b in range(b_M()))
@table(b_M(), 4 * b_J())
def b_Bv(a: Nat, j: Nat) -> Real:
    return 2 * b_kk * b_Cw(a, j) - b_kk * sum(b_Cp(a, b) * b_Bw(b, j) for b in range(b_M())) - 1 / b_CC() * b_Bw(a, j)
assert psd(4 * b_J(), lambda i, j: (b_wd(i) if i == j else 0) - b_kk * (b_wd(i) * gC(gA(b_wg(i,3)),gA(b_wg(j,3)),gD(b_wg(i,0),b_wg(i,1),b_wg(i,2),b_wg(j,0),b_wg(j,1),b_wg(j,2))) * b_wd(j)) + sum(b_Bw(a, i) * b_Bv(a, j) for a in range(b_M())))
def b_nx() -> Nat: ...
def b_ng() -> Nat: ...
def b_px(i: Nat, d: Nat) -> Real: ...
def b_pg0(i: Nat, d: Nat) -> Real: ...
def b_sg0(i: Nat) -> Nat: ...
def b_Cx(i: Nat, a: Nat) -> Real: ...
def b_Cg(i: Nat, a: Nat) -> Real: ...
@table(b_ng(), 4)
def b_pg(i: Nat, d: Nat) -> Real:
    return b_ph(i, d) if i < b_M() else b_pg0(i, d)
def b_sg(i: Nat) -> Nat:
    return 6 if i < b_M() else b_sg0(i) % 6
@table(18, 18, 3)
def b_uu(l: Nat, k: Nat, d: Nat) -> Real:
    return gM(gA(b_ug(l,3)), b_ug(l, d), gA(b_ug(k,3)), b_ug(k, d))
@table(18, 18)
def b_uk(l: Nat, k: Nat) -> Real:
    return b_uc(l) * gK(gA(b_ug(l,3)),gA(b_ug(k,3)),gD(b_ug(l,0),b_ug(l,1),b_ug(l,2),b_ug(k,0),b_ug(k,1),b_ug(k,2))) * b_uc(k)
def b_UI(p: Real, x: Real, y: Real, z: Real) -> Real:
    return b_ka() * gI(p) + sum(b_uc(l) * gS(p, gA(b_ug(l,3)), gD(x, y, z, b_ug(l,0),b_ug(l,1),b_ug(l,2))) for l in range(18))
def b_UU(p: Real, x: Real, y: Real, z: Real, l: Nat, k: Nat) -> Real:
    return b_uk(l, k) * gS(p, gA(b_ug(l,3)) + gA(b_ug(k,3)), gD(x, y, z, b_uu(l, k, 0), b_uu(l, k, 1), b_uu(l, k, 2)))
def b_VV(p: Real, x: Real, y: Real, z: Real) -> Real:
    return (1 - 2 * b_ka() / b_etb()) * b_UI(p, x, y, z) + b_ka() ** 2 / b_etb() * gI(p) - 1 / b_etb() * sum(b_UU(p, x, y, z, l, l) + 2 * sum(b_UU(p, x, y, z, l, k) for k in range(l)) for l in range(18)) - (1 + 1 / b_eta()) * sum(nZ(s) * gV(p, gD(x, y, z, b_nu(s,0),b_nu(s,1),b_nu(s,2))) for s in range(5))
def b_aI(s: Nat, p: Real, x: Real, y: Real, z: Real) -> Real:
    return -2 / b_eta() * gI(p) if s < 5 else 2 / b_etb() * b_UI(p, x, y, z) if s == 5 else 0
def b_bI(s: Nat, p: Real, x: Real, y: Real, z: Real) -> Real:
    return -1 / (b_eta() * nZ(s)) * gR(p, gD(x, y, z, b_nu(s,0),b_nu(s,1),b_nu(s,2))) if s < 5 else -1 / b_etb() * gI(p) if s == 5 else 0
def b_kxx(i: Nat, j: Nat) -> Real:
    return (1 - 1 / b_tau()) * (gTf(gA(b_px(i,3)),gA(b_px(j,3)),gD(b_px(i,0),b_px(i,1),b_px(i,2),b_px(j,0),b_px(j,1),b_px(j,2))) * gS(gA(b_px(i,3)),gA(b_px(j,3)),gD(b_px(i,0),b_px(i,1),b_px(i,2),b_px(j,0),b_px(j,1),b_px(j,2)))) + gK(gA(b_px(i,3)),gA(b_px(j,3)),gD(b_px(i,0),b_px(i,1),b_px(i,2),b_px(j,0),b_px(j,1),b_px(j,2))) * b_VV(gA(b_px(i,3)) + gA(b_px(j,3)), gM(gA(b_px(i,3)),b_px(i,0),gA(b_px(j,3)),b_px(j,0)),gM(gA(b_px(i,3)),b_px(i,1),gA(b_px(j,3)),b_px(j,1)),gM(gA(b_px(i,3)),b_px(i,2),gA(b_px(j,3)),b_px(j,2)))
def b_kgg(i: Nat, j: Nat) -> Real:
    return (gK(gA(b_pg(i,3)),gA(b_pg(j,3)),gD(b_pg(i,0),b_pg(i,1),b_pg(i,2),b_pg(j,0),b_pg(j,1),b_pg(j,2))) * b_bI(b_sg(j), gA(b_pg(i,3)) + gA(b_pg(j,3)), gM(gA(b_pg(i,3)),b_pg(i,0),gA(b_pg(j,3)),b_pg(j,0)),gM(gA(b_pg(i,3)),b_pg(i,1),gA(b_pg(j,3)),b_pg(j,1)),gM(gA(b_pg(i,3)),b_pg(i,2),gA(b_pg(j,3)),b_pg(j,2))) if b_sg(i) == b_sg(j) else 0) - 1 / (2 * pi * b_tau()) * gC(gA(b_pg(i,3)),gA(b_pg(j,3)),gD(b_pg(i,0),b_pg(i,1),b_pg(i,2),b_pg(j,0),b_pg(j,1),b_pg(j,2)))
@table(b_nx(), b_nx())
def b_Kxx(i: Nat, j: Nat) -> Real:
    return 2 * b_kxx(i, j) if j < i else b_kxx(i, j) if i == j else 0
@table(b_ng(), b_ng())
def b_Kgg(i: Nat, j: Nat) -> Real:
    return 2 * b_kgg(i, j) if j < i else b_kgg(i, j) if i == j else 0
@table(b_nx(), b_ng())
def b_Kxg(i: Nat, j: Nat) -> Real:
    return gK(gA(b_px(i,3)),gA(b_pg(j,3)),gD(b_px(i,0),b_px(i,1),b_px(i,2),b_pg(j,0),b_pg(j,1),b_pg(j,2))) * b_aI(b_sg(j), gA(b_px(i,3)) + gA(b_pg(j,3)), gM(gA(b_px(i,3)),b_px(i,0),gA(b_pg(j,3)),b_pg(j,0)),gM(gA(b_px(i,3)),b_px(i,1),gA(b_pg(j,3)),b_pg(j,1)),gM(gA(b_px(i,3)),b_px(i,2),gA(b_pg(j,3)),b_pg(j,2))) - 2 / b_tau() * gS(gA(b_px(i,3)),gA(b_pg(j,3)),gD(b_px(i,0),b_px(i,1),b_px(i,2),b_pg(j,0),b_pg(j,1),b_pg(j,2)))
@table(b_nx(), b_M())
def b_Hxx(i: Nat, b: Nat) -> Real:
    return sum(b_Kxx(i, j) * b_Cx(j, b) for j in range(b_nx()))
@table(b_nx(), b_M())
def b_Hxg(i: Nat, b: Nat) -> Real:
    return sum(b_Kxg(i, j) * b_Cg(j, b) for j in range(b_ng()))
@table(b_ng(), b_M())
def b_Hgg(i: Nat, b: Nat) -> Real:
    return sum(b_Kgg(i, j) * b_Cg(j, b) for j in range(b_ng()))
@table(b_M(), b_nx())
def b_Spx(a: Nat, i: Nat) -> Real:
    return gS(gA(b_ph(a,3)),gA(b_px(i,3)),gD(b_ph(a,0),b_ph(a,1),b_ph(a,2),b_px(i,0),b_px(i,1),b_px(i,2)))
@table(b_M(), b_M())
def b_Em(a: Nat, b: Nat) -> Real:
    return (real(1) if a == b else 0) - sum(b_Spx(a, i) * b_Cx(i, b) for i in range(b_nx()))
@table(b_M(), b_M())
def b_FF(a: Nat, b: Nat) -> Real:
    return sum(b_Cx(i, a) * b_Hxx(i, b) for i in range(b_nx())) + sum(b_Cx(i, a) * b_Hxg(i, b) for i in range(b_nx())) + sum(b_Cg(i, a) * b_Hgg(i, b) for i in range(b_ng())) - 2 * sum(b_Cg(k, a) * b_Em(k, b) for k in range(b_M())) - b_CC() * sum(b_Em(k, a) * b_Em(k, b) for k in range(b_M()))
assert b_M() <= b_ng()
def b_N() -> Nat: ...
def b_md() -> Nat: ...
def b_no() -> Nat: ...
def b_om(k: Nat) -> Real: ...
def b_oa(k: Nat) -> Real: ...
def b_p1(P: Nat) -> Nat: ...
def b_p2(P: Nat) -> Nat: ...
def b_sm(d: Nat, i: Nat) -> Nat: ...
def b_ob(i: Nat, j: Nat) -> Nat: ...
def b_c1(c: Nat) -> Nat: ...
def b_c2(c: Nat) -> Nat: ...
def b_nc() -> Nat: ...
def b_fx(d: Nat, i: Nat, j: Nat) -> Nat: ...
def b_ir(d: Nat, p: Nat) -> Nat: ...
def b_bn(h: Nat) -> Nat: ...
def b_bm() -> Nat: ...
def b_bp(h: Nat, i: Nat) -> Nat: ...
def b_bq(h: Nat, i: Nat) -> Nat: ...
def b_ix(p: Nat, q: Nat) -> Nat: ...
def b_sc(a: Nat) -> Nat: ...
def b_si(a: Nat, k: Nat) -> Nat: ...
def b_sv(a: Nat, k: Nat) -> Real: ...
def b_mc(a: Nat) -> Nat: ...
def b_mi(a: Nat, k: Nat) -> Nat: ...
def b_mo(a: Nat, k: Nat) -> Real: ...
def b_tr(i: Nat, j: Nat) -> Nat:
    return max(i, j) * (max(i, j) + 1) // 2 + min(i, j)
@table(b_N(), b_N())
def b_hh(p: Nat, q: Nat) -> Nat:
    return (b_ir(0, p) + b_ir(0, q)) % 2 + 2 * ((b_ir(1, p) + b_ir(1, q)) % 2)
@table(b_N(), b_M())
def b_sa(a: Nat, i: Nat) -> Real:
    return sum(b_sv(a, k) * (real(1) if i == b_si(a, k) else real(0)) for k in range(b_sc(a)))
@table(b_N(), b_M())
def b_AA(p: Nat, i: Nat) -> Real:
    return sum(b_mo(p, k) * b_sa(b_mi(p, k), i) for k in range(b_mc(p)))
@table(b_M(), b_M())
def b_Sp(i: Nat, j: Nat) -> Real:
    return gS(gA(b_ph(i,3)),gA(b_ph(j,3)),gD(b_ph(i,0),b_ph(i,1),b_ph(i,2),b_ph(j,0),b_ph(j,1),b_ph(j,2)))
@table(b_M(), b_N())
def b_SA(i: Nat, q: Nat) -> Real:
    return sum(b_Sp(i, j) * b_AA(q, j) for j in range(b_M()))
@table(b_N(), b_N())
def b_SS(p: Nat, q: Nat) -> Real:
    return sum(b_AA(p, i) * b_SA(i, q) for i in range(b_M()))
assert all(b_p1(b_tr(p, q)) == max(p, q) and b_p2(b_tr(p, q)) == min(p, q) and b_ix(p, q) < b_bn(b_hh(p, q)) and b_bp(b_hh(p, q), b_ix(p, q)) == max(p, q) and b_bq(b_hh(p, q), b_ix(p, q)) == min(p, q) for p in range(b_N()) for q in range(b_N()))
assert all(b_bp(h, i) < b_N() and b_bq(h, i) <= b_bp(h, i) and b_hh(b_bp(h, i), b_bq(h, i)) == h and b_ix(b_bp(h, i), b_bq(h, i)) == i for h in range(4) for i in range(b_bn(h)))
assert all(b_si(a, k) < b_M() for a in range(b_N()) for k in range(b_sc(a)))
assert all(b_mi(p, k) < b_N() and b_ir(0, b_mi(p, k)) == b_ir(0, p) and b_ir(1, b_mi(p, k)) == b_ir(1, p) for p in range(b_N()) for k in range(b_mc(p)))
assert all(b_sm(d, i) < b_M() and b_sm(d, b_sm(d, i)) == i and all(b_ph(b_sm(d, i), e) == (-b_ph(i, e) if e == d else b_ph(i, e)) for e in range(4)) for d in range(2) for i in range(b_M()))
assert all(b_AA(p, b_sm(d, i)) == (b_AA(p, i) if b_ir(d, p) % 2 == 0 else -b_AA(p, i)) for d in range(2) for p in range(b_N()) for i in range(b_M()))
def b_kw(m: Real, d: Real) -> Real:
    return sum(b_om(k) * gS(m, b_oa(k), d) for k in range(b_no()))
def b_kern(a: Real, b: Real, d: Real) -> Real:
    return gC(a, b, d) if b_md() == 0 else gI(a + b) * b_kw(a * b / (a + b), d)
@table(b_M(), b_M(), 3)
def b_Pc(i: Nat, j: Nat, d: Nat) -> Real:
    return gM(gA(b_ph(i,3)), b_ph(i, d), gA(b_ph(j,3)), b_ph(j, d))
@table(b_M(), b_M())
def b_Pa(i: Nat, j: Nat) -> Real:
    return gA(b_ph(i,3)) + gA(b_ph(j,3))
@table(b_M(), b_M())
def b_Pk(i: Nat, j: Nat) -> Real:
    return gK(gA(b_ph(i,3)),gA(b_ph(j,3)),gD(b_ph(i,0),b_ph(i,1),b_ph(i,2),b_ph(j,0),b_ph(j,1),b_ph(j,2)))
def b_I4(i: Nat, j: Nat, k: Nat, l: Nat) -> Real:
    return b_Pk(i, j) * b_Pk(k, l) * b_kern(b_Pa(i, j), b_Pa(k, l), gD(b_Pc(i, j, 0), b_Pc(i, j, 1), b_Pc(i, j, 2), b_Pc(k, l, 0), b_Pc(k, l, 1), b_Pc(k, l, 2)))
@table(b_nc(), b_tr(b_M(), 0))
def b_J0(c: Nat, Q: Nat) -> Real:
    return b_I4(b_c1(c), b_c2(c), b_p1(Q), b_p2(Q)) if b_ob(b_p1(Q), b_p2(Q)) <= c else 0
def b_J1(i: Nat, j: Nat, k: Nat, l: Nat, c: Nat, Q: Nat) -> Real:
    return b_J0(c, Q) if b_c1(c) == i and b_c2(c) == j and b_p1(Q) == k and b_p2(Q) == l and b_ob(k, l) <= c else b_I4(i, j, k, l)
def b_J2(i: Nat, j: Nat, k: Nat, l: Nat) -> Real:
    return b_J1(max(i, j), min(i, j), max(k, l), min(k, l), b_ob(i, j), b_tr(k, l))
def b_J3(i: Nat, j: Nat, k: Nat, l: Nat) -> Real:
    return b_J2(b_sm(0, i), b_sm(0, j), b_sm(0, k), b_sm(0, l)) if b_fx(0, i, j) == 1 else b_J2(i, j, k, l)
def b_J4(i: Nat, j: Nat, k: Nat, l: Nat) -> Real:
    return b_J3(b_sm(1, i), b_sm(1, j), b_sm(1, k), b_sm(1, l)) if b_fx(1, i, j) == 1 else b_J3(i, j, k, l)
def b_J5(i: Nat, j: Nat, k: Nat, l: Nat) -> Real:
    return b_J4(k, l, i, j) if b_ob(i, j) < b_ob(k, l) else b_J4(i, j, k, l)
def b_J6(a: Nat, b: Nat, c: Nat, d: Nat) -> Real:
    return sum(b_sv(a, i) * sum(b_sv(b, j) * sum(b_sv(c, k) * sum(b_sv(d, l) * b_J5(b_si(a, i), b_si(b, j), b_si(c, k), b_si(d, l)) for l in range(b_sc(d))) for k in range(b_sc(c))) for j in range(b_sc(b))) for i in range(b_sc(a)))
@table(b_tr(b_N(), 0))
def b_hP(P: Nat) -> Nat:
    return b_hh(b_p1(P), b_p2(P))
@table(b_tr(b_N(), 0), b_bm())
def b_E0(P: Nat, i: Nat) -> Real:
    return b_J6(b_p1(P), b_p2(P), b_bp(b_hP(P), i), b_bq(b_hP(P), i)) if i < b_bn(b_hP(P)) else 0
@table(b_N(), b_N(), b_bm())
def b_E1(b: Nat, p: Nat, i: Nat) -> Real:
    return sum(b_mo(p, k) * b_E0(b_tr(b_mi(p, k), b), i) for k in range(b_mc(p))) if i < b_bn(b_hh(p, b)) and b_ir(0, b) + 2 * b_ir(1, b) <= b_ir(0, p) + 2 * b_ir(1, p) else 0
def b_H2(p: Nat, q: Nat, j: Nat) -> Real:
    return sum(b_mo(q, k) * b_E1(b_mi(q, k), p, j) for k in range(b_mc(q)))
@table(b_tr(b_N(), 0), b_bm())
def b_E2(P: Nat, i: Nat) -> Real:
    return b_H2(b_bp(b_hP(P), i), b_bq(b_hP(P), i), b_ix(b_p1(P), b_p2(P))) if i < b_bn(b_hP(P)) else 0
@table(b_N(), b_N(), b_bm())
def b_E3(b: Nat, p: Nat, i: Nat) -> Real:
    return sum(b_mo(p, k) * b_E2(b_tr(b_mi(p, k), b), i) for k in range(b_mc(p))) if i < b_bn(b_hh(p, b)) and b_ir(0, b) + 2 * b_ir(1, b) <= b_ir(0, p) + 2 * b_ir(1, p) else 0
def b_H4(p: Nat, q: Nat, j: Nat) -> Real:
    return sum(b_mo(q, k) * b_E3(b_mi(q, k), p, j) for k in range(b_mc(q)))
@table(b_tr(b_N(), 0), b_bm())
def b_E4(P: Nat, i: Nat) -> Real:
    return b_H4(b_bp(b_hP(P), i), b_bq(b_hP(P), i), b_ix(b_p1(P), b_p2(P))) if i < b_bn(b_hP(P)) else 0
def b_RR(p: Nat, q: Nat, r: Nat, s: Nat) -> Real:
    return b_E4(b_tr(p, q), b_ix(r, s)) if b_hh(p, q) == b_hh(r, s) else 0
assert all(b_ir(0, q) + 2 * b_ir(1, q) <= b_ir(0, p) + 2 * b_ir(1, p) for p in range(b_N()) for q in range(p + 1))
def b_rk(g: Nat, h: Nat) -> Nat: ...
def b_Xh(g: Nat, p: Nat, q: Nat, k: Nat) -> Nat: ...
def b_Xl(g: Nat, p: Nat, q: Nat, k: Nat) -> Nat: ...
def b_rm() -> Nat: ...
def b_xs() -> Real: ...
def b_x0(k: Nat) -> Real: ...
def b_jx(p: Nat, q: Nat) -> Nat: ...
def b_jp(h: Nat, j: Nat) -> Nat: ...
def b_jq(h: Nat, j: Nat) -> Nat: ...
def b_jn(h: Nat) -> Nat: ...
def b_LL(g: Nat, p: Nat, k: Nat) -> Real: ...
def b_sR() -> Real: ...
def b_sY() -> Real: ...
def b_sP() -> Real: ...
@table(3, b_N(), b_N(), b_rm())
def b_XN(g: Nat, p: Nat, q: Nat, k: Nat) -> Nat:
    return 256 * b_Xh(g, p, q, k) + b_Xl(g, p, q, k) - 128
@table(3, b_N(), b_N())
def b_Xs(g: Nat, p: Nat, q: Nat) -> Nat:
    return sum(b_XN(g, p, q, k) for k in range(b_rk(g, b_hh(p, q))))
def b_Xd(g: Nat, p: Nat, q: Nat, r: Nat, s: Nat) -> Nat:
    return sum(b_XN(g, p, q, k) * b_XN(g, r, s, k) for k in range(b_rk(g, b_hh(p, q)))) + b_rk(g, b_hh(p, q)) * 70368744177664 if r <= p else 0
@table(b_N(), b_N(), 3, 2 * b_bm())
def b_DD(p: Nat, q: Nat, g: Nat, j: Nat) -> Nat:
    return b_Xd(g, p, q, b_jp(b_hh(p, q), j), b_jq(b_hh(p, q), j)) if j < b_jn(b_hh(p, q)) else 0
assert all(b_jx(r, s) < b_jn(b_hh(r, s)) and b_jp(b_hh(r, s), b_jx(r, s)) == r and b_jq(b_hh(r, s), b_jx(r, s)) == s for r in range(b_N()) for s in range(b_N()))
def b_GR(g: Nat, p: Nat, q: Nat, r: Nat, s: Nat) -> Real:
    return real(b_DD(p, q, g, b_jx(r, s)) if r <= p else b_DD(r, s, g, b_jx(p, q))) - real(8388608 * (b_Xs(g, p, q) + b_Xs(g, r, s))) if b_hh(p, q) == b_hh(r, s) else 0
@table(3, b_N(), b_N())
def b_La(g: Nat, p: Nat, r: Nat) -> Real:
    return sum(b_LL(g, p, k) * b_LL(g, r, k) for k in range(b_N())) if b_hh(p, 0) == b_hh(r, 0) else 0
b_x2 = b_xs() ** 2
def b_W4(p: Nat, q: Nat, r: Nat, s: Nat) -> Real:
    return b_x2 * (b_GR(0, r, p, q, s) - b_GR(1, r, p, q, s) / 2 - b_GR(1, s, p, q, r) + b_GR(2, p, q, r, s)) + (b_La(1, p, r) - b_La(0, p, r) if q == s else 0)
@table(b_N(), b_N())
def b_hG(q: Nat, s: Nat) -> Real:
    return sum(b_SS(p, r) * (b_GR(0, p, q, r, s) + 3 / 2 * b_GR(1, p, q, r, s)) if b_hh(p, q) == b_hh(r, s) else 0 for p in range(b_N()) for r in range(b_N()))
@table(b_N(), b_N())
def b_hQ(q: Nat, s: Nat) -> Real:
    return sum(b_SS(p, r) * (b_GR(2, p, q, r, s) + b_GR(2, q, p, s, r) - b_GR(2, p, q, s, r)) if b_hh(p, q) == b_hh(r, s) else 0 for p in range(b_N()) for r in range(b_N()))
@table(b_N(), b_N())
def b_LS(p: Nat, q: Nat) -> Real:
    return sum(b_La(1, p, r) * b_SS(q, r) for r in range(b_N()))
b_tL = sum(b_La(1, p, r) * b_SS(p, r) for p in range(b_N()) for r in range(b_N()))
@table(b_N(), b_N())
def b_h1(p: Nat, q: Nat) -> Real:
    return b_x2 * (b_hG(p, q) - 2 * b_hQ(p, q) - 2 * (sum(b_x0(k) * (real(b_XN(0, p, q, k)) - 8388608) for k in range(b_rk(0, 0))) if b_hh(p, q) == 0 else 0)) + 13 * b_La(0, p, q) - 15 * b_La(1, p, q) + 2 * b_LS(p, q) - 2 * (b_tL if p == q else 0) - b_La(2, p, q)
b_c0 = b_x2 * (sum(b_x0(k) ** 2 for k in range(b_rk(0, 0))) + 2 * sum(b_hQ(p, q) * b_SS(p, q) for p in range(b_N()) for q in range(b_N()))) + 30 * b_tL + 2 * sum((b_La(2, p, q) - b_LS(p, q)) * b_SS(p, q) for p in range(b_N()) for q in range(b_N()))
def b_Y4(p: Nat, q: Nat, r: Nat, s: Nat) -> Real:
    return b_W4(p, q, r, s) + b_W4(q, p, s, r)
@table(b_N(), b_N())
def b_cw(p: Nat, q: Nat) -> Real:
    return sqrt(1 / 2) if p == q else real(1)
def b_pm(e: Nat, x: Real, y: Real) -> Real:
    return x + y if e == 0 else x - y
def b_Yb(e: Nat, p: Nat, q: Nat, r: Nat, s: Nat) -> Real:
    return b_cw(p, q) * b_cw(r, s) * b_pm(e, b_Y4(p, q, r, s), b_Y4(q, p, r, s))
def b_Rb(e: Nat, p: Nat, q: Nat, r: Nat, s: Nat) -> Real:
    return b_cw(p, q) * b_cw(r, s) * b_pm(e, b_RR(p, r, q, s), b_RR(q, r, p, s))
def b_f1(w: Real, n: Nat, b: Nat) -> Nat:
    return n + b if real(n + b) <= w else n
def b_f2(w: Real, n: Nat, b: Nat) -> Nat:
    return b_f1(w, b_f1(w, b_f1(w, b_f1(w, n, 8 * b), 4 * b), 2 * b), b)
def b_f3(w: Real, n: Nat, b: Nat) -> Nat:
    return b_f2(w, b_f2(w, b_f2(w, b_f2(w, n, 4096 * b), 256 * b), 16 * b), b)
def b_f4(w: Real, n: Nat) -> Nat:
    return n if real(n) <= w and w <= real(n + 1) and n < 4294967296 else 0
def b_f5(w: Real) -> Nat:
    return b_f4(w, b_f3(w, b_f3(w, 0, 65536), 1))
b_fo = 2147483648.5001234567
def b_un(a: Nat, k: Nat) -> Nat:
    return a % 4294967296 if k % 2 == 0 else a // 4294967296
def b_dp(a: Nat, b: Nat) -> Nat:
    return a % 4294967296 * (b % 4294967296) // 4096 + a // 4294967296 * (b // 4294967296) // 4096
def b_dv(n: Nat, d: Nat, a: Nat, b: Nat) -> Real:
    return 4096 * (real(d + n * 1125899906842624) - real(524288 * (a + b)))
@table(4)
def b_dR(h: Nat) -> Real:
    return b_bn(h) * (0.501 * b_sR())
@table(4)
def b_dP(h: Nat) -> Real:
    return b_bn(h) * (0.501 * b_sP() + b_sR() * b_sY() * (4096 * real(b_bn(h)))) / 2
@table(4)
def b_dY(h: Nat) -> Real:
    return b_bn(h) * (0.501 * b_sY()) + b_dP(h)
@table(4)
def b_dK(h: Nat) -> Real:
    return b_bn(h) * (b_sR() * b_sP() * (4096 * real(b_bn(h)))) + b_dP(h) + b_sP()
def b_Rv(h: Nat, e: Nat, i: Nat, j: Nat) -> Real:
    return b_Rb(e, b_bp(h, i), b_bq(h, i), b_bp(h, j), b_bq(h, j)) + (b_dR(h) if i == j else 0)
def b_Rn(h: Nat, e: Nat, i: Nat, j: Nat) -> Nat:
    return b_f5(b_Rv(h, e, i, j) / b_sR() + b_fo) if i < b_bn(h) and j < b_bn(h) else 0
@table(4, 2, b_bm(), (b_bm() + 1) // 2)
def b_RN(h: Nat, e: Nat, i: Nat, k: Nat) -> Nat:
    return b_Rn(h, e, i, 2 * k) + 4294967296 * b_Rn(h, e, i, 2 * k + 1)
@table(4, 2, b_bm())
def b_RS(h: Nat, e: Nat, i: Nat) -> Nat:
    return sum(b_un(b_RN(h, e, i, j // 2), j) for j in range(b_bn(h)))
assert all(0 < b_un(b_RN(h, e, i, j // 2), j) for h in range(4) for e in range(2) for i in range(b_bn(h)) for j in range(b_bn(h)))
def b_Yv(h: Nat, e: Nat, i: Nat, j: Nat) -> Real:
    return b_Yb(e, b_bp(h, i), b_bq(h, i), b_bp(h, j), b_bq(h, j)) + (b_dY(h) if i == j else 0)
def b_Yn(h: Nat, e: Nat, i: Nat, j: Nat) -> Nat:
    return b_f5(b_Yv(h, e, i, j) / b_sY() + b_fo) if i < b_bn(h) and j < b_bn(h) else 0
@table(4, 2, b_bm(), (b_bm() + 1) // 2)
def b_YN(h: Nat, e: Nat, i: Nat, k: Nat) -> Nat:
    return b_Yn(h, e, i, 2 * k) + 4294967296 * b_Yn(h, e, i, 2 * k + 1)
@table(4, 2, b_bm())
def b_YS(h: Nat, e: Nat, i: Nat) -> Nat:
    return sum(b_un(b_YN(h, e, i, j // 2), j) for j in range(b_bn(h)))
assert all(0 < b_un(b_YN(h, e, i, j // 2), j) for h in range(4) for e in range(2) for i in range(b_bn(h)) for j in range(b_bn(h)))
def b_Pv(h: Nat, e: Nat, i: Nat, j: Nat) -> Real:
    return b_sR() * b_sY() * b_dv(b_bn(h), sum(b_dp(b_RN(h, e, i, k), b_YN(h, e, j, k)) for k in range((b_bn(h) + 1) // 2)), b_RS(h, e, i), b_YS(h, e, j))
def b_Pn(h: Nat, e: Nat, i: Nat, j: Nat) -> Nat:
    return b_f5(b_Pv(h, e, i, j) / b_sP() + b_fo) if i < b_bn(h) and j < b_bn(h) else 0
@table(4, 2, b_bm(), (b_bm() + 1) // 2)
def b_PN(h: Nat, e: Nat, i: Nat, k: Nat) -> Nat:
    return b_Pn(h, e, i, 2 * k) + 4294967296 * b_Pn(h, e, i, 2 * k + 1)
@table(4, 2, b_bm())
def b_PS(h: Nat, e: Nat, i: Nat) -> Nat:
    return sum(b_un(b_PN(h, e, i, j // 2), j) for j in range(b_bn(h)))
assert all(0 < b_un(b_PN(h, e, i, j // 2), j) for h in range(4) for e in range(2) for i in range(b_bn(h)) for j in range(b_bn(h)))
@table(4, 2, b_bm(), b_bm())
def b_KD(h: Nat, e: Nat, i: Nat, j: Nat) -> Nat:
    return sum(b_dp(b_RN(h, e, i, k), b_PN(h, e, j, k)) for k in range((b_bn(h) + 1) // 2)) if i < b_bn(h) and j < b_bn(h) else 0
def b_Kv(h: Nat, e: Nat, i: Nat, j: Nat) -> Real:
    return b_sR() * (real(b_un(b_RN(h, e, i, j // 2), j)) - 2147483648) - b_sR() * b_sP() * b_dv(b_bn(h), b_KD(h, e, i, j), b_RS(h, e, i), b_PS(h, e, j)) - (b_dK(h) if i == j else 0)
assert 0 < b_sR() and 0 < b_sY() and 0 < b_sP()
assert all(psd(b_bn(b // 2), lambda i, j: b_Kv(b // 2, b % 2, i, j)) for b in range(8))
def b_cc() -> Real: ...
def b_L() -> Real: ...
def b_wL(s: Real) -> Real:
    return sum(b_wc(k) * exp(-gA(b_wa(k)) * s) for k in range(3))
def b_ol(a: Real, b: Real) -> Real:
    return sum(b_om(k) * exp(-b_oa(k) * a) for k in range(b_no())) - abs(sum(b_om(k) * b_oa(k) * exp(-b_oa(k) * a) for k in range(b_no()))) * (b - a) - sum(abs(b_om(k)) * b_oa(k) ** 2 * exp(-b_oa(k) * a) for k in range(b_no())) * (b - a) ** 2
def b_ot(a: Real) -> Real:
    return sum((b_om(k) if b_oa(k) <= 0 else -abs(b_om(k)) * exp(-b_oa(k) * a)) for k in range(b_no()))
b_K0 = Vn(b_t()) - 91 * b_cc() - 7 * b_wL(0) - sum(sum(b_qq(a) * b_wL(gD(b_qp(a,0),b_qp(a,1),b_qp(a,2),b_qp(b,0),b_qp(b,1),b_qp(b,2))) * b_qq(b) for b in range(6)) for a in range(6)) / 2
assert 0 < b_md()
assert all(0 <= b_oa(k) for k in range(b_no()))
assert all(1 <= max(b_ol(ogr(i) ** 2, ogr(i + 1) ** 2), 0) * (1 / ogr(i + 1) + b_cc() - b_wL(ogr(i) ** 2)) for i in range(310000))
assert 1 <= max(b_ot(ogr(310000) ** 2), 0) * (b_cc() - b_wL(ogr(310000) ** 2))
assert b_L() <= show(b_K0 - 14 * b_ka() - b_c0)
assert psd(b_N(), lambda i, j: (real(1) if i == j else real(0)) - b_SS(i, j))
@table(b_N(), b_M())
def b_HA(p: Nat, j: Nat) -> Real:
    return sum(b_h1(p, q) * b_AA(q, j) for q in range(b_N()))
assert psd(b_M(), lambda i, j: b_FF(i, j) - sum(b_AA(p, i) * b_HA(p, j) for p in range(b_N())))

def u_t() -> Real: ...
def u_M() -> Nat: ...
def u_ph(i: Nat, d: Nat) -> Real: ...
def u_wc(k: Nat) -> Real: ...
def u_wa(k: Nat) -> Real: ...
def u_q0(a: Nat) -> Real: ...
def u_qz(a: Nat) -> Real: ...
def u_qx() -> Real: ...
def u_qy() -> Real: ...
def u_ka() -> Real: ...
@table(5, 3)
def u_nu(A: Nat, d: Nat) -> Real:
    return u_t() * nX(A, d)
def u_qq(a: Nat) -> Real:
    return u_q0(a if a < 4 else a - 2)
@table(6, 3)
def u_qp(a: Nat, d: Nat) -> Real:
    return u_qz(a if a < 4 else a - 2) if d == 2 else (u_qx() if a == 2 else -u_qx() if a == 4 else 0) if d == 0 else (u_qy() if a == 3 else -u_qy() if a == 5 else 0)
@table(18, 4)
def u_ug(l: Nat, d: Nat) -> Real:
    return u_wa(l // 6) if d == 3 else u_qp(l % 6, d)
@table(18)
def u_uc(l: Nat) -> Real:
    return u_qq(l % 6) * u_wc(l // 6)
assert all(0 <= u_wc(k) for k in range(3))
def u_N() -> Nat: ...
def u_md() -> Nat: ...
def u_no() -> Nat: ...
def u_om(k: Nat) -> Real: ...
def u_oa(k: Nat) -> Real: ...
def u_p1(P: Nat) -> Nat: ...
def u_p2(P: Nat) -> Nat: ...
def u_sm(d: Nat, i: Nat) -> Nat: ...
def u_ob(i: Nat, j: Nat) -> Nat: ...
def u_c1(c: Nat) -> Nat: ...
def u_c2(c: Nat) -> Nat: ...
def u_nc() -> Nat: ...
def u_fx(d: Nat, i: Nat, j: Nat) -> Nat: ...
def u_ir(d: Nat, p: Nat) -> Nat: ...
def u_bn(h: Nat) -> Nat: ...
def u_bm() -> Nat: ...
def u_bp(h: Nat, i: Nat) -> Nat: ...
def u_bq(h: Nat, i: Nat) -> Nat: ...
def u_ix(p: Nat, q: Nat) -> Nat: ...
def u_sc(a: Nat) -> Nat: ...
def u_si(a: Nat, k: Nat) -> Nat: ...
def u_sv(a: Nat, k: Nat) -> Real: ...
def u_mc(a: Nat) -> Nat: ...
def u_mi(a: Nat, k: Nat) -> Nat: ...
def u_mo1(a: Nat, k: Nat) -> Real: ...
def u_mo2(a: Nat, k: Nat) -> Real: ...
@table(u_N(), u_N())
def u_mo(a: Nat, k: Nat) -> Real:
    return u_mo1(a, k) + u_mo2(a, k)
def u_tr(i: Nat, j: Nat) -> Nat:
    return max(i, j) * (max(i, j) + 1) // 2 + min(i, j)
@table(u_N(), u_N())
def u_hh(p: Nat, q: Nat) -> Nat:
    return (u_ir(0, p) + u_ir(0, q)) % 2 + 2 * ((u_ir(1, p) + u_ir(1, q)) % 2)
@table(u_N(), u_M())
def u_sa(a: Nat, i: Nat) -> Real:
    return sum(u_sv(a, k) * (real(1) if i == u_si(a, k) else real(0)) for k in range(u_sc(a)))
@table(u_N(), u_M())
def u_AA(p: Nat, i: Nat) -> Real:
    return sum(u_mo(p, k) * u_sa(u_mi(p, k), i) for k in range(u_mc(p)))
@table(u_M(), u_M())
def u_Sp(i: Nat, j: Nat) -> Real:
    return gS(gA(u_ph(i,3)),gA(u_ph(j,3)),gD(u_ph(i,0),u_ph(i,1),u_ph(i,2),u_ph(j,0),u_ph(j,1),u_ph(j,2)))
@table(u_M(), u_N())
def u_SA(i: Nat, q: Nat) -> Real:
    return sum(u_Sp(i, j) * u_AA(q, j) for j in range(u_M()))
@table(u_N(), u_N())
def u_SS(p: Nat, q: Nat) -> Real:
    return sum(u_AA(p, i) * u_SA(i, q) for i in range(u_M()))
assert all(u_p1(u_tr(p, q)) == max(p, q) and u_p2(u_tr(p, q)) == min(p, q) and u_ix(p, q) < u_bn(u_hh(p, q)) and u_bp(u_hh(p, q), u_ix(p, q)) == max(p, q) and u_bq(u_hh(p, q), u_ix(p, q)) == min(p, q) for p in range(u_N()) for q in range(u_N()))
assert all(u_bp(h, i) < u_N() and u_bq(h, i) <= u_bp(h, i) and u_hh(u_bp(h, i), u_bq(h, i)) == h and u_ix(u_bp(h, i), u_bq(h, i)) == i for h in range(4) for i in range(u_bn(h)))
assert all(u_si(a, k) < u_M() for a in range(u_N()) for k in range(u_sc(a)))
assert all(u_mi(p, k) < u_N() and u_ir(0, u_mi(p, k)) == u_ir(0, p) and u_ir(1, u_mi(p, k)) == u_ir(1, p) for p in range(u_N()) for k in range(u_mc(p)))
assert all(u_sm(d, i) < u_M() and u_sm(d, u_sm(d, i)) == i and all(u_ph(u_sm(d, i), e) == (-u_ph(i, e) if e == d else u_ph(i, e)) for e in range(4)) for d in range(2) for i in range(u_M()))
assert all(u_AA(p, u_sm(d, i)) == (u_AA(p, i) if u_ir(d, p) % 2 == 0 else -u_AA(p, i)) for d in range(2) for p in range(u_N()) for i in range(u_M()))
def u_kw(m: Real, d: Real) -> Real:
    return sum(u_om(k) * gS(m, u_oa(k), d) for k in range(u_no()))
def u_kern(a: Real, b: Real, d: Real) -> Real:
    return gC(a, b, d) if u_md() == 0 else gI(a + b) * u_kw(a * b / (a + b), d)
@table(u_M(), u_M(), 3)
def u_Pc(i: Nat, j: Nat, d: Nat) -> Real:
    return gM(gA(u_ph(i,3)), u_ph(i, d), gA(u_ph(j,3)), u_ph(j, d))
@table(u_M(), u_M())
def u_Pa(i: Nat, j: Nat) -> Real:
    return gA(u_ph(i,3)) + gA(u_ph(j,3))
@table(u_M(), u_M())
def u_Pk(i: Nat, j: Nat) -> Real:
    return gK(gA(u_ph(i,3)),gA(u_ph(j,3)),gD(u_ph(i,0),u_ph(i,1),u_ph(i,2),u_ph(j,0),u_ph(j,1),u_ph(j,2)))
def u_I4(i: Nat, j: Nat, k: Nat, l: Nat) -> Real:
    return u_Pk(i, j) * u_Pk(k, l) * u_kern(u_Pa(i, j), u_Pa(k, l), gD(u_Pc(i, j, 0), u_Pc(i, j, 1), u_Pc(i, j, 2), u_Pc(k, l, 0), u_Pc(k, l, 1), u_Pc(k, l, 2)))
@table(u_nc(), u_tr(u_M(), 0))
def u_J0(c: Nat, Q: Nat) -> Real:
    return u_I4(u_c1(c), u_c2(c), u_p1(Q), u_p2(Q)) if u_ob(u_p1(Q), u_p2(Q)) <= c else 0
def u_J1(i: Nat, j: Nat, k: Nat, l: Nat, c: Nat, Q: Nat) -> Real:
    return u_J0(c, Q) if u_c1(c) == i and u_c2(c) == j and u_p1(Q) == k and u_p2(Q) == l and u_ob(k, l) <= c else u_I4(i, j, k, l)
def u_J2(i: Nat, j: Nat, k: Nat, l: Nat) -> Real:
    return u_J1(max(i, j), min(i, j), max(k, l), min(k, l), u_ob(i, j), u_tr(k, l))
def u_J3(i: Nat, j: Nat, k: Nat, l: Nat) -> Real:
    return u_J2(u_sm(0, i), u_sm(0, j), u_sm(0, k), u_sm(0, l)) if u_fx(0, i, j) == 1 else u_J2(i, j, k, l)
def u_J4(i: Nat, j: Nat, k: Nat, l: Nat) -> Real:
    return u_J3(u_sm(1, i), u_sm(1, j), u_sm(1, k), u_sm(1, l)) if u_fx(1, i, j) == 1 else u_J3(i, j, k, l)
def u_J5(i: Nat, j: Nat, k: Nat, l: Nat) -> Real:
    return u_J4(k, l, i, j) if u_ob(i, j) < u_ob(k, l) else u_J4(i, j, k, l)
def u_J6(a: Nat, b: Nat, c: Nat, d: Nat) -> Real:
    return sum(u_sv(a, i) * sum(u_sv(b, j) * sum(u_sv(c, k) * sum(u_sv(d, l) * u_J5(u_si(a, i), u_si(b, j), u_si(c, k), u_si(d, l)) for l in range(u_sc(d))) for k in range(u_sc(c))) for j in range(u_sc(b))) for i in range(u_sc(a)))
@table(u_tr(u_N(), 0))
def u_hP(P: Nat) -> Nat:
    return u_hh(u_p1(P), u_p2(P))
@table(u_tr(u_N(), 0), u_bm())
def u_E0(P: Nat, i: Nat) -> Real:
    return u_J6(u_p1(P), u_p2(P), u_bp(u_hP(P), i), u_bq(u_hP(P), i)) if i < u_bn(u_hP(P)) else 0
@table(u_N(), u_N(), u_bm())
def u_E1(b: Nat, p: Nat, i: Nat) -> Real:
    return sum(u_mo(p, k) * u_E0(u_tr(u_mi(p, k), b), i) for k in range(u_mc(p))) if i < u_bn(u_hh(p, b)) and u_ir(0, b) + 2 * u_ir(1, b) <= u_ir(0, p) + 2 * u_ir(1, p) else 0
def u_H2(p: Nat, q: Nat, j: Nat) -> Real:
    return sum(u_mo(q, k) * u_E1(u_mi(q, k), p, j) for k in range(u_mc(q)))
@table(u_tr(u_N(), 0), u_bm())
def u_E2(P: Nat, i: Nat) -> Real:
    return u_H2(u_bp(u_hP(P), i), u_bq(u_hP(P), i), u_ix(u_p1(P), u_p2(P))) if i < u_bn(u_hP(P)) else 0
@table(u_N(), u_N(), u_bm())
def u_E3(b: Nat, p: Nat, i: Nat) -> Real:
    return sum(u_mo(p, k) * u_E2(u_tr(u_mi(p, k), b), i) for k in range(u_mc(p))) if i < u_bn(u_hh(p, b)) and u_ir(0, b) + 2 * u_ir(1, b) <= u_ir(0, p) + 2 * u_ir(1, p) else 0
def u_H4(p: Nat, q: Nat, j: Nat) -> Real:
    return sum(u_mo(q, k) * u_E3(u_mi(q, k), p, j) for k in range(u_mc(q)))
@table(u_tr(u_N(), 0), u_bm())
def u_E4(P: Nat, i: Nat) -> Real:
    return u_H4(u_bp(u_hP(P), i), u_bq(u_hP(P), i), u_ix(u_p1(P), u_p2(P))) if i < u_bn(u_hP(P)) else 0
def u_RR(p: Nat, q: Nat, r: Nat, s: Nat) -> Real:
    return u_E4(u_tr(p, q), u_ix(r, s)) if u_hh(p, q) == u_hh(r, s) else 0
assert all(u_ir(0, q) + 2 * u_ir(1, q) <= u_ir(0, p) + 2 * u_ir(1, p) for p in range(u_N()) for q in range(p + 1))
def u_EU() -> Real: ...
def u_nK() -> Nat: ...
def u_ido(x: Nat) -> Nat: ...
def u_da(n: Nat) -> Nat: ...
def u_db(n: Nat) -> Nat: ...
def u_di(n: Nat) -> Nat: ...
def u_dj(n: Nat) -> Nat: ...
def u_ucf(n: Nat) -> Real: ...
@table(u_M(), u_M())
def u_hp1(i: Nat, j: Nat) -> Real:
    return gTf(gA(u_ph(i,3)),gA(u_ph(j,3)),gD(u_ph(i,0),u_ph(i,1),u_ph(i,2),u_ph(j,0),u_ph(j,1),u_ph(j,2))) * gS(gA(u_ph(i,3)),gA(u_ph(j,3)),gD(u_ph(i,0),u_ph(i,1),u_ph(i,2),u_ph(j,0),u_ph(j,1),u_ph(j,2))) - sum(nZ(s) * (gK(gA(u_ph(i,3)),gA(u_ph(j,3)),gD(u_ph(i,0),u_ph(i,1),u_ph(i,2),u_ph(j,0),u_ph(j,1),u_ph(j,2))) * gV(gA(u_ph(i,3)) + gA(u_ph(j,3)), gD(gM(gA(u_ph(i,3)),u_ph(i,0),gA(u_ph(j,3)),u_ph(j,0)),gM(gA(u_ph(i,3)),u_ph(i,1),gA(u_ph(j,3)),u_ph(j,1)),gM(gA(u_ph(i,3)),u_ph(i,2),gA(u_ph(j,3)),u_ph(j,2)), u_nu(s,0),u_nu(s,1),u_nu(s,2)))) for s in range(5))
@table(u_M(), u_N())
def u_hp2(i: Nat, q: Nat) -> Real:
    return sum(u_hp1(i, j) * u_AA(q, j) for j in range(u_M()))
@table(u_N(), u_N())
def u_hp3(p: Nat, q: Nat) -> Real:
    return sum(u_AA(p, i) * u_hp2(i, q) for i in range(u_M()))
def u_uh(p: Nat, q: Nat) -> Real:
    return u_hp3(u_ido(p // 2), u_ido(q // 2)) if p % 2 == q % 2 else real(0)
def u_uG(p: Nat, q: Nat, r: Nat, s: Nat) -> Real:
    return u_RR(u_ido(p // 2), u_ido(q // 2), u_ido(r // 2), u_ido(s // 2)) if p % 2 == q % 2 and r % 2 == s % 2 else real(0)
def u_uA(p: Nat, r: Nat, q: Nat, s: Nat) -> Real:
    return (u_uG(p, q, r, s) - u_uG(r, q, p, s) - u_uG(p, s, r, q) + u_uG(r, s, p, q)) / 2
@table(2 * u_N(), 2 * u_N())
def u_uf(p: Nat, q: Nat) -> Real:
    return u_uh(p, q) + sum(u_uA(p, i, q, i) for i in range(14))
u_uE = Vn(u_t()) - u_EU() + 0.0002 + sum(u_uh(i, i) for i in range(14)) + sum(sum(u_uA(i, j, i, j) for j in range(14)) for i in range(14)) / 2
def u_ud(p: Nat, q: Nat) -> Real:
    return real(1) if p == q else real(0)
def u_uS(a: Nat, b: Nat, c: Nat, d: Nat) -> Real:
    return u_ud(a, c) * u_ud(b, d) - u_ud(a, d) * u_ud(b, c)
def u_uO(a: Nat, b: Nat, c: Nat, d: Nat) -> Real:
    return (u_uf(a, c) if b == d else real(0)) - (u_uf(a, d) if b == c else real(0)) - (u_uf(b, c) if a == d else real(0)) + (u_uf(b, d) if a == c else real(0))
def u_uP(x: Nat, y: Nat, a: Nat, b: Nat, c: Nat, d: Nat) -> Real:
    return (u_uA(x, a, y, c) if b == d else real(0)) - (u_uA(x, a, y, d) if b == c else real(0)) - (u_uA(x, b, y, c) if a == d else real(0)) + (u_uA(x, b, y, d) if a == c else real(0))
def u_uH(a: Nat, b: Nat, i: Nat, j: Nat, c: Nat, d: Nat, k: Nat, l: Nat) -> Real:
    return u_uS(k, l, i, j) * (u_uE * u_uS(a, b, c, d) + u_uO(a, b, c, d) + u_uA(a, b, c, d)) + u_uS(a, b, c, d) * (u_uA(k, l, i, j) - u_uO(k, l, i, j)) - ((u_uP(a, c, k, l, i, j) if b == d else real(0)) - (u_uP(a, d, k, l, i, j) if b == c else real(0)) - (u_uP(b, c, k, l, i, j) if a == d else real(0)) + (u_uP(b, d, k, l, i, j) if a == c else real(0)))
def u_uZ(a: Nat, b: Nat, i: Nat, j: Nat, c: Nat, d: Nat, k: Nat, l: Nat, n: Nat) -> Real:
    return (u_ucf(n) * u_uH(a, b, i, j, c, d, k, l) if a == c or a == d or b == c or b == d or i + j == k + l else real(0)) if k == i or k == j or l == i or l == j else (u_ucf(n) * u_uH(a, b, i, j, c, d, k, l) if (a == c and b == d) or (a == d and b == c) else real(0))
def u_uW(a: Nat, b: Nat, i: Nat, j: Nat) -> Real:
    return u_uA(a, b, i, j) + u_uA(i, j, a, b) + sum(u_uZ(a, b, i, j, u_da(k), u_db(k), u_di(k), u_dj(k), k) for k in range(u_nK()))
@table(u_nK())
def u_uV(n: Nat) -> Real:
    return u_ucf(n) * u_uW(u_da(n), u_db(n), u_di(n), u_dj(n))
assert u_md() == 0 and 7 <= u_N() and u_N() <= 200
assert all(u_ido(x) < u_N() for x in range(u_N()))
assert all(all(abs(u_SS(u_ido(x), u_ido(y)) - u_ud(x, y)) <= 0.00000000000000000000000001 and abs(u_hp3(x, y)) <= 1000000 for y in range(u_N())) for x in range(u_N()))
assert all(all(all(abs(u_E4(u_tr(p, q), i)) <= 20 for i in range(u_bn(u_hh(p, q)))) for q in range(u_N())) for p in range(u_N()))
assert all(14 <= u_da(n) and u_da(n) < 2 * u_N() and 14 <= u_db(n) and u_db(n) < 2 * u_N() and u_di(n) < 14 and u_dj(n) < 14 and u_da(n) % 2 == u_di(n) % 2 and u_db(n) % 2 == u_dj(n) % 2 for n in range(u_nK()))
assert show(u_uE + sum(u_uV(n) for n in range(u_nK()))) <= 0

mB = 0.57890469
mU = u_EU() + 0.000000001
def mS(a: Real, b: Real, A: Real, B: Real) -> Real:
    return 4 * (0 - mU) * (b - a) * (b * a**2 * A - a * b**2 * B) - (b**2 * B - a**2 * A)**2
assert 0 < a_t()
assert a_t() <= 0.4
assert a_t() < b_t()
assert 0.5 < b_t()
assert 0.4 <= u_t()
assert u_t() <= 2.2
assert mU < 0
assert 0 < mS(a_t(), b_t(), a_L(), b_L())
assert 0.000000001 <= b_t()**2 * b_L() - u_EU() * (b_t()**2 - (mB + 0.000000001 - b_t())**2)
```

The certificate's arrays, by value or by size: ra0: 18; rc: 18; a_t = 0.39999999999999997; a_M = 71; a_ph: 71 × 4; a_wc = [0.2337525357605712, 0.16309627745476138, 0.05306974127613005]; a_wa = [0.08788968107599768, 0.012726603762132707, 0.0005956185750594948]; a_q0 = [0.24842007046145662, 4.140335949141269, 0.814266042088851, 3.5790904429003962]; a_qz = [-3.9233, -1.1577, -0.2537, 0.7474]; a_qx = 2.0813; a_qy = 0.8368; a_ka = 0.36; a_eta = 0.006; a_etb = 0.006; a_tau = 0.05657074163850628; a_eps = 0.5338339120281806; a_CC = 1000000000000.0; a_J = 434; a_nn = 48; a_Ka = 23478669908508536; a_Kb = 1230937191825535488; a_w0: 434 × 4; a_wp: 434; a_wn: 48; a_wb: 434; a_gn = [142, 161, 383]; a_gx: 3 × 384; a_Bi: 71 × 71; a_nx = 588; a_ng = 4112; a_px: 588 × 4; a_pg0: 4112 × 4; a_sg0: 4112; a_Cx: 588 × 71; a_Cg: 4112 × 71; a_N = 63; a_md = 1; a_no = 18; a_om: 18; a_oa: 18; a_cc = 0.004019999999999999; a_p1: 2556; a_p2: 2556; a_sm: 2 × 71; a_ob: 71 × 71; a_c1: 858; a_c2: 858; a_nc = 720; a_fx: 2 × 71 × 71; a_ir: 2 × 63; a_bn = [720, 436, 514, 346]; a_bm = 720; a_bp: 4 × 721; a_bq: 4 × 721; a_ix: 63 × 63; a_sc: 63; a_si: 63 × 4; a_sv: 63 × 4; a_mc: 63; a_mi: 63 × 63; a_mo: 63 × 63; a_rk = [[127, 66, 78, 42], [63, 33, 39, 21], [50, 14, 14, 2]]; a_rm = 127; a_Xh: 3 × 63 × 63 × 127; a_Xl: 3 × 63 × 63 × 127; a_xs = 2.384185791015625e-07; a_x0: 127; a_jx: 63 × 63; a_jp: 4 × 1440; a_jq: 4 × 1440; a_jn = [1377, 872, 1028, 692]; a_LL: 3 × 63 × 63; a_sR = 2.5344440476043925e-08; a_sY = 6.968642104520762e-08; a_sP = 1.949572344311071e-08; a_L = -66.94038511762069; b_t = 0.52; b_M = 86; b_ph: 86 × 4; b_wc = [0.1928458426412821, 0.13455442840928034, 0.04378253637903634]; ….

The calls to `show` printed:

```text
[-66.94028511762123654955080 +/- 2.37e-25]
[-70.27486837337631835305197 +/- 3.59e-24]
[-0.0002153741820506776683666253 +/- 5.37e-29]
```

## Proof

Comments that start with `-->` or `/->` are Lean's own output: what is new in the first goal and its hypotheses before the next tactic, apart from very long entries. In them, … is a subterm that hasn't changed since that goal or hypothesis was last shown.

```lean
-- Left out here: 1295 repetitive declarations (Config, unit, unitOf, …, overlap_wave).
section
theorem curve_set_le (f : ℝ → ℝ) {a : ℝ} (h : ∃ ε > 0, ∀ t ∈ Set.Icc (0.4:ℝ) 2.2, f t ≤ sInf (f '' Set.Icc 0.4 2.2) + ε → a ≤ t) : a ≤ 2.2 := by
  obtain ⟨ε, hε, h⟩ := h
  --> ε : ℝ;  hε : ε > 0;  h : ∀ t ∈ Set.Icc 0.4 2.2, f t ≤ sInf (f '' Set.Icc 0.4 2.2) + ε → a ≤ t
  obtain ⟨_, ⟨t, ht, rfl⟩, h2⟩ := Real.lt_sInf_add_pos (s := f '' Set.Icc 0.4 2.2) ⟨f 1, 1, by norm_num, rfl⟩ hε
  --> t : ℝ;  ht : t ∈ Set.Icc 0.4 2.2;  h2 : f t < sInf (f '' Set.Icc 0.4 2.2) + ε
  exact (h t ht h2.le).trans ht.2
theorem claim_of {a : ℝ} (h : ∃ ε > 0, ∀ t ∈ Set.Icc (0.4:ℝ) 2.2, curve t ≤ sInf (curve '' Set.Icc 0.4 2.2) + ε → a ≤ t) : Claim a :=
  le_csSup ⟨2.2, fun _ h => curve_set_le curve h⟩ h
theorem not_claim {a : ℝ} (h : 2.2 < a) : ¬ Claim a := by
  have : quantity ≤ 2.2 := csSup_le ⟨0.4, 1, one_pos, fun t ht _ => ht.1⟩ fun _ h => curve_set_le curve h
  unfold Claim; linarith
end

-- Module Cv
section
open QM Finset Real
noncomputable section
namespace T
lemma rep_dil {t : ℝ} (ht : 0 < t) (l : List (ℝ × Space)) : nuclearRepulsion (dilated t l) = t⁻¹ * nuclearRepulsion l := …  -- left out, as it's much like another proof
lemma pot_dil {t : ℝ} (ht : 0 < t) (l : List (ℝ × Space)) (x : Config 14) :
    (molecule 14 7 (dilated t l)).potential (t • x) = t⁻¹ * (molecule 14 7 l).potential x := by
  simp only [molecule, rep_dil ht, mul_add, coulomb, Finset.mul_sum, mul_sub]
  --> ⊢ ∑ i, (∑ j < i, 1 / ‖(t • x) i - (t • x) j‖ - (List.map (fun n => n.1 / ‖(t • x) i - n.2‖) (dilated t l)).sum) + t⁻¹ * nuclearRepulsion l = ∑ x_1, (∑ i < x_1, t⁻¹ * (1 / ‖x x_1 - x i‖) - t⁻¹ * (List.map (fun n => n.1 / ‖x x_1 - n.2‖) l).sum) + t⁻¹ * nuclearRepulsion l
  congr 1; refine sum_congr rfl fun i _ => ?_
  --> i : Fin 14;  x✝ : i ∈ univ
  --> ⊢ … - … = ∑ i_1 < i, t⁻¹ * (1 / ‖x i - x i_1‖) - t⁻¹ * (List.map (fun n => n.1 / ‖x i - n.2‖) l).sum
  congr 1
  --> ⊢ ∑ j < i, 1 / ‖(t • x) i - (t • x) j‖ = ∑ i_1 < i, t⁻¹ * (1 / ‖x i - x i_1‖)
  · refine sum_congr rfl fun j _ => ?_
    --> j : Fin 14;  x✝ : j ∈ Iio i  ⊢ 1 / ‖(t • x) i - (t • x) j‖ = t⁻¹ * (1 / ‖x i - x j‖)
    simp only [Pi.smul_apply, ← smul_sub, norm_smul, Real.norm_eq_abs, abs_of_pos ht]; /-> ⊢ 1 / (t * ‖x i - x j‖) = t⁻¹ * (1 / ‖x i - x j‖) -/ ring
  --> ⊢ (List.map (fun n => n.1 / ‖(t • x) i - n.2‖) (dilated t l)).sum = t⁻¹ * (List.map (fun n => n.1 / ‖x i - n.2‖) l).sum
  · rw [← List.sum_map_mul_left, dilated, List.map_map]
    --> ⊢ (List.map ((fun n => n.1 / ‖(t • x) i - n.2‖) ∘ fun n => (n.1, t • n.2)) l).sum = (List.map (fun b => t⁻¹ * (b.1 / ‖x i - b.2‖)) l).sum
    congr 2; ext m
    --> m : ℝ × Space
    --> ⊢ ((fun n => n.1 / ‖(t • x) i - n.2‖) ∘ fun n => (n.1, t • n.2)) m = t⁻¹ * (m.1 / ‖x i - m.2‖)
    simp only [Function.comp, Pi.smul_apply, ← smul_sub, norm_smul, Real.norm_eq_abs, abs_of_pos ht]; /-> ⊢ m.1 / (t * ‖x i - m.2‖) = t⁻¹ * (m.1 / ‖x i - m.2‖) -/ ring
lemma cv_key {t : ℝ} (ht : 0 < t) {ψ : Config 14 → ℝ} (h : (molecule 14 7 (dilated t nuclei)).IsState ψ) :
    ∃ K V, t^2 * (molecule 14 7 (dilated t nuclei)).energy ψ = K + V*t ∧ ∀ s, 0 < s → s^2 * curve s ≤ K + V*s := by
  have hT : Test ψ := ⟨h.1, h.2.1⟩
  have hψ : Trial ψ := by fun_prop
  refine ⟨t^2 * ∑ i, (∫ x, gradSqOf i ψ x)/(2*1), t * ∫ x, (molecule 14 7 (dilated t nuclei)).potential x * ψ x^2, ?_, fun s hs => ?_⟩
  --> ⊢ … = t ^ 2 * ∑ i, (∫ (x : Config 14), gradSqOf i ψ x) / (2 * 1) + (t * ∫ (x : Fin 14 → Space), (molecule 14 7 (dilated t nuclei)).potential x * ψ x ^ 2) * t
  · rw [energy_eq (Weight.molecule _ _) hψ]
    --> ⊢ t ^ 2 * (∑ i, (∫ (x : Config 14), gradSqOf i ψ x) / (2 * (molecule 14 7 (dilated t nuclei)).mass i) + …) = t ^ 2 * ∑ i, (∫ (x : Config 14), gradSqOf i ψ x) / (2 * 1) + (t * ∫ (x : Fin 14 → Space), (molecule 14 7 (dilated t nuclei)).potential x * ψ x ^ 2) * t
    simp only [show ∀ i, (molecule 14 7 (dilated t nuclei)).mass i = 1 from fun _ => rfl]; /-> ⊢ t ^ 2 * (∑ x, (∫ (x_1 : Config 14), gradSqOf x ψ x_1) / (2 * 1) + …) = t ^ 2 * ∑ x, (∫ (x_1 : Config 14), gradSqOf x ψ x_1) / (2 * 1) + … -/ ring
  --> s : ℝ;  hs : 0 < s
  --> ⊢ s ^ 2 * curve s ≤ t ^ 2 * ∑ i, (∫ (x : Config 14), gradSqOf i ψ x) / (2 * 1) + (t * ∫ (x : Fin 14 → Space), (molecule 14 7 (dilated t nuclei)).potential x * ψ x ^ 2) * s
  obtain ⟨c, hc, rfl⟩ : ∃ c, 0 < c ∧ t = c*s := ⟨t/s, by positivity, by field_simp⟩
  --> ⊢ s ^ 2 * curve s ≤ (c * s) ^ 2 * … + (c * s * ∫ (x : Fin 14 → Space), (molecule 14 7 (dilated (c * s) nuclei)).potential x * ψ x ^ 2) * s
  have hT' : Test fun x => ψ (c • x) := ⟨h.1.comp (contDiff_const_smul c), h.2.1.comp_smul hc.ne'⟩
  have hφ : Trial fun x => ψ (c • x) := hT'.trial
  obtain ⟨J, hJ, e⟩ : ∃ J : ℝ, 0 < J ∧ ∀ f : Config 14 → ℝ, ∫ x, f (c • x) = J * ∫ x, f x :=
    ⟨_, by positivity, fun f => Measure.integral_comp_smul volume f c⟩
  have e1 : ∫ x, ψ (c • x)^2 = J := by rw [e fun x => ψ x^2, h.2.2.2, mul_one]
  have e2 (i) : ∫ x, gradSqOf i (fun x => ψ (c • x)) x = J * c^2 * ∫ x, gradSqOf i ψ x := by
    rw [mul_assoc, ← integral_const_mul, ← e]
    --> ⊢ ∫ (x : Config 14), gradSqOf i (fun x => ψ (c • x)) x = ∫ (x : Config 14), c ^ 2 * gradSqOf i ψ (c • x)
    have ps (v x) : pd v (fun y => ψ (c • y)) x = c * pd v ψ (c • x) := by simp [pd, fderiv_comp_smul]
    simp only [gradSqOf, ps, mul_pow, Finset.mul_sum]
  have e3 : ∫ x, (molecule 14 7 (dilated s nuclei)).potential x * ψ (c • x)^2 = J * c * ∫ x, (molecule 14 7 (dilated (c*s) nuclei)).potential x * ψ x^2 := by
    rw [mul_assoc, ← integral_const_mul, ← e]
    --> ⊢ … = ∫ (x : Config 14), c * (… (c • x) * ψ (c • x) ^ 2)
    congr 1; ext x
    --> x : Fin 14 → Space
    --> ⊢ (molecule 14 7 (dilated s nuclei)).potential x * ψ (c • x) ^ 2 = c * ((molecule 14 7 (dilated (c * s) nuclei)).potential (c • x) * ψ (c • x) ^ 2)
    obtain ⟨y, rfl⟩ : ∃ y, x = s • y := ⟨s⁻¹ • x, by rw [smul_inv_smul₀ hs.ne']⟩
    --> ⊢ … (s • y) * ψ (c • s • y) ^ 2 = c * (… (c • s • y) * ψ (c • s • y) ^ 2)
    rw [smul_smul, pot_dil hs, pot_dil ht]; /-> ⊢ s⁻¹ * (molecule 14 7 nuclei).potential y * ψ ((c * s) • y) ^ 2 = c * ((c * s)⁻¹ * (molecule 14 7 nuclei).potential y * ψ ((c * s) • y) ^ 2) -/ field_simp
  rw [← le_div_iff₀' (by positivity)]
  --> ⊢ curve s ≤ (… + …) / s ^ 2
  refine (regular_molecule 14 7 _).groundEnergy_le ((smoothable_pauli 7).admits hφ fun i j a b x => h.2.2.1 i j a b (c • x)) (by rwa [e1]) ?_
  --> ⊢ ((molecule 14 7 (dilated s nuclei)).energy fun x => ψ (c • x)) ≤ … * ∫ (x : Config 14), ψ (c • x) ^ 2
  rw [energy_eq (Weight.molecule _ _) hφ, e1, e3]
  --> ⊢ ∑ i, (∫ (x : Config 14), gradSqOf i (fun x => ψ (c • x)) x) / (2 * (molecule 14 7 (dilated s nuclei)).mass i) + J * c * … ≤ ((c * s) ^ 2 * ∑ i, (∫ (x : Config 14), gradSqOf i ψ x) / (2 * 1) + (c * s * ∫ (x : Fin 14 → Space), (molecule 14 7 (dilated (c * s) nuclei)).potential x * ψ x ^ 2) * s) / s ^ 2 * J
  simp only [show ∀ i, (molecule 14 7 (dilated s nuclei)).mass i = 1 from fun _ => rfl, e2, ← Finset.sum_div, ← Finset.mul_sum]
  --> ⊢ (J * c ^ 2 * ∑ i, ∫ (x : Config 14), gradSqOf i ψ x) / (2 * 1) + … ≤ ((c * s) ^ 2 * ((∑ i, ∫ (x : Config 14), gradSqOf i ψ x) / (2 * 1)) + …) / s ^ 2 * J
  apply le_of_eq; /-> ⊢ (J * c ^ 2 * ∑ i, ∫ (x : Config 14), gradSqOf i ψ x) / (2 * 1) + J * c * ∫ (x : Fin 14 → Space), (molecule 14 7 (dilated (c * s) nuclei)).potential x * ψ x ^ 2 = ((c * s) ^ 2 * ((∑ i, ∫ (x : Config 14), gradSqOf i ψ x) / (2 * 1)) + (c * s * ∫ (x : Fin 14 → Space), (molecule 14 7 (dilated (c * s) nuclei)).potential x * ψ x ^ 2) * s) / s ^ 2 * J -/ field_simp
lemma chord {a b t : ℝ} (ha : 0 < a) (hab : a < b) (h1 : a ≤ t) (h2 : t ≤ b) {A B : ℝ} (hA : A ≤ curve a) (hB : B ≤ curve b) :
    (b-t)*(a^2*A) + (t-a)*(b^2*B) ≤ (b-a)*t^2*curve t := by
  have ht : 0 < t := by linarith
  have := sub_pos.2 hab
  --> this : 0 < b - a
  rw [← div_le_iff₀' (by positivity)]
  --> ⊢ ((b - t) * (a ^ 2 * A) + (t - a) * (b ^ 2 * B)) / ((b - a) * t ^ 2) ≤ curve t
  refine (regular_molecule 14 7 _).le_groundEnergy_iff_states.2 fun ψ h => ?_
  --> ψ : (Fin 14 → Space) → ℝ;  h : (molecule 14 7 (dilated t nuclei)).IsState ψ
  --> ⊢ … ≤ (molecule 14 7 (dilated t nuclei)).energy ψ
  obtain ⟨K, V, e, k⟩ := cv_key ht h
  --> K V : ℝ;  e : t ^ 2 * (molecule 14 7 (dilated t nuclei)).energy ψ = K + V * t
  --> k : ∀ (s : ℝ), 0 < s → s ^ 2 * curve s ≤ K + V * s
  rw [div_le_iff₀' (by positivity), mul_assoc, e]
  --> ⊢ (b - t) * (a ^ 2 * A) + (t - a) * (b ^ 2 * B) ≤ (b - a) * (K + V * t)
  have k1 := mul_le_mul_of_nonneg_left ((mul_le_mul_of_nonneg_left hA (sq_nonneg a)).trans (k a ha)) (sub_nonneg.2 h2)
  --> k1 : (b - t) * (a ^ 2 * A) ≤ (b - t) * (K + V * a)
  have k2 := mul_le_mul_of_nonneg_left ((mul_le_mul_of_nonneg_left hB (sq_nonneg b)).trans (k b (by linarith))) (sub_nonneg.2 h1)
  --> k2 : (t - a) * (b ^ 2 * B) ≤ (t - a) * (K + V * b)
  linarith
lemma seg {a b A B U : ℝ} (ha : 0 < a) (hab : a < b) (hA : A ≤ curve a) (hB : B ≤ curve b) (hU : U < 0)
    (h : (b^2*B-a^2*A)^2 < 4*(0-U)*(b-a)*(b*a^2*A-a*b^2*B)) {t : ℝ} (h1 : a ≤ t) (h2 : t ≤ b) : U < curve t := by
  have c := chord ha hab h1 h2 hA hB
  --> c : (b - t) * (a ^ 2 * A) + (t - a) * (b ^ 2 * B) ≤ (b - a) * t ^ 2 * curve t
  have := sub_pos.2 hab
  --> this : 0 < b - a
  by_contra! n
  --> n : curve t ≤ U  ⊢ False
  have c2 := c.trans (mul_le_mul_of_nonneg_left n (by positivity))
  --> c2 : (b - t) * (a ^ 2 * A) + (t - a) * (b ^ 2 * B) ≤ (b - a) * t ^ 2 * U
  have c3 := mul_le_mul_of_nonneg_left c2 (mul_pos (neg_pos.2 hU) this).le
  --> c3 : -U * (b - a) * ((b - t) * (a ^ 2 * A) + (t - a) * (b ^ 2 * B)) ≤ -U * (b - a) * ((b - a) * t ^ 2 * U)
  linarith [sq_nonneg (b^2*B-a^2*A-2*U*(b-a)*t)]
lemma cv_bdd : BddBelow (curve '' Set.Icc 0.4 2.2) := …  -- left out, as it's proved elsewhere
lemma cv_fin {c C u U a : ℝ} (hu1 : 0.4 ≤ u) (hu2 : u ≤ 2.2) (hU : curve u ≤ U) (U0 : U < 0) (hC : C ≤ curve c) (hc : 0.5 < c) (ha : a < 0.9)
    (low : ∀ t, 0.4 ≤ t → t ≤ c → U + 1/1000000000 < curve t)
    (h : 1/1000000000 ≤ c^2*C - U*(c^2-(a+1/1000000000-c)^2)) : Claim a := by
  refine claim_of ⟨1e-20, by norm_num, fun t ht e => ?_⟩
  --> t : ℝ;  ht : t ∈ Set.Icc 0.4 2.2;  e : curve t ≤ sInf (curve '' Set.Icc 0.4 2.2) + 1e-20  ⊢ a ≤ t
  have hm (s) (a : 0.4 ≤ s) (b : s ≤ 2.2) := csInf_le cv_bdd ⟨s, ⟨a, b⟩, rfl⟩
  --> hm : ∀ (s : ℝ), 0.4 ≤ s → s ≤ 2.2 → sInf (curve '' Set.Icc 0.4 2.2) ≤ curve s
  generalize sInf (curve '' Set.Icc 0.4 2.2) = m at *
  --> m : ℝ;  e : curve t ≤ m + 1e-20;  hm : ∀ (s : ℝ), 0.4 ≤ s → s ≤ 2.2 → m ≤ curve s
  have mU := (hm u hu1 hu2).trans hU
  --> mU : m ≤ U
  by_contra! n
  --> n : t < a  ⊢ False
  rcases le_total t c with k | k
  --> k : t ≤ c
  · have := low t ht.1 k; /-> this : U + 1 / 1000000000 < curve t -/ linarith
  --> k : c ≤ t
  generalize hb : a + 1/1000000000 = b at h
  --> b : ℝ;  hb : a + 1 / 1000000000 = b;  h : 1 / 1000000000 ≤ c ^ 2 * C - U * (c ^ 2 - (b - c) ^ 2)
  have ch := chord (t := t) (b := b) (by linarith) (by linarith) k (by linarith) hC (hm b (by linarith) (by linarith))
  --> ch : (b - t) * (c ^ 2 * C) + (t - c) * (b ^ 2 * m) ≤ (b - c) * t ^ 2 * curve t
  have bc : 0 < b - c := by linarith
  have c2 := ch.trans (mul_le_mul_of_nonneg_left e (by positivity))
  --> c2 : (b - t) * (c ^ 2 * C) + (t - c) * (b ^ 2 * m) ≤ (b - c) * t ^ 2 * (m + 1e-20)
  have p1 : 0 ≤ c^2-(b-c)^2 := by nlinarith
  have g : 1/1000000000 ≤ c^2*C - m*(c^2-(t-c)*(b-c)) := by
    linarith [mul_nonneg p1 (sub_nonneg.2 mU), mul_nonneg (mul_nonneg bc.le (show 0 ≤ b-t by linarith)) (show 0 ≤ -m by linarith)]
  have g2 := mul_le_mul (show 1/1000000000 ≤ b-t by linarith) g (by norm_num) (by linarith)
  --> g2 : 1 / 1000000000 * (1 / 1000000000) ≤ (b - t) * (c ^ 2 * C - m * (c ^ 2 - (t - c) * (b - c)))
  have t1 : (b-c)*t^2 ≤ 1 := mul_le_one₀ (by linarith) (sq_nonneg t) (pow_le_one₀ (by linarith) (by linarith))
  linarith
end T
end
end

-- Module Gs
section
open QM Finset Real
noncomputable section

structure Pt where
  (x y z : ℝ)
def Pt.c (A : Pt) : Space := !₂[A.x, A.y, A.z]
def Pt.d (A B : Pt) : ℝ := Numerics.gD A.x A.y A.z B.x B.y B.z
structure Pm where
  a : ℝ
  p : Pt
  pos : 0 < a
def gau (a : ℝ) (C : Pt) (x : Space) : ℝ := Real.exp (-a * ‖x - C.c‖ ^ 2)
def Pm.f (A : Pm) (x : Space) : ℝ := gau A.a A.p x
def Pm.mul (A B : Pm) : Pm := ⟨A.a + B.a, ⟨Numerics.gM A.a A.p.x B.a B.p.x, Numerics.gM A.a A.p.y B.a B.p.y,
  Numerics.gM A.a A.p.z B.a B.p.z⟩, add_pos A.pos B.pos⟩
def Pm.k (A B : Pm) : ℝ := Numerics.gK A.a B.a (A.p.d B.p)
def Pm.S (A B : Pm) : ℝ := Numerics.gS A.a B.a (A.p.d B.p)
def Pm.C (A B : Pm) : ℝ := Numerics.gC A.a B.a (A.p.d B.p)

lemma nsq3 (x : Space) : ‖x‖ ^ 2 = x 0 ^ 2 + x 1 ^ 2 + x 2 ^ 2 := by
  simp [EuclideanSpace.norm_sq_eq, Fin.sum_univ_three]
lemma Pt.nsq (C : Pt) (x : Space) : ‖x - C.c‖ ^ 2 = (x 0 - C.x) ^ 2 + (x 1 - C.y) ^ 2 + (x 2 - C.z) ^ 2 := by
  rw [nsq3]; /-> ⊢ (x - C.c).ofLp 0 ^ 2 + (x - C.c).ofLp 1 ^ 2 + (x - C.c).ofLp 2 ^ 2 = … -/ simp [Pt.c]
lemma Pm.f_gto (A : Pm) : A.f = gto A.a A.p.c ![0,0,0] := by
  ext x; /-> x : Space  ⊢ A.f x = gto A.a A.p.c ![0, 0, 0] x -/ simp [Pm.f, gau, gto, Fin.prod_univ_three]
@[simp] lemma gD0 (p x) : Numerics.qm_gauss_derivative 0 p x = 1 := by rw [Numerics.qm_gauss_derivative]; simp
lemma hG0 (p : ℝ) (X : Space) : hermiteGauss p ![0,0,0] X = Real.exp (-p * ‖X‖ ^ 2) := by
  simp [hermiteGauss, Fin.prod_univ_three]
lemma Pm.f_hG (A : Pm) (x) : A.f x = hermiteGauss A.a ![0,0,0] (A.p.c - x) := by
  rw [hG0, norm_sub_rev]; /-> ⊢ A.f x = rexp (-A.a * ‖x - A.p.c‖ ^ 2) -/ rfl
lemma Pt.dd (A B : Pt) : ‖A.c - B.c‖ ^ 2 = A.d B := by
  rw [Pt.nsq]; /-> ⊢ (A.c.ofLp 0 - B.x) ^ 2 + (A.c.ofLp 1 - B.y) ^ 2 + (A.c.ofLp 2 - B.z) ^ 2 = A.d B -/ simp [Pt.c, Pt.d, Numerics.gD]
lemma Pt.d_comm (A B : Pt) : A.d B = B.d A := by rw [← Pt.dd, ← Pt.dd, norm_sub_rev]
@[fun_prop] lemma Pm.trial (A : Pm) : Trial A.f := by
  have := A.pos; rw [A.f_gto]; /-> this : 0 < A.a  ⊢ Trial (gto A.a A.p.c ![0, 0, 0]) -/ fun_prop (disch := assumption)
@[fun_prop] lemma Pm.rapid (A : Pm) : Rapid A.f := A.trial.rapid
@[fun_prop] lemma Pm.smooth (A : Pm) : ContDiff ℝ (⊤ : ℕ∞) A.f := by
  rw [A.f_gto]; /-> ⊢ ContDiff ℝ (↑⊤) (gto A.a A.p.c ![0, 0, 0]) -/ fun_prop
lemma Pm.f_pos (A : Pm) (x) : 0 < A.f x := Real.exp_pos _

lemma Pm.f_mul (A B : Pm) (x) : A.f x * B.f x = A.k B * (A.mul B).f x := by
  have := (add_pos A.pos B.pos).ne'
  --> this : A.a + B.a ≠ 0
  simp only [Pm.f, gau, Pm.k, Numerics.gK, ← Real.exp_add, Pt.nsq, Pm.mul, Pt.d, Numerics.gD, Numerics.gM]
  congr 1; field_simp; ring

lemma Pm.int_gau (A : Pm) {q : ℝ} (hq : 0 ≤ q) (C : Pt) :
    ∫ x, gau q C x * A.f x = Numerics.gS A.a q (A.p.d C) := by
  simp only [A.f_hG, gau]
  --> ⊢ ∫ (x : Space), rexp (-q * ‖x - C.c‖ ^ 2) * hermiteGauss A.a ![0, 0, 0] (A.p.c - x) = Numerics.gS A.a q (A.p.d C)
  rw [hermiteGauss_gaussian A.pos hq, hG0, Pt.dd]; /-> ⊢ √(π / (A.a + q)) ^ 3 * rexp (-(A.a * q / (A.a + q)) * A.p.d C) = Numerics.gS A.a q (A.p.d C) -/ rfl
lemma Pm.int_S (A B : Pm) : ∫ x, A.f x * B.f x = A.S B := by
  simp only [mul_comm (A.f _)]; /-> ⊢ ∫ (x : Space), B.f x * A.f x = A.S B -/ exact A.int_gau B.pos.le B.p
lemma Pm.int_I (A : Pm) : ∫ x, A.f x = Numerics.gI A.a := by
  simpa [gau, Numerics.gS, Numerics.gK] using A.int_gau le_rfl A.p
lemma hC0 (n : ℕ) (p : ℝ) (A B : Pt) :
    hermiteCoulomb n p ![0,0,0] (A.c - B.c) = (-2 * p) ^ n * Numerics.boys n (p * A.d B) := by
  rw [hermiteCoulomb_zero, ← nsq3, Pt.dd]
lemma Pm.int_V (A : Pm) (C : Pt) : ∫ x, 1 / ‖x - C.c‖ * A.f x = Numerics.gV A.a (A.p.d C) := by
  simp only [A.f_hG]
  --> ⊢ ∫ (x : Space), 1 / ‖x - C.c‖ * hermiteGauss A.a ![0, 0, 0] (A.p.c - x) = Numerics.gV A.a (A.p.d C)
  rw [hermiteGauss_coulomb A.pos, hC0]; /-> ⊢ 2 * π / A.a * ((-2 * A.a) ^ 0 * Numerics.boys 0 (A.a * A.p.d C)) = Numerics.gV A.a (A.p.d C) -/ simp [Numerics.gV]
def Coul (f g : Space → ℝ) : ℝ := ∫ x, ∫ y, f x * g y / ‖x - y‖
lemma v000 : (![0,0,0] + ![0,0,0] : Fin 3 → ℕ) = ![0,0,0] := by simp
lemma Pm.int_C (A B : Pm) : Coul A.f B.f = A.C B := by
  simp only [Coul, Pm.f_hG]
  --> ⊢ ∫ (x : Space) (y : Space), hermiteGauss A.a ![0, 0, 0] (A.p.c - x) * hermiteGauss B.a ![0, 0, 0] (B.p.c - y) / ‖x - y‖ = A.C B
  rw [hermiteGauss_repulsion A.pos B.pos, v000, hC0]; /-> ⊢ 2 * π ^ 2 * √(π / (A.a + B.a)) / (A.a * B.a) * ((-1) ^ (![0, 0, 0] 0 + ![0, 0, 0] 1 + ![0, 0, 0] 2) * ((-2 * (A.a * B.a / (A.a + B.a))) ^ 0 * Numerics.boys 0 (A.a * B.a / (A.a + B.a) * A.p.d B.p))) = A.C B -/ simp [Pm.C, Numerics.gC]

lemma Pm.int_R (A : Pm) (C : Pt) : ∫ x, ‖x - C.c‖ * A.f x = Numerics.gR A.a (A.p.d C) := by
  have hp := A.pos
  --> hp : 0 < A.a
  let l : Fin 7 → Fin 3 → ℕ := ![![0,0,0],![1,0,0],![0,1,0],![0,0,1],![2,0,0],![0,2,0],![0,0,2]]
  let c : Fin 7 → ℝ := ![3 / (2 * A.a) + A.p.d C, (A.p.x - C.x) / A.a, (A.p.y - C.y) / A.a, (A.p.z - C.z) / A.a,
    1 / (4 * A.a ^ 2), 1 / (4 * A.a ^ 2), 1 / (4 * A.a ^ 2)]
  have D1 : ∀ p x, Numerics.qm_gauss_derivative 1 p x = -2 * p * x := by
    intro p x; rw [Numerics.qm_gauss_derivative]; /-> p x : ℝ  ⊢ (if 1 = 0 then 1 else -2 * p * if 1 = 1 then x else x * Numerics.qm_gauss_derivative (1 - 1) p x + ↑(1 - 1) * Numerics.qm_gauss_derivative (1 - 2) p x) = -2 * p * x -/ simp
  have D2 : ∀ p x, Numerics.qm_gauss_derivative 2 p x = -2 * p * (x * (-2 * p * x) + 1) := by
    intro p x; rw [Numerics.qm_gauss_derivative]; /-> p x : ℝ  ⊢ (if 2 = 0 then 1 else -2 * p * if 2 = 1 then x else x * Numerics.qm_gauss_derivative (2 - 1) p x + ↑(2 - 1) * Numerics.qm_gauss_derivative (2 - 2) p x) = -2 * p * (x * (-2 * p * x) + 1) -/ simp [D1]
  have : ∀ x, ‖x - C.c‖ * A.f x = ∑ i, c i * (1 / ‖x - C.c‖ * hermiteGauss A.a (l i) (A.p.c - x)) := by
    intro x
    --> x : Space
    have e : ‖x - C.c‖ = 1 / ‖x - C.c‖ * ‖x - C.c‖ ^ 2 := by
      by_cases h : ‖x - C.c‖ = 0
      --> h : ‖x - C.c‖ = 0
      · simp [h]
      --> h : ¬‖x - C.c‖ = 0
      · field_simp
    conv_lhs => rw [e, Pt.nsq]
    --> ⊢ 1 / ‖x - C.c‖ * ((x.ofLp 0 - C.x) ^ 2 + (x.ofLp 1 - C.y) ^ 2 + (x.ofLp 2 - C.z) ^ 2) * A.f x = …
    generalize 1 / ‖x - C.c‖ = w
    --> w : ℝ  ⊢ w * … * A.f x = ∑ i, c i * (w * hermiteGauss A.a (l i) (A.p.c - x))
    simp only [hermiteGauss, Pm.f, gau, norm_sub_rev A.p.c]
    --> ⊢ … * rexp (-A.a * ‖x - A.p.c‖ ^ 2) = ∑ x_1, c x_1 * (w * ((∏ x_2, Numerics.qm_gauss_derivative (l x_1 x_2) A.a ((A.p.c - x).ofLp x_2)) * rexp (-A.a * ‖x - A.p.c‖ ^ 2)))
    generalize Real.exp _ = E
    --> E : ℝ  ⊢ … * E = ∑ x_1, c x_1 * (w * (… * E))
    simp [Fin.sum_univ_succ, Fin.prod_univ_three, l, c, D1, D2, Pt.c, Pt.d, Numerics.gD]
    field_simp; /-> ⊢ … * 2 * A.a * 4 = w * E * ((3 + 2 * A.a * ((A.p.x - C.x) ^ 2 + (A.p.y - C.y) ^ 2 + (A.p.z - C.z) ^ 2)) * 4 + 2 ^ 2 * (-(A.a * (A.p.x - C.x) * (A.p.x - x.ofLp 0) * 4) + (-(A.a * (A.p.y - C.y) * (A.p.y - x.ofLp 1) * 4) + (-(A.a * (A.p.z - C.z) * (A.p.z - x.ofLp 2) * 4) + (-(-(2 * A.a * (A.p.x - x.ofLp 0) ^ 2) + 1) + (-(-(2 * A.a * (A.p.y - x.ofLp 1) ^ 2) + 1) + -(-(2 * A.a * (A.p.z - x.ofLp 2) ^ 2) + 1))))))) -/ ring
  simp only [this]
  --> ⊢ ∫ (x : Space), ∑ i, c i * (1 / ‖x - C.c‖ * hermiteGauss A.a (l i) (A.p.c - x)) = Numerics.gR A.a (A.p.d C)
  rw [integral_finsetSum _ (fun i _ => by fun_prop (disch := assumption))]
  --> ⊢ ∑ i, ∫ (a : Space), c i * (1 / ‖a - C.c‖ * hermiteGauss A.a (l i) (A.p.c - a)) = Numerics.gR A.a (A.p.d C)
  simp only [integral_const_mul, hermiteGauss_coulomb hp]
  --> ⊢ ∑ x, c x * (2 * π / A.a * hermiteCoulomb 0 A.a (l x) (A.p.c - C.c)) = Numerics.gR A.a (A.p.d C)
  have b1 := boys_succ 0 (A.a * A.p.d C)
  --> b1 : (2 * ↑0 + 1) * Numerics.boys 0 (A.a * A.p.d C) = 2 * (A.a * A.p.d C) * Numerics.boys (0 + 1) (A.a * A.p.d C) + rexp (-(A.a * A.p.d C))
  have b2 := boys_succ 1 (A.a * A.p.d C)
  --> b2 : (2 * ↑1 + 1) * Numerics.boys 1 (A.a * A.p.d C) = 2 * (A.a * A.p.d C) * Numerics.boys (1 + 1) (A.a * A.p.d C) + rexp (-(A.a * A.p.d C))
  simp [Fin.sum_univ_succ, l, c, hermiteCoulomb_succ_x, hermiteCoulomb_succ_y, hermiteCoulomb_succ_z, hC0, Numerics.gR]
  norm_num at b1 b2
  --> b1 : Numerics.boys 0 (A.a * A.p.d C) = 2 * (A.a * A.p.d C) * Numerics.boys 1 (A.a * A.p.d C) + rexp (-(A.a * A.p.d C))
  --> b2 : 3 * Numerics.boys 1 (A.a * A.p.d C) = 2 * (A.a * A.p.d C) * Numerics.boys 2 (A.a * A.p.d C) + rexp (-(A.a * A.p.d C))
  --> ⊢ (long)
  generalize Numerics.boys 0 _ = F0 at *
  --> F0 : ℝ;  b1 : F0 = 2 * (A.a * A.p.d C) * Numerics.boys 1 (A.a * A.p.d C) + rexp (-(A.a * A.p.d C))
  --> ⊢ (long)
  generalize Numerics.boys 1 _ = F1 at *
  --> F1 : ℝ;  b2 : 3 * F1 = 2 * (A.a * A.p.d C) * Numerics.boys 2 (A.a * A.p.d C) + rexp (-(A.a * A.p.d C))
  --> b1 : F0 = 2 * (A.a * A.p.d C) * F1 + rexp (-(A.a * A.p.d C))  ⊢ (long)
  generalize Numerics.boys 2 _ = F2 at *
  --> F2 : ℝ;  b2 : 3 * F1 = 2 * (A.a * A.p.d C) * F2 + rexp (-(A.a * A.p.d C))  ⊢ (long)
  generalize Real.exp _ = E at *
  --> E : ℝ;  b1 : F0 = 2 * (A.a * A.p.d C) * F1 + E;  b2 : 3 * F1 = 2 * (A.a * A.p.d C) * F2 + E  ⊢ (long)
  have b3 : F1 = (2 * (A.a * A.p.d C) * F2 + E) / 3 := by linarith
  rw [b1, b3]
  simp [Pt.c, Pt.d, Numerics.gD]
  field_simp; ring

lemma Pm.int_T (A B : Pm) : form₁ (fun _ => 0) A.f B.f = Numerics.gTf A.a B.a (A.p.d B.p) * A.S B := by
  have hp := add_pos A.pos B.pos
  --> hp : 0 < A.a + B.a
  have := A.pos; have := B.pos
  --> this✝ : 0 < A.a;  this : 0 < B.a
  rw [← Pm.int_S]
  --> ⊢ form₁ (fun x => 0) A.f B.f = Numerics.gTf A.a B.a (A.p.d B.p) * ∫ (x : Space), A.f x * B.f x
  simp only [form₁, zero_mul, add_zero, Pm.f_gto]
  --> ⊢ ∫ (x : Space), ∑ x_1, pd (unit x_1) (gto A.a A.p.c ![0, 0, 0]) x * pd (unit x_1) (gto B.a B.p.c ![0, 0, 0]) x / 2 = Numerics.gTf A.a B.a (A.p.d B.p) * ∫ (x : Space), gto A.a A.p.c ![0, 0, 0] x * gto B.a B.p.c ![0, 0, 0] x
  rw [integral_finsetSum _ (fun i _ => by fun_prop (disch := assumption))]
  --> ⊢ ∑ i, ∫ (a : Space), pd (unit i) (gto A.a A.p.c ![0, 0, 0]) a * pd (unit i) (gto B.a B.p.c ![0, 0, 0]) a / 2 = …
  simp only [integral_div, gto_slopes hp, gto_overlap hp]
  --> ⊢ ∑ x, (∏ x_1, if x_1 = x then Numerics.qm_slopes A.a (A.p.c.ofLp x_1) (![0, 0, 0] x_1) B.a (B.p.c.ofLp x_1) (![0, 0, 0] x_1) else Numerics.qm_overlap A.a (A.p.c.ofLp x_1) (![0, 0, 0] x_1) B.a (B.p.c.ofLp x_1) (![0, 0, 0] x_1)) / 2 = Numerics.gTf A.a B.a (A.p.d B.p) * ∏ x, Numerics.qm_overlap A.a (A.p.c.ofLp x) (![0, 0, 0] x) B.a (B.p.c.ofLp x) (![0, 0, 0] x)
  have : ∀ x y, Numerics.qm_slopes A.a x 0 B.a y 0 = 2 * (A.a * B.a / (A.a + B.a)) *
      (1 - 2 * (A.a * B.a / (A.a + B.a)) * (x - y) ^ 2) * Numerics.qm_overlap A.a x 0 B.a y 0 := by
    intro x y
    --> x y : ℝ
    simp only [Numerics.qm_slopes, Numerics.qm_overlap]
    --> ⊢ ↑0 * (↑0 * (Numerics.qm_product A.a x (0 - 1) B.a y (0 - 1) 0 * √(π / (A.a + B.a))) - 2 * B.a * (Numerics.qm_product A.a x (0 - 1) B.a y (0 + 1) 0 * √(π / (A.a + B.a)))) - 2 * A.a * (↑0 * (Numerics.qm_product A.a x (0 + 1) B.a y (0 - 1) 0 * √(π / (A.a + B.a))) - 2 * B.a * (Numerics.qm_product A.a x (0 + 1) B.a y (0 + 1) 0 * √(π / (A.a + B.a)))) = … * (Numerics.qm_product A.a x 0 B.a y 0 0 * √(π / (A.a + B.a)))
    simp [Numerics.qm_product, Numerics.qm_expansion]
    --> ⊢ 2 * A.a * (2 * B.a * (rexp (-(A.a * B.a / (A.a + B.a) * (x - y) ^ 2)) * (B.a * (y - x) / (A.a + B.a) * (A.a * (x - y) / (A.a + B.a)) + (A.a + B.a)⁻¹ * 2⁻¹) * √(π / (A.a + B.a)))) = … * (rexp (-(A.a * B.a / (A.a + B.a) * (x - y) ^ 2)) * √(π / (A.a + B.a)))
    field_simp; /-> ⊢ 2 * A.a * B.a * (x - y) * (y - x) + (A.a + B.a) = A.a + B.a - 2 * A.a * B.a * (x - y) ^ 2 -/ ring
  simp [Fin.sum_univ_three, Fin.prod_univ_three, this, Numerics.gTf, Pt.c, Pt.d, Numerics.gD]
  ring

/-- Two Gaussian densities with a Gaussian kernel. -/
lemma Pm.int_G (A B : Pm) {q : ℝ} (hq : 0 ≤ q) :
    ∫ x, ∫ y, A.f x * B.f y * Real.exp (-q * ‖x - y‖ ^ 2) =
      Numerics.gI (A.a + B.a) * Numerics.gS (A.a * B.a / (A.a + B.a)) q (A.p.d B.p) := by
  have := A.pos; have := B.pos
  --> this✝ : 0 < A.a;  this : 0 < B.a
  simp only [Pm.f_hG]
  --> ⊢ ∫ (x : Space) (y : Space), hermiteGauss A.a ![0, 0, 0] (A.p.c - x) * hermiteGauss B.a ![0, 0, 0] (B.p.c - y) * rexp (-q * ‖x - y‖ ^ 2) = …
  rw [hermiteGauss_interaction (K := fun x => Real.exp (-q * ‖x‖ ^ 2)) A.pos B.pos (by fun_prop (disch := positivity)),
    v000, hermiteGauss_gaussian (by positivity) hq, hG0, Pt.dd]
  --> ⊢ (-1) ^ (![0, 0, 0] 0 + ![0, 0, 0] 1 + ![0, 0, 0] 2) * √(π / (A.a + B.a)) ^ 3 * (√(π / (A.a * B.a / (A.a + B.a) + q)) ^ 3 * rexp (-(A.a * B.a / (A.a + B.a) * q / (A.a * B.a / (A.a + B.a) + q)) * A.p.d B.p)) = …
  simp [Numerics.gI, Numerics.gS, Numerics.gK]
end
end

-- Module Cl
section
open QM Finset Real
noncomputable section

lemma pd_expand (u : Space → ℝ) (v x : Space) : pd v u x = ∑ k, v k * pd (unit k) u x := by
  have : v = ∑ k, v k • (unit k : Space) := by
    ext j; fin_cases j <;> simp [unit, Fin.sum_univ_three]
  conv_lhs => rw [this]
  simp [pd]
lemma pd_scale (u : Space → ℝ) (r : ℝ) (v x : Space) : pd v (fun x => u (r • x)) x = r * pd v u (r • x) := by
  simp [pd, fderiv_comp_smul]
lemma ray_deriv {u : Space → ℝ} (hu : Test u) (ω : Space) (r : ℝ) : HasDerivAt (fun r : ℝ => u (r • ω)) (pd ω u (r • ω)) r := by
  have := ((hu.smooth.differentiable (by simp)) (r • ω)).hasFDerivAt.comp_hasDerivAt r ((hasDerivAt_id r).smul_const ω)
  rw [one_smul] at this; exact this

lemma poisson0 {u : Space → ℝ} (hu : Test u) : ∫ y, 1 / ‖y‖ * lap u y = -(4 * π) * u 0 := …  -- left out, as it's proved elsewhere

lemma poisson {u : Space → ℝ} (hu : Test u) (x : Space) : ∫ y, lap u y / ‖x - y‖ = -(4 * π) * u x := …  -- left out, as it's proved elsewhere

abbrev Kin (f g : Space → ℝ) : ℝ := form₁ (fun _ => 0) f g
lemma Kin_self {u : Space → ℝ} (hu : Trial u) : Kin u u = (∫ x, gradSq u x) / 2 := by
  rw [Kin, form₁_self (by fun_prop) hu]; simp

lemma coul_kin {u g : Space → ℝ} (hu : Trial u) (hg : Rapid g) :
    0 ≤ Kin u u + 2 * (∫ x, g x * u x) + Coul g g / (2 * π) := by
  obtain ⟨F, hF⟩ := hu.exists_approximates
  --> F : ℕ → Space → ℝ;  hF : Approximates F u
  refine ge_of_tendsto' (((hF.tendsto_form₁ hF (v := fun _ => 0) (by fun_prop)).add
    ((hF.value.integral_mul (V := g) (by fun_prop)).const_mul 2)).add_const _) fun n => ?_
  --> n : ℕ  ⊢ 0 ≤ (form₁ (fun x => 0) (F n) (F n) + 2 * ∫ (x : Space), g x * F n x) + Coul g g / (2 * π)
  have hu := hF.test n
  --> hu : Test (F n)
  generalize F n = u at hu
  --> hu✝ : Trial u✝;  hF : Approximates F u✝;  hu : Test u
  --> ⊢ 0 ≤ (form₁ (fun x => 0) u u + 2 * ∫ (x : Space), g x * u x) + Coul g g / (2 * π)
  have h := coulomb_tangent_le hg (g := fun x => 1 / 2 * lap u x) (by fun_prop)
  --> h : (2 * ∫ (x : Space) (y : Space), g x * (1 / 2 * lap u y) / ‖x - y‖) - ∫ (x : Space) (y : Space), 1 / 2 * lap u x * (1 / 2 * lap u y) / ‖x - y‖ ≤ ∫ (x : Space) (y : Space), g x * g y / ‖x - y‖
  have e : ∀ f : Space → ℝ, ∫ x, ∫ y, f x * (1 / 2 * lap u y) / ‖x - y‖ = -(2 * π) * ∫ x, f x * u x := by
    intro f
    --> f : Space → ℝ
    simp only [mul_div_assoc, integral_const_mul, poisson hu]
    --> ⊢ ∫ (x : Space), f x * (1 / 2 * (-(4 * π) * u x)) = -(2 * π) * ∫ (x : Space), f x * u x
    rw [← integral_const_mul]; congr 1; ext x; /-> x : Space  ⊢ f x * (1 / 2 * (-(4 * π) * u x)) = -(2 * π) * (f x * u x) -/ ring
  rw [e g, e fun x => 1 / 2 * lap u x] at h
  --> h : 2 * (-(2 * π) * ∫ (x : Space), g x * u x) - -(2 * π) * ∫ (x : Space), 1 / 2 * lap u x * u x ≤ …
  have k : form₁ (fun _ => 0) u u = -∫ x, 1 / 2 * lap u x * u x := by
    rw [form₁_eq (by fun_prop) hu.trial hu.trial]
    --> ⊢ ∑ k, (∫ (x : Space), pd (unit k) u x * pd (unit k) u x) / 2 + ∫ (x : Space), 0 * (u x * u x) = …
    have b := fun k => by_parts (f := pd (unit k) u) (by fun_prop) hu.trial (unit k)
    --> b : ∀ (k : Fin 3), ∫ (x : Space), pd (unit k) u x * pd (unit k) u x = -∫ (x : Space), pd (unit k) (pd (unit k) u) x * u x
    simp only [b, mul_assoc, integral_const_mul, lap, sum_mul]
    --> ⊢ ∑ x, (-∫ (x_1 : Space), pd (unit x) (pd (unit x) u) x_1 * u x_1) / 2 + 0 * ∫ (a : Space), u a * u a = -(1 / 2 * ∫ (a : Space), ∑ i, pd (unit i) (pd (unit i) u) a * u a)
    rw [integral_finsetSum _ (fun _ _ => by fun_prop)]
    --> ⊢ … = -(1 / 2 * ∑ i, ∫ (a : Space), pd (unit i) (pd (unit i) u) a * u a)
    simp only [Fin.sum_univ_three]; /-> ⊢ (-∫ (x : Space), pd (unit 0) (pd (unit 0) u) x * u x) / 2 + (-∫ (x : Space), pd (unit 1) (pd (unit 1) u) x * u x) / 2 + (-∫ (x : Space), pd (unit 2) (pd (unit 2) u) x * u x) / 2 + 0 * ∫ (a : Space), u a * u a = -(1 / 2 * (((∫ (a : Space), pd (unit 0) (pd (unit 0) u) a * u a) + ∫ (a : Space), pd (unit 1) (pd (unit 1) u) a * u a) + ∫ (a : Space), pd (unit 2) (pd (unit 2) u) a * u a)) -/ ring
  --> k : form₁ (fun x => 0) u u = -∫ (x : Space), 1 / 2 * lap u x * u x
  rw [k, ← sub_le_iff_le_add', le_div_iff₀ (by positivity)]
  --> ⊢ (0 - ((-∫ (x : Space), 1 / 2 * lap u x * u x) + 2 * ∫ (x : Space), g x * u x)) * (2 * π) ≤ Coul g g
  unfold Coul; /-> ⊢ … ≤ ∫ (x : Space) (y : Space), g x * g y / ‖x - y‖ -/ linarith

lemma hardy' {u : Space → ℝ} (hu : Trial u) (R : Space) : ∫ x, 1 / ‖x - R‖ ^ 2 * u x ^ 2 ≤ 8 * Kin u u := …  -- left out, as it's proved elsewhere
end
end

-- Module Lc
section
open QM Finset Real Numerics
noncomputable section
def mv (n : ℕ) (B : ℕ → ℕ → ℝ) (y : ℕ → ℝ) (a : ℕ) : ℝ := ∑ i ∈ range n, B a i * y i
def bil (n m : ℕ) (K : ℕ → ℕ → ℝ) (c d : ℕ → ℝ) : ℝ := ∑ i ∈ range n, ∑ j ∈ range m, c i * K i j * d j
lemma psd_bil {n K} (h : psd n K) (x) : 0 ≤ bil n n K x x := h x
lemma bil_mv (n m K c d) : bil n m K c d = ∑ i ∈ range n, c i * mv m K d i := by
  simp only [bil, mv, mul_sum, mul_assoc]
lemma bil_add (n m) (K L : ℕ → ℕ → ℝ) (c d) : bil n m (fun i j => K i j + L i j) c d = bil n m K c d + bil n m L c d := by
  simp only [bil, mul_add, add_mul, sum_add_distrib]
lemma bil_sub (n m) (K L : ℕ → ℕ → ℝ) (c d) : bil n m (fun i j => K i j - L i j) c d = bil n m K c d - bil n m L c d := by
  simp only [bil, mul_sub, sub_mul, sum_sub_distrib]
lemma bil_smul (n m) (k : ℝ) (K : ℕ → ℕ → ℝ) (c d) : bil n m (fun i j => k * K i j) c d = k * bil n m K c d := by
  simp only [bil, mul_sum]; congr! 2; ring
lemma bil_sum (n m) (s : Finset ℕ) (K : ℕ → ℕ → ℕ → ℝ) (c d) :
    bil n m (fun i j => ∑ a ∈ s, K a i j) c d = ∑ a ∈ s, bil n m (K a) c d := by
  simp only [bil, mul_sum, sum_mul, sum_comm (t := s)]
lemma bil_T (n m K c d) : bil n m K c d = bil m n (fun i j => K j i) d c := by
  unfold bil; rw [sum_comm]; congr! 2; ring
lemma bil_congr {n m} {K L : ℕ → ℕ → ℝ} (h : ∀ i < n, ∀ j < m, K i j = L i j) (c d) : bil n m K c d = bil n m L c d :=
  sum_congr rfl fun i hi => sum_congr rfl fun j hj => by rw [h i (mem_range.1 hi) j (mem_range.1 hj)]
lemma bil_mul (n m M) (B W : ℕ → ℕ → ℝ) (c d) :
    bil n m (fun i j => ∑ a ∈ range M, B a i * W a j) c d = ∑ a ∈ range M, mv n B c a * mv m W d a := by
  rw [bil_sum]; simp only [bil, mv, sum_mul_sum]; congr! 3; ring
lemma bil_diag (n) (k c d : ℕ → ℝ) : bil n n (fun i j => if i = j then k i else 0) c d = ∑ i ∈ range n, c i * k i * d i :=
  sum_congr rfl fun i hi => by simp [mem_range.1 hi]
lemma mv_mul (n M) (K B : ℕ → ℕ → ℝ) (y) : mv n (fun a j => ∑ b ∈ range M, K a b * B b j) y = mv M K (mv n B y) := by
  ext; simp only [mv, mul_sum, sum_mul, mul_assoc]; exact sum_comm
lemma mv_add (n) (K B : ℕ → ℕ → ℝ) (y a) : mv n (fun a j => K a j + B a j) y a = mv n K y a + mv n B y a := by
  simp only [mv, add_mul, sum_add_distrib]
lemma mv_sub (n) (K B : ℕ → ℕ → ℝ) (y a) : mv n (fun a j => K a j - B a j) y a = mv n K y a - mv n B y a := by
  simp only [mv, sub_mul, sum_sub_distrib]
lemma mv_smul (n) (k : ℝ) (B : ℕ → ℕ → ℝ) (y a) : mv n (fun a j => k * B a j) y a = k * mv n B y a := by
  simp only [mv, mul_sum, mul_assoc]
lemma bil_cong (M M' n m) (C K D : ℕ → ℕ → ℝ) (x y) :
    bil M M' (fun a b => ∑ i ∈ range n, C i a * ∑ j ∈ range m, K i j * D j b) x y = bil n m K (mv M C x) (mv M' D y) := by
  rw [bil_mul, mv_mul, bil_mv]
lemma tri_eq (f : ℕ → ℕ → ℝ) (h : ∀ i j, f i j = f j i) (n) :
    ∑ i ∈ range n, ∑ j ∈ range n, f i j = ∑ i ∈ range n, (f i i + 2 * ∑ j ∈ range i, f i j) := by
  induction n with
  | zero => simp
  | succ n ih => rw [sum_range_succ, sum_range_succ (fun i => f i i + _), ← ih]; simp only [sum_range_succ, sum_add_distrib, h _ n]; ring
lemma bil_tri (n) (K : ℕ → ℕ → ℝ) (h : ∀ i j, K i j = K j i) (c) :
    bil n n (fun i j => if j < i then 2 * K i j else if i = j then K i j else 0) c c = bil n n K c c := by
  apply mul_left_cancel₀ (two_ne_zero' ℝ)
  --> ⊢ 2 * bil n n (fun i j => if j < i then 2 * K i j else if i = j then K i j else 0) c c = 2 * bil n n K c c
  rw [two_mul]; nth_rw 1 [bil_T]; rw [← bil_add, ← bil_smul]
  --> ⊢ bil n n (fun i j => (if i < j then 2 * K j i else if j = i then K j i else 0) + …) c c = bil n n (fun i j => 2 * K i j) c c
  refine bil_congr (fun i _ j _ => ?_) _ _
  --> i : ℕ;  x✝¹ : i < n;  j : ℕ;  x✝ : j < n  ⊢ (… + …) = 2 * K i j
  rw [h j i]; /-> ⊢ ((if i < j then 2 * K i j else if j = i then K i j else 0) + …) = 2 * K i j -/ split_ifs <;> first | omega | ring

def lc (n : ℕ) (P : ℕ → Pm) (c : ℕ → ℝ) (x : Space) : ℝ := ∑ i ∈ range n, c i * (P i).f x
@[fun_prop] lemma lc_trial (n P c) : Trial (lc n P c) := by unfold lc; /-> ⊢ Trial fun x => ∑ i ∈ range n, c i * (P i).f x -/ fun_prop
@[fun_prop] lemma lc_rapid (n P c) : Rapid (lc n P c) := (lc_trial n P c).rapid
lemma lc_mom (n P c) {u : Space → ℝ} (hu : ∀ A : Pm, Integrable fun x => A.f x * u x) :
    ∫ x, lc n P c x * u x = ∑ i ∈ range n, c i * ∫ x, (P i).f x * u x := by
  simp only [lc, sum_mul, mul_assoc]
  --> ⊢ ∫ (x : Space), ∑ x_1 ∈ range n, c x_1 * ((P x_1).f x * u x) = …
  rw [integral_finsetSum _ fun i _ => (hu _).const_mul _]; /-> ⊢ ∑ i ∈ range n, ∫ (a : Space), c i * ((P i).f a * u a) ∂volume = … -/ simp only [integral_const_mul]
lemma lc_int {V : Space → ℝ} (hV : Weight V) (n m P Q c d) : ∫ x, V x * (lc n P c x * lc m Q d x) =
    bil n m (fun i j => (P i).k (Q j) * ∫ x, V x * ((P i).mul (Q j)).f x) c d := by
  have := integral_sum_mul_sum (μ := volume) (u := fun i x => V x * (P i).f x) (w := fun j => (Q j).f) (range n) (range m) c d
    (fun _ _ _ _ => by simp only [mul_assoc]; /-> x✝² : x✝³ ∈ range n;  x✝ : x✝¹ ∈ range m  ⊢ Integrable (fun x => V x * ((P x✝³).f x * (Q x✝¹).f x)) volume -/ fun_prop)
  --> this : ∫ (x : Space), (∑ i ∈ range n, c i * (V x * (P i).f x)) * ∑ j ∈ range m, d j * (Q j).f x = ∑ i ∈ range n, ∑ j ∈ range m, (c i * ∫ (x : Space), V x * (P i).f x * (Q j).f x) * d j
  convert this using 1
  --> ⊢ … = ∫ (x : Space), (∑ i ∈ range n, c i * (V x * (P i).f x)) * ∑ j ∈ range m, d j * (Q j).f x
  · congr 1; ext x; rw [← mul_assoc]; congr 1; /-> x : Space  ⊢ V x * lc n P c x = ∑ i ∈ range n, c i * (V x * (P i).f x) -/ simp only [lc, mul_sum, mul_left_comm]
  --> ⊢ … = ∑ i ∈ range n, ∑ j ∈ range m, (c i * ∫ (x : Space), V x * (P i).f x * (Q j).f x) * d j
  · simp only [bil, mul_assoc (V _), Pm.f_mul, mul_left_comm (V _), integral_const_mul]
lemma lc_S (n m P Q c d) : ∫ x, lc n P c x * lc m Q d x = bil n m (fun i j => (P i).S (Q j)) c d := by
  unfold lc; rw [integral_sum_mul_sum _ _ _ _ (fun _ _ _ _ => by fun_prop)]; /-> ⊢ ∑ i ∈ range n, ∑ j ∈ range m, (c i * ∫ (x : Space), (P i).f x * (Q j).f x) * d j = … -/ simp only [Pm.int_S, bil]
lemma lc_kin (n m P Q c d) : Kin (lc n P c) (lc m Q d) =
    bil n m (fun i j => gTf (P i).a (Q j).a ((P i).p.d (Q j).p) * (P i).S (Q j)) c d := by
  unfold lc Kin; rw [form₁_sum_sum (by fun_prop) _ _ _ _ (fun _ _ => by fun_prop) (fun _ _ => by fun_prop)]
  --> ⊢ ∑ i ∈ range n, ∑ j ∈ range m, c i * form₁ (fun x => 0) (P i).f (Q j).f * d j = …
  simp only [Pm.int_T, bil]
lemma sum_coul {ι : Type} (s : Finset ι) (P : ι → Pm) (c : ι → ℝ) :
    Coul (fun x => ∑ i ∈ s, c i * (P i).f x) (fun x => ∑ i ∈ s, c i * (P i).f x) = ∑ i ∈ s, ∑ j ∈ s, c i * (P i).C (P j) * c j := by
  have w : Weight fun x : Space => 1 / ‖x - 0‖ := by fun_prop
  have := interaction_sum_sum w s s c c (fun i _ => (P i).rapid) (fun i _ => (P i).rapid)
  --> this : ∫ (x : Space) (y : Space), ((∑ i ∈ s, c i * (P i).f x) * ∑ j ∈ s, c j * (P j).f y) * (1 / ‖x - y - 0‖) = ∑ i ∈ s, c i * ∑ j ∈ s, c j * ∫ (x : Space) (y : Space), (P i).f x * (P j).f y * (1 / ‖x - y - 0‖)
  simp only [sub_zero, mul_one_div] at this
  --> this : ∫ (x : Space) (y : Space), … / ‖x - y‖ = ∑ x ∈ s, c x * ∑ x_1 ∈ s, c x_1 * ∫ (x_2 : Space) (y : Space), (P x).f x_2 * (P x_1).f y / ‖x_2 - y‖
  rw [Coul, this]; simp only [← Pm.int_C, Coul, mul_sum]; congr! 2; /-> x✝¹ : ι;  a✝¹ : x✝¹ ∈ s;  x✝ : ι;  a✝ : x✝ ∈ s  ⊢ c x✝¹ * (c x✝ * ∫ (x : Space) (y : Space), (P x✝¹).f x * (P x✝).f y / ‖x - y‖) = (c x✝¹ * ∫ (x : Space) (y : Space), (P x✝¹).f x * (P x✝).f y / ‖x - y‖) * c x✝ -/ ring
lemma lc_coul (n P c) : Coul (lc n P c) (lc n P c) = bil n n (fun i j => (P i).C (P j)) c c := sum_coul _ _ _
lemma Pm.C_comm (A B : Pm) : A.C B = B.C A := by simp only [Pm.C, gC, add_comm A.a, mul_comm A.a, Pt.d_comm A.p]
lemma Pm.k_comm (A B : Pm) : A.k B = B.k A := by simp only [Pm.k, gK, add_comm A.a, mul_comm A.a, Pt.d_comm A.p]
lemma Pm.S_comm (A B : Pm) : A.S B = B.S A := by simp only [← Pm.int_S, mul_comm]
lemma Pm.mul_comm' (A B : Pm) : A.mul B = B.mul A := by simp only [Pm.mul, gM, add_comm]

lemma poinc (A : Pm) {v : Space → ℝ} (hv : Trial v) :
    ∫ x, A.f x * v x ^ 2 ≤ (∫ x, A.f x * v x) ^ 2 / gI A.a + (∫ x, A.f x * gradSq v x) / (2 * A.a) := by
  have h := gaussian_poincare A.pos A.p.c 1 hv
  --> h : (2 * A.a * ↑1 * ∫ (x : Space), rexp (-A.a * ‖x - A.p.c‖ ^ 2) * v x ^ 2) - ∑ m ∈ shellsBelow 1, 2 * A.a * (↑1 - ↑(m 0) - ↑(m 1) - ↑(m 2)) * (∫ (x : Space), oscillatorState (fun x => A.a) A.p.c m x * rexp (-(A.a / 2) * ‖x - A.p.c‖ ^ 2) * v x) ^ 2 ≤ ∫ (x : Space), rexp (-A.a * ‖x - A.p.c‖ ^ 2) * gradSq v x
  have ha := A.pos
  --> ha : 0 < A.a
  have s : shellsBelow 1 = {0} := by
    ext m; /-> m : Fin 3 → ℕ  ⊢ m ∈ shellsBelow 1 ↔ m ∈ {0} -/ simp [mem_shellsBelow, funext_iff, Fin.forall_fin_succ, and_assoc]
  have e (x) : oscillatorState (fun _ => A.a) A.p.c 0 x * exp (-(A.a / 2) * ‖x - A.p.c‖ ^ 2) = √(√(A.a / π)) ^ 3 * A.f x := by
    have : A.f x = (∏ k, exp (-(A.a / 2) * (x k - A.p.c k) ^ 2)) * exp (-(A.a / 2) * ‖x - A.p.c‖ ^ 2) := by
      simp only [Pm.f, gau, Fin.prod_univ_three, ← exp_add, nsq3, PiLp.sub_apply]; congr 1; /-> ⊢ -A.a * ((x.ofLp 0 - A.p.c.ofLp 0) ^ 2 + (x.ofLp 1 - A.p.c.ofLp 1) ^ 2 + (x.ofLp 2 - A.p.c.ofLp 2) ^ 2) = -(A.a / 2) * (x.ofLp 0 - A.p.c.ofLp 0) ^ 2 + -(A.a / 2) * (x.ofLp 1 - A.p.c.ofLp 1) ^ 2 + -(A.a / 2) * (x.ofLp 2 - A.p.c.ofLp 2) ^ 2 + -(A.a / 2) * ((x.ofLp 0 - A.p.c.ofLp 0) ^ 2 + (x.ofLp 1 - A.p.c.ofLp 1) ^ 2 + (x.ofLp 2 - A.p.c.ofLp 2) ^ 2) -/ ring
    rw [this]; simp [oscillatorState, oscillatorMode, Fin.prod_univ_three]; ring
  --> e : ∀ (x : Space), oscillatorState (fun x => A.a) A.p.c 0 x * rexp (-(A.a / 2) * ‖x - A.p.c‖ ^ 2) = √√(A.a / π) ^ 3 * A.f x
  have g : (√(√(A.a / π)) ^ 3) ^ 2 = (gI A.a)⁻¹ := by
    rw [pow_right_comm, sq_sqrt (sqrt_nonneg _), gI, ← inv_pow, ← sqrt_inv, inv_div]
  simp only [s, sum_singleton, e, mul_assoc (_ ^ 3), integral_const_mul, mul_pow, g, Pi.zero_apply, Nat.cast_zero, Nat.cast_one] at h
  --> h : (2 * A.a * 1 * …) - 2 * A.a * (1 - 0 - 0 - 0) * ((gI A.a)⁻¹ * (∫ (a : Space), A.f a * v a) ^ 2) ≤ …
  rw [← sub_le_iff_le_add', le_div_iff₀ (by positivity)]
  --> ⊢ ((∫ (x : Space), A.f x * v x ^ 2) - …) * (2 * A.a) ≤ ∫ (x : Space), A.f x * gradSq v x
  refine le_trans (le_of_eq ?_) h
  --> ⊢ … = (2 * A.a * 1 * ∫ (x : Space), rexp (-A.a * ‖x - A.p.c‖ ^ 2) * v x ^ 2) - 2 * A.a * (1 - 0 - 0 - 0) * ((gI A.a)⁻¹ * (∫ (a : Space), A.f a * v a) ^ 2)
  simp only [Pm.f, gau]; /-> ⊢ ((∫ (x : Space), …) - (∫ (x : Space), rexp (-A.a * ‖x - A.p.c‖ ^ 2) * v x) ^ 2 / gI A.a) * (2 * A.a) = (2 * A.a * 1 * ∫ (x : Space), rexp (-A.a * ‖x - A.p.c‖ ^ 2) * v x ^ 2) - 2 * A.a * (1 - 0 - 0 - 0) * ((gI A.a)⁻¹ * (∫ (a : Space), rexp (-A.a * ‖a - A.p.c‖ ^ 2) * v a) ^ 2) -/ ring

lemma Kin_lin {u v : Space → ℝ} (hu : Trial u) (hv : Trial v) (k : ℝ) :
    Kin (fun x => u x + k * v x) (fun x => u x + k * v x) = Kin u u + 2 * k * Kin u v + k ^ 2 * Kin v v := by
  have w : Weight fun _ : Space => (0 : ℝ) := by fun_prop
  have h : ∀ i ∈ univ, Trial (![u, v] i) := by simp [hu, hv]
  have := form₁_sum_sum w univ univ ![1, k] ![1, k] h h
  simp [Fin.sum_univ_two] at this
  have c : Kin v u = Kin u v := by simp only [Kin, form₁, mul_comm]
  unfold Kin at *; rw [this, c]; ring
lemma Kin_smul {v : Space → ℝ} (hv : Trial v) (k : ℝ) : Kin (fun x => k * v x) (fun x => k * v x) = k ^ 2 * Kin v v := by
  have := Kin_lin hv hv (k - 1)
  --> this : (Kin (fun x => v x + (k - 1) * v x) fun x => v x + (k - 1) * v x) = Kin v v + 2 * (k - 1) * Kin v v + (k - 1) ^ 2 * Kin v v
  simp only [sub_mul, one_mul, add_sub_cancel] at this; rw [this]; /-> this : (Kin (fun x => k * v x) fun x => k * v x) = Kin v v + 2 * (k - 1) * Kin v v + (k - 1) ^ 2 * Kin v v  ⊢ Kin v v + 2 * (k - 1) * Kin v v + (k - 1) ^ 2 * Kin v v = k ^ 2 * Kin v v -/ ring

lemma coarse {J M : ℕ} {G P : ℕ → Pm} {c d : ℕ → ℝ} {ε e C k : ℝ} {B : ℕ → ℕ → ℝ} (he : 0 < e) (hC : 0 < C) (hk : k = 1 / (2 * π * e))
    (hd : ∀ j, d j = c j / gI (G j).a) (hc : ∀ j < J, 0 ≤ c j) (hp : ∀ x, lc J G (fun j => c j / (G j).a) x ≤ ε)
    (h : psd J fun i j => (if i = j then d i else 0) - k * (d i * (G i).C (G j) * d j) + ∑ a ∈ range M, B a i *
      (2 * k * ((P a).C (G j) * d j) - k * (∑ b ∈ range M, (P a).C (P b) * B b j) - 1 / C * B a j))
    {v : Space → ℝ} (hv : Trial v) :
    ∫ x, lc J G c x * v x ^ 2 ≤ (ε + e) * Kin v v + C * ∑ a ∈ range M, (∫ x, (P a).f x * v x) ^ 2 := by
  set y := fun j => ∫ x, (G j).f x * v x
  have h1 : ∫ x, lc J G c x * v x ^ 2 ≤ ∑ j ∈ range J, y j * d j * y j + (∫ x, lc J G (fun j => c j / (G j).a) x * gradSq v x) / 2 := by
    rw [lc_mom _ _ _ (fun _ => by fun_prop), lc_mom _ _ _ (fun _ => by fun_prop), sum_div, ← sum_add_distrib]
    --> ⊢ ∑ i ∈ range J, c i * ∫ (x : Space), (G i).f x * v x ^ 2 ≤ ∑ x ∈ range J, (y x * d x * y x + (c x / (G x).a * ∫ (x_1 : Space), (G x).f x_1 * gradSq v x_1) / 2)
    refine sum_le_sum fun j hj => (mul_le_mul_of_nonneg_left (poinc _ hv) (hc j (mem_range.1 hj))).trans_eq ?_
    --> j : ℕ;  hj : j ∈ range J
    --> ⊢ c j * ((∫ (x : Space), (G j).f x * v x) ^ 2 / gI (G j).a + (∫ (x : Space), (G j).f x * gradSq v x) / (2 * (G j).a)) = y j * d j * y j + (c j / (G j).a * ∫ (x : Space), (G j).f x * gradSq v x) / 2
    simp only [hd, y]; /-> ⊢ … = ((∫ (x : Space), (G j).f x * v x) * (c j / gI (G j).a) * ∫ (x : Space), (G j).f x * v x) + … -/ ring
  have h2 : ∫ x, lc J G (fun j => c j / (G j).a) x * gradSq v x ≤ ∫ x, ε * gradSq v x :=
    integral_mono (by fun_prop) (by fun_prop) fun x => mul_le_mul_of_nonneg_right (hp x) (by unfold gradSq; /-> x : Space  ⊢ 0 ≤ ∑ k, pd (unit k) v x ^ 2 -/ positivity)
  rw [integral_const_mul] at h2
  --> h2 : ∫ (x : Space), lc J G (fun j => c j / (G j).a) x * gradSq v x ≤ ε * ∫ (a : Space), gradSq v a
  have h3 := psd_bil h y
  --> h3 : 0 ≤ bil J J (fun i j => (if i = j then d i else 0) - k * (d i * (G i).C (G j) * d j) + ∑ a ∈ range M, B a i * (2 * k * ((P a).C (G j) * d j) - k * ∑ b ∈ range M, (P a).C (P b) * B b j - 1 / C * B a j)) y y
  rw [bil_add, bil_sub, bil_smul, bil_diag, bil_mul] at h3
  --> h3 : 0 ≤ ∑ i ∈ range J, y i * d i * y i - k * bil J J (fun i j => d i * (G i).C (G j) * d j) y y + ∑ a ∈ range M, mv J B y a * mv J (fun a j => … - 1 / C * B a j) y a
  simp only [mv_sub, mv_smul, mv_mul] at h3
  --> h3 : 0 ≤ … + ∑ x ∈ range M, mv J B y x * (2 * k * mv J (fun a j => (P a).C (G j) * d j) y x - k * mv M (fun a b => (P a).C (P b)) (mv J B y) x - 1 / C * mv J B y x)
  set z := mv J B y
  have h4 := coul_kin (u := fun x => -e * v x) (by fun_prop)
    (g := fun x => ∑ i ∈ (range J).disjSum (range M), Sum.elim (fun j => d j * y j) (fun a => -z a) i * (Sum.elim G P i).f x) (by fun_prop)
  rw [sum_coul, Kin_smul hv] at h4
  --> h4 : 0 ≤ ((-e) ^ 2 * Kin v v + 2 * ∫ (x : Space), (∑ i ∈ (range J).disjSum (range M), Sum.elim (fun j => d j * y j) (fun a => -z a) i * (Sum.elim G P i).f x) * (-e * v x)) + (∑ i ∈ (range J).disjSum (range M), ∑ j ∈ (range J).disjSum (range M), Sum.elim (fun j => d j * y j) (fun a => -z a) i * (Sum.elim G P i).C (Sum.elim G P j) * Sum.elim (fun j => d j * y j) (fun a => -z a) j) / (2 * π)
  simp only [mul_left_comm _ (-e), integral_const_mul] at h4
  --> h4 : 0 ≤ (-e) ^ 2 * Kin v v + -e * (2 * ∫ (a : Space), (∑ i ∈ (range J).disjSum (range M), … * (Sum.elim G P i).f a) * v a) + …
  simp only [sum_mul, mul_assoc _ _ (v _)] at h4
  --> h4 : 0 ≤ (-e) ^ 2 * Kin v v + -e * (2 * ∫ (a : Space), ∑ x ∈ (range J).disjSum (range M), Sum.elim (fun j => d j * y j) (fun a => -z a) x * ((Sum.elim G P x).f a * v a)) + …
  rw [integral_finsetSum _ (fun _ _ => by fun_prop)] at h4
  --> h4 : 0 ≤ (-e) ^ 2 * Kin v v + -e * (2 * ∑ i ∈ (range J).disjSum (range M), ∫ (a : Space), … * ((Sum.elim G P i).f a * v a)) + (∑ i ∈ (range J).disjSum (range M), ∑ j ∈ (range J).disjSum (range M), Sum.elim (fun j => d j * y j) (fun a => -z a) i * (Sum.elim G P i).C (Sum.elim G P j) * …) / (2 * π)
  simp only [integral_const_mul, sum_disjSum, Sum.elim_inl, Sum.elim_inr, sum_add_distrib] at h4
  have a1 : ∑ j ∈ range J, d j * y j * ∫ x, (G j).f x * v x = ∑ j ∈ range J, y j * d j * y j := by congr! 1; simp only [y]; /-> a✝ : x✝ ∈ range J  ⊢ (d x✝ * ∫ (x : Space), (G x✝).f x * v x) * ∫ (x : Space), (G x✝).f x * v x = (∫ (x : Space), (G x✝).f x * v x) * d x✝ * ∫ (x : Space), (G x✝).f x * v x -/ ring
  have a2 : ∑ i ∈ range J, ∑ j ∈ range J, d i * y i * (G i).C (G j) * (d j * y j) = bil J J (fun i j => d i * (G i).C (G j) * d j) y y := by
    unfold bil; congr! 2; /-> a✝¹ : x✝¹ ∈ range J;  a✝ : x✝ ∈ range J  ⊢ d x✝¹ * y x✝¹ * (G x✝¹).C (G x✝) * (d x✝ * y x✝) = y x✝¹ * … x✝¹ x✝ * y x✝ -/ ring
  rw [a1, a2, sum_comm (s := range J)] at h4
  --> h4 : 0 ≤ (-e) ^ 2 * Kin v v + -e * (2 * (∑ j ∈ range J, y j * d j * y j + ∑ x ∈ range M, -z x * ∫ (a : Space), (P x).f a * v a)) + (bil J J (fun i j => d i * (G i).C (G j) * d j) y y + ∑ x ∈ range M, ∑ x_1 ∈ range J, -z x * (P x).C (G x_1) * (d x_1 * y x_1) + (∑ y_1 ∈ range M, ∑ x ∈ range J, d x * y x * (G x).C (P y_1) * -z y_1 + ∑ x ∈ range M, ∑ x_1 ∈ range M, -z x * (P x).C (P x_1) * -z x_1)) / (2 * π)
  have h5 := div_nonneg h4 he.le
  --> h5 : 0 ≤ ((-e) ^ 2 * Kin v v + -e * (2 * (∑ j ∈ range J, y j * d j * y j + ∑ x ∈ range M, -z x * ∫ (a : Space), (P x).f a * v a)) + (bil J J (fun i j => d i * (G i).C (G j) * d j) y y + ∑ x ∈ range M, ∑ x_1 ∈ range J, -z x * (P x).C (G x_1) * (d x_1 * y x_1) + (∑ y_1 ∈ range M, ∑ x ∈ range J, d x * y x * (G x).C (P y_1) * -z y_1 + ∑ x ∈ range M, ∑ x_1 ∈ range M, -z x * (P x).C (P x_1) * -z x_1)) / (2 * π)) / e
  have h6 : 0 ≤ ∑ a ∈ range M, (C * (∫ x, (P a).f x * v x) ^ 2 + 2 * (-z a * ∫ x, (P a).f x * v x)
      - k * (∑ j ∈ range J, d j * y j * (G j).C (P a) * -z a + ∑ j ∈ range J, -z a * (P a).C (G j) * (d j * y j)
        + ∑ b ∈ range M, -z a * (P a).C (P b) * -z b)
      - z a * (2 * k * mv J (fun a j => (P a).C (G j) * d j) y a - k * mv M (fun a b => (P a).C (P b)) z a - 1 / C * z a)) := by
    refine sum_nonneg fun a _ => ?_
    --> a : ℕ;  x✝ : a ∈ range M
    --> ⊢ 0 ≤ C * (∫ (x : Space), (P a).f x * v x) ^ 2 + 2 * (-z a * ∫ (x : Space), (P a).f x * v x) - k * (∑ j ∈ range J, d j * y j * (G j).C (P a) * -z a + ∑ j ∈ range J, -z a * (P a).C (G j) * (d j * y j) + ∑ b ∈ range M, -z a * (P a).C (P b) * -z b) - z a * (2 * k * mv J (fun a j => (P a).C (G j) * d j) y a - k * mv M (fun a b => (P a).C (P b)) z a - 1 / C * z a)
    have b1 : ∑ j ∈ range J, d j * y j * (G j).C (P a) * -z a + ∑ j ∈ range J, -z a * (P a).C (G j) * (d j * y j)
        = -2 * z a * mv J (fun a j => (P a).C (G j) * d j) y a := by
      simp only [mv, mul_sum, ← sum_add_distrib, Pm.C_comm (P a)]; congr! 1; /-> a✝ : x✝ ∈ range J  ⊢ d x✝ * y x✝ * (G x✝).C (P a) * -z a + -z a * (G x✝).C (P a) * (d x✝ * y x✝) = -2 * z a * ((G x✝).C (P a) * d x✝ * y x✝) -/ ring
    have b2 : ∑ b ∈ range M, -z a * (P a).C (P b) * -z b = z a * mv M (fun a b => (P a).C (P b)) z a := by
      simp only [mv, mul_sum]; congr! 1; /-> a✝ : x✝ ∈ range M  ⊢ -z a * (P a).C (P x✝) * -z x✝ = z a * ((P a).C (P x✝) * z x✝) -/ ring
    rw [b1, b2]
    --> ⊢ 0 ≤ … - k * (-2 * z a * … + z a * mv M (fun a b => (P a).C (P b)) z a) - z a * (2 * k * mv J (fun a j => (P a).C (G j) * d j) y a - … - 1 / C * z a)
    refine (show 0 ≤ (C * (∫ x, (P a).f x * v x) - z a) ^ 2 / C by positivity).trans_eq ?_
    --> ⊢ ((C * ∫ (x : Space), (P a).f x * v x) - z a) ^ 2 / C = …
    generalize (∫ x, (P a).f x * v x) = w; field_simp; /-> w : ℝ  ⊢ (C * w - z a) ^ 2 = C * (w * (C * w + -(z a * 2)) - z a * k * (-(2 * …) + mv M (fun a b => (P a).C (P b)) z a)) - z a * (C * k * (2 * … - mv M (fun a b => (P a).C (P b)) z a) - z a) -/ ring
  rw [sum_sub_distrib, sum_sub_distrib, sum_add_distrib, ← mul_sum, ← mul_sum, ← mul_sum, sum_add_distrib, sum_add_distrib] at h6
  have r (a b c : ℝ) : ((-e) ^ 2 * a + -e * (2 * b) + c / (2 * π)) / e = e * a - 2 * b + k * c := by rw [hk]; field_simp; /-> ⊢ e * 2 * (e * a + -(2 * b)) * π + c = e * 2 * π * (e * a - 2 * b) + c -/ ring
  rw [r] at h5
  --> h5 : 0 ≤ e * Kin v v - 2 * … + k * …
  have := Kin_self hv
  --> this : Kin v v = (∫ (x : Space), gradSq v x) / 2
  linear_combination h1 + h2 / 2 + h3 + h5 + h6 - ε * this
end
end

-- Module Gr
def Gr.Facts : Prop :=
  (∀ «k» : ℕ, «k» < (18 : ℕ) → ((0 : ℝ) ≤ (Numerics.«rc» «k»))) ∧
  (((Numerics.«rg» (0 : ℕ)) ≤ (0.000125 : ℝ)) ∧ ((500 : ℝ) ≤ (Numerics.«rg» (17000 : ℕ)))) ∧
  (∀ «i» : ℕ, «i» < (17000 : ℕ) → (((1 : ℝ) / (Numerics.«rg» «i»)) ≤ ((((0.000125 : ℝ) / ((Numerics.«rg» («i» + (1 : ℕ))) ^ (2 : ℕ))) + (∑ «k» ∈ Finset.range (18 : ℕ), ((Numerics.«rc» «k») * (Real.exp ((-(Numerics.«ra» «k»)) * ((Numerics.«rg» («i» + (1 : ℕ))) ^ (2 : ℕ))))))) + (0.002 : ℝ)))) ∧
  True
section
open QM Finset Real Numerics
noncomputable section
lemma cell (X : ℕ → ℝ) {x : ℝ} (h0 : X 0 ≤ x) : ∀ n, x < X n → ∃ i < n, X i ≤ x ∧ x < X (i + 1)
  | 0, h => by linarith
  | n + 1, h => by
    rcases le_or_gt (X n) x with k | k
    · exact ⟨n, by omega, k, h⟩
    · obtain ⟨i, a, b⟩ := cell X h0 n k
      exact ⟨i, by omega, b⟩

lemma gL_le {b θ : ℝ} (hb : 0 ≤ b) (h0 : 0 ≤ θ) (h1 : 0 ≤ 1 - θ) (c x y : ℝ) :
    (1 - θ) * gL b c x y + θ * gL b c y x ≤ exp (-b * ((1 - θ) * x + θ * y - c) ^ 2) := by
  have e : ∀ s t, gL0 s t = gL0 t s := fun s t => by simp only [gL0, add_comm s, max_comm s]
  simp only [gL]
  --> ⊢ (1 - θ) * (rexp (-gL0 (b * (x - c) ^ 2) (b * (y - c) ^ 2)) * (1 + gL0 (b * (x - c) ^ 2) (b * (y - c) ^ 2) - b * (x - c) ^ 2)) + θ * (rexp (-gL0 (b * (y - c) ^ 2) (b * (x - c) ^ 2)) * (1 + gL0 (b * (y - c) ^ 2) (b * (x - c) ^ 2) - b * (y - c) ^ 2)) ≤ …
  rw [e (b * (y - c) ^ 2)]
  --> ⊢ … + θ * (rexp (-gL0 (b * (x - c) ^ 2) (b * (y - c) ^ 2)) * (1 + gL0 (b * (x - c) ^ 2) (b * (y - c) ^ 2) - b * (y - c) ^ 2)) ≤ …
  generalize gL0 _ _ = s
  --> s : ℝ
  --> ⊢ (1 - θ) * (rexp (-s) * (1 + s - b * (x - c) ^ 2)) + θ * (rexp (-s) * (1 + s - b * (y - c) ^ 2)) ≤ …
  have k := add_one_le_exp (s + -b * ((1 - θ) * x + θ * y - c) ^ 2)
  --> k : s + -b * ((1 - θ) * x + θ * y - c) ^ 2 + 1 ≤ rexp (s + -b * ((1 - θ) * x + θ * y - c) ^ 2)
  have p : 0 ≤ b * θ * (1 - θ) * (x - y) ^ 2 := by positivity
  calc _ = exp (-s) * (1 + s - (1 - θ) * b * (x - c) ^ 2 - θ * b * (y - c) ^ 2) := by ring
    _ ≤ exp (-s) * exp (s + -b * ((1 - θ) * x + θ * y - c) ^ 2) := by gcongr; /-> ⊢ 1 + s - (1 - θ) * b * (x - c) ^ 2 - θ * b * (y - c) ^ 2 ≤ rexp (s + -b * ((1 - θ) * x + θ * y - c) ^ 2) -/ linarith
    _ = _ := by rw [← exp_add]; congr 1; /-> ⊢ -s + (s + -b * ((1 - θ) * x + θ * y - c) ^ 2) = -b * ((1 - θ) * x + θ * y - c) ^ 2 -/ ring

lemma le_gU {b θ : ℝ} (hb : 0 ≤ b) (h0 : 0 ≤ θ) (h1 : 0 ≤ 1 - θ) (c : ℝ) {x y : ℝ} (h : x ≤ y) :
    exp (-b * ((1 - θ) * x + θ * y - c) ^ 2) ≤ (1 - θ) * gU b c x y + θ * gU b c y x := by
  simp only [gU, show (y - x) ^ 2 = (x - y) ^ 2 by ring, min_eq_left h, min_eq_right h, max_eq_left h, max_eq_right h]
  --> ⊢ … ≤ ((1 - θ) * if b * (x - y) ^ 2 < 1.001 then rexp (b * (x - y) ^ 2 / 4 - b * (x - c) ^ 2) else rexp (-b * max (max (x - c) (c - y)) 0 ^ 2)) + θ * if b * (x - y) ^ 2 < 1.001 then rexp (b * (x - y) ^ 2 / 4 - b * (y - c) ^ 2) else rexp (-b * max (max (x - c) (c - y)) 0 ^ 2)
  split_ifs
  --> h✝ : b * (x - y) ^ 2 < 1.001  ⊢ … ≤ (1 - θ) * … + θ * …
  · refine le_trans ?_ (convexOn_exp.2 trivial trivial h1 h0 (by ring))
    --> ⊢ … ≤ rexp ((1 - θ) • … + θ • …)
    have p : 0 ≤ b * (θ - 1 / 2) ^ 2 * (x - y) ^ 2 := by positivity
    simp only [smul_eq_mul, exp_le_exp]; /-> ⊢ -b * ((1 - θ) * x + θ * y - c) ^ 2 ≤ (1 - θ) * … + θ * … -/ linarith
  --> h✝ : ¬b * (x - y) ^ 2 < 1.001  ⊢ … ≤ (1 - θ) * … + θ * …
  · rw [← add_mul, sub_add_cancel, one_mul, exp_le_exp, neg_mul, neg_mul, neg_le_neg_iff, ← sq_abs (_ - c)]
    --> ⊢ b * max (max (x - c) (c - y)) 0 ^ 2 ≤ b * |(1 - θ) * x + θ * y - c| ^ 2
    gcongr
    --> ⊢ max (max (x - c) (c - y)) 0 ≤ |(1 - θ) * x + θ * y - c|
    have := le_abs_self ((1 - θ) * x + θ * y - c)
    --> this : (1 - θ) * x + θ * y - c ≤ |(1 - θ) * x + θ * y - c|
    have := neg_abs_le ((1 - θ) * x + θ * y - c)
    --> this : -|(1 - θ) * x + θ * y - c| ≤ (1 - θ) * x + θ * y - c
    refine max_le (max_le ?_ ?_) (abs_nonneg _) <;> nlinarith

lemma le_gO {b c x l h : ℝ} (hb : 0 ≤ b) (h1 : l ≤ c) (h2 : c ≤ h) (hx : x ≤ l ∨ h ≤ x) :
    exp (-b * (x - c) ^ 2) ≤ gO b c l h := by
  simp only [gO, le_max_iff, exp_le_exp, neg_mul, neg_le_neg_iff]
  --> ⊢ b * (l - c) ^ 2 ≤ b * (x - c) ^ 2 ∨ b * (h - c) ^ 2 ≤ b * (x - c) ^ 2
  refine hx.imp (fun h => ?_) fun h => ?_ <;> refine mul_le_mul_of_nonneg_left ?_ hb <;> nlinarith

def Ax (m J : ℕ) (L U : ℕ → ℕ → ℕ) (G : ℕ → ℝ) : Prop := (∀ j, 0 ≤ G j) ∧ ∀ J1 ≤ J, ∀ J2 ≤ J, ∀ (p q : ℕ → ℝ) (K : ℝ),
  (∀ j, 0 ≤ p j) → (∀ j, 0 ≤ q j) → (∀ i < m, ∑ j ∈ range J1, q j * U i j ≤ K + ∑ j ∈ range J2, p j * L i j) →
  ∑ j ∈ range J1, q j * G j ≤ K + ∑ j ∈ range J2, p j * G j

lemma Ax.mk' {m J : ℕ} {L U : ℕ → ℕ → ℕ} {G : ℕ → ℝ} (hG : ∀ j, 0 ≤ G j) {i k : ℕ} (hi : i < m) (hk : k < m) {θ : ℝ}
    (h0 : 0 ≤ θ) (h1 : 0 ≤ 1 - θ) (h : ∀ j < J, (1 - θ) * L i j + θ * L k j ≤ G j ∧ G j ≤ (1 - θ) * U i j + θ * U k j) :
    Ax m J L U G := by
  refine ⟨hG, fun J1 a J2 b p q K hp hq H => ?_⟩
  --> J1 : ℕ;  a : J1 ≤ J;  J2 : ℕ;  b : J2 ≤ J;  p q : ℕ → ℝ;  K : ℝ;  hp : ∀ (j : ℕ), 0 ≤ p j
  --> hq : ∀ (j : ℕ), 0 ≤ q j
  --> H : ∀ i < m, ∑ j ∈ range J1, q j * ↑(U i j) ≤ K + ∑ j ∈ range J2, p j * ↑(L i j)
  --> ⊢ ∑ j ∈ range J1, q j * G j ≤ K + ∑ j ∈ range J2, p j * G j
  have A : ∑ j ∈ range J1, q j * G j ≤ (1 - θ) * ∑ j ∈ range J1, q j * U i j + θ * ∑ j ∈ range J1, q j * U k j := by
    simp only [mul_sum, ← sum_add_distrib]
    --> ⊢ ∑ j ∈ range J1, q j * G j ≤ ∑ x ∈ range J1, ((1 - θ) * (q x * ↑(U i x)) + θ * (q x * ↑(U k x)))
    exact sum_le_sum fun j hj => by nlinarith [(h j ((mem_range.1 hj).trans_le a)).2, hq j]
  have B : (1 - θ) * ∑ j ∈ range J2, p j * L i j + θ * ∑ j ∈ range J2, p j * L k j ≤ ∑ j ∈ range J2, p j * G j := by
    simp only [mul_sum, ← sum_add_distrib]
    --> ⊢ ∑ x ∈ range J2, ((1 - θ) * (p x * ↑(L i x)) + θ * (p x * ↑(L k x))) ≤ ∑ j ∈ range J2, p j * G j
    exact sum_le_sum fun j hj => by nlinarith [(h j ((mem_range.1 hj).trans_le b)).1, hp j]
  linarith [mul_le_mul_of_nonneg_left (H i hi) h1, mul_le_mul_of_nonneg_left (H k hk) h0]

lemma axis {n J : ℕ} {L U : ℕ → ℕ → ℕ} {X b c d : ℕ → ℝ} {lo : ℝ} (hb : ∀ j, 0 ≤ b j)
    (h1 : ∀ i < n, ∀ j < J,
      (L i j : ℝ) ≤ 16384 * (gL (b j) (c j) (X i) (X (i + 1)) + gL (b j) (d j) (X i) (X (i + 1))) ∧
      (L (i + 1) j : ℝ) ≤ 16384 * (gL (b j) (c j) (X (i + 1)) (X i) + gL (b j) (d j) (X (i + 1)) (X i)) ∧
      16384 * (gU (b j) (c j) (X i) (X (i + 1)) + gU (b j) (d j) (X i) (X (i + 1))) ≤ U i j ∧
      16384 * (gU (b j) (c j) (X (i + 1)) (X i) + gU (b j) (d j) (X (i + 1)) (X i)) ≤ U (i + 1) j)
    (h2 : ∀ j < J, lo ≤ c j ∧ c j ≤ X n ∧ lo ≤ d j ∧ d j ≤ X n ∧ L (n + 1) j = 0 ∧
      16384 * (gO (b j) (c j) lo (X n) + gO (b j) (d j) lo (X n)) ≤ U (n + 1) j) (x : ℝ) (hx : X 0 ≤ x ∨ x ≤ lo) :
    Ax (n + 2) J L U fun j => 16384 * (exp (-b j * (x - c j) ^ 2) + exp (-b j * (x - d j) ^ 2)) := by
  by_cases o : x ≤ lo ∨ X n ≤ x
  --> o : x ≤ lo ∨ X n ≤ x
  · refine Ax.mk' (fun j => by positivity) (i := n + 1) (k := n + 1) (θ := 0) (by omega) (by omega) le_rfl (by simp) fun j hj => ?_
    --> j : ℕ;  hj : j < J
    --> ⊢ (1 - 0) * ↑(L (n + 1) j) + 0 * ↑(L (n + 1) j) ≤ … ∧ 16384 * (rexp (-b j * (x - c j) ^ 2) + rexp (-b j * (x - d j) ^ 2)) ≤ (1 - 0) * ↑(U (n + 1) j) + 0 * ↑(U (n + 1) j)
    obtain ⟨a1, a2, a3, a4, a5, a6⟩ := h2 j hj
    --> a1 : lo ≤ c j;  a2 : c j ≤ X n;  a3 : lo ≤ d j;  a4 : d j ≤ X n;  a5 : L (n + 1) j = 0
    --> a6 : 16384 * (gO (b j) (c j) lo (X n) + gO (b j) (d j) lo (X n)) ≤ ↑(U (n + 1) j)
    refine ⟨by simp only [a5, Nat.cast_zero, mul_zero, add_zero]; positivity, ?_⟩
    --> ⊢ 16384 * (rexp (-b j * (x - c j) ^ 2) + rexp (-b j * (x - d j) ^ 2)) ≤ (1 - 0) * ↑(U (n + 1) j) + 0 * ↑(U (n + 1) j)
    linarith [le_gO (hb j) a1 a2 o, le_gO (hb j) a3 a4 o]
  --> o : ¬(x ≤ lo ∨ X n ≤ x)
  push Not at o
  --> o : lo < x ∧ x < X n
  obtain ⟨i, hi, p, q⟩ := cell X (hx.resolve_right o.1.not_ge) n o.2
  --> i : ℕ;  hi : i < n;  p : X i ≤ x;  q : x < X (i + 1)
  obtain ⟨s, θ, s0, t0, e, rfl⟩ := Icc_subset_segment (𝕜 := ℝ) ⟨p, q.le⟩
  --> s θ : ℝ;  s0 : 0 ≤ s;  t0 : 0 ≤ θ;  e : s + θ = 1
  --> hx : X 0 ≤ s • X i + θ • X (i + 1) ∨ s • X i + θ • X (i + 1) ≤ lo
  --> o : lo < s • X i + θ • X (i + 1) ∧ s • X i + θ • X (i + 1) < X n;  p : X i ≤ s • X i + θ • X (i + 1)
  --> q : s • X i + θ • X (i + 1) < X (i + 1)
  --> ⊢ Ax (n + 2) J L U fun j => 16384 * (rexp (-b j * (s • X i + θ • X (i + 1) - c j) ^ 2) + rexp (-b j * (s • X i + θ • X (i + 1) - d j) ^ 2))
  obtain rfl : s = 1 - θ := by linarith
  --> ⊢ Ax (n + 2) J L U fun j => 16384 * (rexp (-b j * ((1 - θ) • X i + θ • X (i + 1) - c j) ^ 2) + rexp (-b j * ((1 - θ) • X i + θ • X (i + 1) - d j) ^ 2))
  refine Ax.mk' (fun j => by positivity) (i := i) (k := i + 1) (by omega) (by omega) t0 s0 fun j hj => ?_
  --> j : ℕ;  hj : j < J
  --> ⊢ (1 - θ) * ↑(L i j) + θ * ↑(L (i + 1) j) ≤ … ∧ 16384 * (rexp (-b j * ((1 - θ) • X i + θ • X (i + 1) - c j) ^ 2) + rexp (-b j * ((1 - θ) • X i + θ • X (i + 1) - d j) ^ 2)) ≤ (1 - θ) * ↑(U i j) + θ * ↑(U (i + 1) j)
  obtain ⟨a1, a2, a3, a4⟩ := h1 i hi j hj
  --> a1 : ↑(L i j) ≤ 16384 * (gL (b j) (c j) (X i) (X (i + 1)) + gL (b j) (d j) (X i) (X (i + 1)))
  --> a2 : ↑(L (i + 1) j) ≤ 16384 * (gL (b j) (c j) (X (i + 1)) (X i) + gL (b j) (d j) (X (i + 1)) (X i))
  --> a3 : 16384 * (gU (b j) (c j) (X i) (X (i + 1)) + gU (b j) (d j) (X i) (X (i + 1))) ≤ ↑(U i j)
  --> a4 : 16384 * (gU (b j) (c j) (X (i + 1)) (X i) + gU (b j) (d j) (X (i + 1)) (X i)) ≤ ↑(U (i + 1) j)
  simp only [smul_eq_mul]
  --> ⊢ … ≤ 16384 * (rexp (-b j * ((1 - θ) * X i + θ * X (i + 1) - c j) ^ 2) + rexp (-b j * ((1 - θ) * X i + θ * X (i + 1) - d j) ^ 2)) ∧ 16384 * (rexp (-b j * ((1 - θ) * X i + θ * X (i + 1) - c j) ^ 2) + rexp (-b j * ((1 - θ) * X i + θ * X (i + 1) - d j) ^ 2)) ≤ …
  constructor
  --> ⊢ (1 - θ) * ↑(L i j) + θ * ↑(L (i + 1) j) ≤ 16384 * (rexp (-b j * ((1 - θ) * X i + θ * X (i + 1) - c j) ^ 2) + rexp (-b j * ((1 - θ) * X i + θ * X (i + 1) - d j) ^ 2))
  · linarith [mul_le_mul_of_nonneg_left a1 s0, mul_le_mul_of_nonneg_left a2 t0, gL_le (hb j) t0 s0 (c j) (X i) (X (i + 1)), gL_le (hb j) t0 s0 (d j) (X i) (X (i + 1))]
  --> ⊢ 16384 * (rexp (-b j * ((1 - θ) * X i + θ * X (i + 1) - c j) ^ 2) + rexp (-b j * ((1 - θ) * X i + θ * X (i + 1) - d j) ^ 2)) ≤ (1 - θ) * ↑(U i j) + θ * ↑(U (i + 1) j)
  · linarith [mul_le_mul_of_nonneg_left a3 s0, mul_le_mul_of_nonneg_left a4 t0, le_gU (hb j) t0 s0 (c j) (p.trans q.le), le_gU (hb j) t0 s0 (d j) (p.trans q.le)]

lemma tensor3 {m1 m2 m3 J J1 J2 K : ℕ} {L1 U1 L2 U2 L3 U3 : ℕ → ℕ → ℕ} {G1 G2 G3 : ℕ → ℝ} {p q : ℕ → ℕ}
    (A : Ax m1 J L1 U1 G1) (B : Ax m2 J L2 U2 G2) (C : Ax m3 J L3 U3 G3) (a : J1 ≤ J) (b : J2 ≤ J)
    (h : ∀ i < m1, ∀ k < m2, ∀ l < m3, ∑ j ∈ range J1, q j * U1 i j * U2 k j * U3 l j ≤ K + ∑ j ∈ range J2, p j * L1 i j * L2 k j * L3 l j) :
    ∑ j ∈ range J1, q j * G1 j * G2 j * G3 j ≤ K + ∑ j ∈ range J2, p j * G1 j * G2 j * G3 j := by
  refine C.2 J1 a J2 b _ _ _ (fun j => ?_) (fun j => ?_) fun l hl => B.2 J1 a J2 b (fun j => p j * G1 j * L3 l j) (fun j => q j * G1 j * U3 l j) K (fun j => ?_) (fun j => ?_) (fun k hk => ?_) |> fun h => by simpa only [mul_right_comm _ (G2 _)] using h
  --> j : ℕ  ⊢ 0 ≤ ↑(p j) * G1 j * G2 j
  any_goals (have := A.1 j; have := B.1 j; positivity)
  --> l : ℕ;  hl : l < m3;  k : ℕ;  hk : k < m2
  --> ⊢ ∑ j ∈ range J1, ↑(q j) * G1 j * ↑(U3 l j) * ↑(U2 k j) ≤ ↑K + ∑ j ∈ range J2, ↑(p j) * G1 j * ↑(L3 l j) * ↑(L2 k j)
  have := A.2 J1 a J2 b (fun j => p j * L3 l j * L2 k j) (fun j => q j * U3 l j * U2 k j) K (fun j => by positivity) (fun j => by positivity) fun i hi => by
    --> i : ℕ;  hi : i < m1
    --> ⊢ ∑ j ∈ range J1, ↑(q j) * ↑(U3 l j) * ↑(U2 k j) * ↑(U1 i j) ≤ ↑K + ∑ j ∈ range J2, ↑(p j) * ↑(L3 l j) * ↑(L2 k j) * ↑(L1 i j)
    have := (Nat.cast_le (α := ℝ)).2 (h i hi k hk l hl)
    --> this : ↑(∑ j ∈ range J1, q j * U1 i j * U2 k j * U3 l j) ≤ ↑(K + ∑ j ∈ range J2, p j * L1 i j * L2 k j * L3 l j)
    push_cast at this
    --> this : ∑ x ∈ range J1, ↑(q x) * ↑(U1 i x) * ↑(U2 k x) * ↑(U3 l x) ≤ ↑K + ∑ x ∈ range J2, ↑(p x) * ↑(L1 i x) * ↑(L2 k x) * ↑(L3 l x)
    simpa only [mul_assoc, mul_comm, mul_left_comm] using this
  --> this : ∑ j ∈ range J1, ↑(q j) * ↑(U3 l j) * ↑(U2 k j) * G1 j ≤ ↑K + ∑ j ∈ range J2, ↑(p j) * ↑(L3 l j) * ↑(L2 k j) * G1 j
  simpa only [mul_assoc, mul_comm, mul_left_comm] using this

lemma ra_pos (k) : 0 < ra k := lt_max_of_lt_right (by norm_num)
lemma inv_fit (h : Gr.Facts) {r : ℝ} (hr : 0 ≤ r) :
    1 / r ≤ 0.000125 * (1 / r ^ 2) + ∑ k ∈ range 18, rc k * exp (-ra k * r ^ 2) + 0.002 := by
  obtain ⟨h1, ⟨h2, h3⟩, h4, -⟩ := h
  --> h1 : ∀ k < 18, 0 ≤ rc k;  h2 : rg 0 ≤ 125e-6;  h3 : 500 ≤ rg 17000
  --> h4 : ∀ i < 17000, 1 / rg i ≤ 125e-6 / rg (i + 1) ^ 2 + ∑ k ∈ range 18, rc k * rexp (-ra k * rg (i + 1) ^ 2) + 2e-3
  have S : 0 ≤ ∑ k ∈ range 18, rc k * exp (-ra k * r ^ 2) := sum_nonneg fun k hk => mul_nonneg (h1 k (mem_range.1 hk)) (exp_pos _).le
  have Q : 0 ≤ 1 / r ^ 2 := by positivity
  rcases hr.eq_or_lt with e | hr
  --> e : 0 = r
  · have : 1 / r = 0 := by simp [← e]
    linarith
  --> hr : 0 < r
  rcases lt_or_ge r (rg 0) with a | a
  --> a : r < rg 0
  · have : 1 / r = r * (1 / r ^ 2) := by field_simp
    nlinarith
  --> a : rg 0 ≤ r
  rcases le_or_gt (rg 17000) r with b | b
  --> b : rg 17000 ≤ r
  · have : 1 / r ≤ 0.002 := by rw [div_le_iff₀ hr]; /-> ⊢ 1 ≤ 2e-3 * r -/ linarith
    linarith
  --> b : r < rg 17000
  obtain ⟨i, hi, p, q⟩ := cell rg a _ b
  --> i : ℕ;  hi : i < 17000;  p : rg i ≤ r;  q : r < rg (i + 1)
  refine (one_div_le_one_div_of_le (exp_pos _) p).trans ((h4 i hi).trans ?_)
  --> ⊢ 125e-6 / rg (i + 1) ^ 2 + ∑ k ∈ range 18, rc k * rexp (-ra k * rg (i + 1) ^ 2) + 2e-3 ≤ …
  rw [mul_one_div]
  --> ⊢ … ≤ 125e-6 / r ^ 2 + … + 2e-3
  simp only [neg_mul]
  --> ⊢ 125e-6 / rg (i + 1) ^ 2 + ∑ x ∈ range 18, rc x * rexp (-(ra x * rg (i + 1) ^ 2)) + 2e-3 ≤ 125e-6 / r ^ 2 + ∑ x ∈ range 18, rc x * rexp (-(ra x * r ^ 2)) + 2e-3
  gcongr with k hk
  --> k : ℕ;  hk : k ∈ range 18  ⊢ 0 ≤ rc k
  exacts [h1 k (mem_range.1 hk), (ra_pos k).le]

lemma lowb (K : ℕ) (c α : ℕ → ℝ) (hα : ∀ k < K, 0 ≤ α k) {s a b : ℝ} (h1 : a ≤ s) (h2 : s ≤ b) :
    ∑ k ∈ range K, c k * exp (-α k * a) - |∑ k ∈ range K, c k * α k * exp (-α k * a)| * (b - a)
      - (∑ k ∈ range K, |c k| * α k ^ 2 * exp (-α k * a)) * (b - a) ^ 2 ≤ ∑ k ∈ range K, c k * exp (-α k * s) := by
  have d : 0 ≤ s - a := by linarith
  calc _ ≤ ∑ k ∈ range K, c k * exp (-α k * a) - (∑ k ∈ range K, c k * α k * exp (-α k * a)) * (s - a)
      - (∑ k ∈ range K, |c k| * α k ^ 2 * exp (-α k * a)) * (s - a) ^ 2 := by
        gcongr _ - ?_ * ?_ - _ * ?_ ^ 2
        --> ⊢ ∑ k ∈ range K, c k * α k * rexp (-α k * a) ≤ |∑ k ∈ range K, c k * α k * rexp (-α k * a)|
        exacts [le_abs_self _, by linarith, by linarith]
    _ ≤ _ := by
      simp only [sum_mul, ← sum_sub_distrib]
      --> ⊢ ∑ x ∈ range K, (c x * rexp (-α x * a) - c x * α x * rexp (-α x * a) * (s - a) - |c x| * α x ^ 2 * rexp (-α x * a) * (s - a) ^ 2) ≤ …
      refine sum_le_sum fun k hk => ?_
      --> k : ℕ;  hk : k ∈ range K
      --> ⊢ c k * rexp (-α k * a) - c k * α k * rexp (-α k * a) * (s - a) - |c k| * α k ^ 2 * rexp (-α k * a) * (s - a) ^ 2 ≤ c k * rexp (-α k * s)
      have x0 := mul_nonneg (hα k (mem_range.1 hk)) d
      --> x0 : 0 ≤ α k * (s - a)
      rw [show -α k * s = -α k * a + -(α k * (s - a)) by ring, exp_add]
      --> ⊢ … ≤ c k * (rexp (-α k * a) * rexp (-(α k * (s - a))))
      have key : ∀ x : ℝ, 0 ≤ x → c k - c k * x - |c k| * x ^ 2 ≤ c k * exp (-x) := fun x hx => by
        --> x : ℝ;  hx : 0 ≤ x  ⊢ c k - c k * x - |c k| * x ^ 2 ≤ c k * rexp (-x)
        have a1 := add_one_le_exp (-x)
        --> a1 : -x + 1 ≤ rexp (-x)
        have a2 : exp (-x) * (x + 1) ≤ 1 := by
          rw [exp_neg, inv_mul_le_iff₀ (exp_pos x), mul_one]; /-> ⊢ x + 1 ≤ rexp x -/ exact add_one_le_exp x
        have a3 : exp (-x) ≤ 1 - x + x ^ 2 := by nlinarith
        nlinarith [neg_abs_le (c k), abs_nonneg (c k)]
      linarith [mul_le_mul_of_nonneg_left (key _ x0) (exp_pos (-α k * a)).le]
end
end

-- Module Co
section
open QM Finset Real Numerics
noncomputable section
theorem gA_pos (x : ℝ) : 0 < gA x := lt_max_of_lt_right (by norm_num)
def ptf (f : ℕ → ℕ → ℝ) (i : ℕ) : Pt := ⟨f i 0, f i 1, f i 2⟩
def fam (f : ℕ → ℕ → ℝ) (i : ℕ) : Pm := ⟨gA (f i 3), ptf f i, gA_pos _⟩
theorem nZ_pos (A : ℕ) : 0 < nZ A := by unfold nZ; /-> ⊢ 0 < if A = 0 then 4 else if A = 1 then 7 else 1 -/ split_ifs <;> norm_num
theorem nZ_sum : ∑ A ∈ range 5, nZ A = 14 := by norm_num [sum_range_succ, nZ]
theorem sum_blk {β : Type*} [AddCommMonoid β] (k n : ℕ) (f : ℕ → β) : ∑ i ∈ range (k * n), f i = ∑ j ∈ range n, ∑ s ∈ range k, f (k * j + s) := by
  induction n with
  | zero => simp
  | succ n ih => rw [Nat.mul_succ, sum_range_add, ih, sum_range_succ]
end
end

-- Module S4
section
open QM Finset Real Numerics
noncomputable section
def s2 (n : ℕ) (f : ℕ → ℕ → ℝ) : ℝ := ∑ p ∈ range n, ∑ q ∈ range n, f p q
def s4 (n : ℕ) (f : ℕ → ℕ → ℕ → ℕ → ℝ) : ℝ := ∑ p ∈ range n, ∑ q ∈ range n, ∑ r ∈ range n, ∑ s ∈ range n, f p q r s
lemma scg {n : ℕ} {f g : ℕ → ℝ} (h : ∀ i < n, f i = g i) : ∑ i ∈ range n, f i = ∑ i ∈ range n, g i :=
  sum_congr rfl fun i hi => h i (mem_range.1 hi)
lemma s2_congr {n f g} (h : ∀ p < n, ∀ q < n, f p q = g p q) : s2 n f = s2 n g :=
  scg fun p hp => scg (h p hp)
lemma s4_congr {n f g} (h : ∀ p < n, ∀ q < n, ∀ r < n, ∀ s < n, f p q r s = g p q r s) : s4 n f = s4 n g :=
  scg fun p hp => scg fun q hq => scg fun r hr => scg (h p hp q hq r hr)
lemma s2_12 (n f) : s2 n f = s2 n fun p q => f q p := sum_comm
lemma s4_12 (n f) : s4 n f = s4 n fun p q r s => f q p r s := sum_comm
lemma s4_23 (n f) : s4 n f = s4 n fun p q r s => f p r q s := scg fun _ _ => sum_comm
lemma s4_34 (n f) : s4 n f = s4 n fun p q r s => f p q s r := scg fun _ _ => scg fun _ _ => sum_comm
lemma s4_T (n f) : s4 n f = s4 n fun p q r s => f r s p q :=
  (s4_23 _ _).trans <| (s4_12 _ _).trans <| (s4_34 _ _).trans (s4_23 _ _)
lemma s4_X (n f) : s4 n f = s4 n fun p q r s => f q p s r := (s4_12 _ _).trans (s4_34 _ _)
lemma s2_add (n) (f g : ℕ → ℕ → ℝ) : s2 n (fun p q => f p q + g p q) = s2 n f + s2 n g := by simp only [s2, sum_add_distrib]
lemma s2_sub (n) (f g : ℕ → ℕ → ℝ) : s2 n (fun p q => f p q - g p q) = s2 n f - s2 n g := by simp only [s2, sum_sub_distrib]
lemma s2_mul (n c) (f : ℕ → ℕ → ℝ) : s2 n (fun p q => c * f p q) = c * s2 n f := by simp only [s2, mul_sum]
lemma s4_add (n) (f g : ℕ → ℕ → ℕ → ℕ → ℝ) : s4 n (fun p q r s => f p q r s + g p q r s) = s4 n f + s4 n g := by simp only [s4, sum_add_distrib]
lemma s4_sub (n) (f g : ℕ → ℕ → ℕ → ℕ → ℝ) : s4 n (fun p q r s => f p q r s - g p q r s) = s4 n f - s4 n g := by simp only [s4, sum_sub_distrib]
lemma s4_mul (n c) (f : ℕ → ℕ → ℕ → ℕ → ℝ) : s4 n (fun p q r s => c * f p q r s) = c * s4 n f := by simp only [s4, mul_sum]
lemma s2_sum (n m) (f : ℕ → ℕ → ℕ → ℝ) : s2 n (fun p q => ∑ k ∈ range m, f k p q) = ∑ k ∈ range m, s2 n (f k) := by
  induction m with
  | zero => simp [s2]
  | succ m ih => simp only [sum_range_succ, s2_add, ih]
lemma s4_sum (n m) (f : ℕ → ℕ → ℕ → ℕ → ℕ → ℝ) : s4 n (fun p q r s => ∑ k ∈ range m, f k p q r s) = ∑ k ∈ range m, s4 n (f k) := by
  induction m with
  | zero => simp [s4]
  | succ m ih => simp only [sum_range_succ, s4_add, ih]
lemma sum_inv {n : ℕ} (σ : ℕ → ℕ) (h : ∀ i < n, σ i < n ∧ σ (σ i) = i) (f : ℕ → ℝ) : ∑ i ∈ range n, f i = ∑ i ∈ range n, f (σ i) := by
  apply sum_nbij' σ σ <;> intro i hi <;> have := h i (by simpa using hi) <;> simp [this]
end
end

-- Module Fk
section
open QM Finset Fock FockSpace RealInnerProductSpace
noncomputable section
structure Orb where
  f : ℕ → Space → ℝ
  rp : ∀ p, Rapid (f p)
def Nop : Module.End ℝ Fock := number 0 (fun _ => 1) + number 1 (fun _ => 1)
lemma rank1 (n : ℕ) (X : ℕ → ℕ → ℝ) (x : ℝ) (u : ℕ → ℕ → Fock) (v : Fock) :
    0 ≤ s4 n (fun p q r s => X p q*X r s*⟪u p q,u r s⟫) - 2*s2 n (fun p q => x*X p q*⟪u p q,v⟫) + x^2*⟪v,v⟫ := by
  have h := real_inner_self_nonneg (x := (∑ p ∈ range n, ∑ q ∈ range n, X p q • u p q) - x • v)
  --> h : 0 ≤ ⟪∑ p ∈ range n, ∑ q ∈ range n, X p q • u p q - x • v, ∑ p ∈ range n, ∑ q ∈ range n, X p q • u p q - x • v⟫
  rw [real_inner_sub_sub_self] at h
  --> h : 0 ≤ ⟪…, …⟫ - 2 * ⟪∑ p ∈ range n, ∑ q ∈ range n, X p q • u p q, x • v⟫ + ⟪x • v, x • v⟫
  refine h.trans_eq ?_
  --> ⊢ ⟪∑ p ∈ range n, ∑ q ∈ range n, X p q • u p q, ∑ p ∈ range n, ∑ q ∈ range n, X p q • u p q⟫ - 2 * ⟪∑ p ∈ range n, ∑ q ∈ range n, X p q • u p q, x • v⟫ + ⟪x • v, x • v⟫ = …
  congr 1
  --> ⊢ ⟪∑ p ∈ range n, ∑ q ∈ range n, X p q • u p q, ∑ p ∈ range n, ∑ q ∈ range n, X p q • u p q⟫ - 2 * ⟪∑ p ∈ range n, ∑ q ∈ range n, X p q • u p q, x • v⟫ = (s4 n fun p q r s => X p q * X r s * ⟪u p q, u r s⟫) - 2 * s2 n fun p q => x * X p q * ⟪u p q, v⟫
  · congr 1
    --> ⊢ ⟪∑ p ∈ range n, ∑ q ∈ range n, X p q • u p q, ∑ p ∈ range n, ∑ q ∈ range n, X p q • u p q⟫ = s4 n fun p q r s => X p q * X r s * ⟪u p q, u r s⟫
    · simp only [sum_inner]
      --> ⊢ ∑ x ∈ range n, ∑ i ∈ range n, ⟪X x i • u x i, …⟫ = …
      simp only [inner_sum, real_inner_smul_right]
      --> ⊢ ∑ x ∈ range n, ∑ x_1 ∈ range n, ∑ x_2 ∈ range n, ∑ x_3 ∈ range n, X x_2 x_3 * ⟪X x x_1 • u x x_1, u x_2 x_3⟫ = …
      simp only [real_inner_smul_left]
      --> ⊢ ∑ x ∈ range n, ∑ x_1 ∈ range n, ∑ x_2 ∈ range n, ∑ x_3 ∈ range n, X x_2 x_3 * (X x x_1 * ⟪u x x_1, u x_2 x_3⟫) = …
      exact s4_congr fun _ _ _ _ _ _ _ _ => by ring
    --> ⊢ 2 * ⟪∑ p ∈ range n, ∑ q ∈ range n, X p q • u p q, x • v⟫ = 2 * s2 n fun p q => x * X p q * ⟪u p q, v⟫
    · congr 1
      --> ⊢ ⟪∑ p ∈ range n, ∑ q ∈ range n, X p q • u p q, x • v⟫ = s2 n fun p q => x * X p q * ⟪u p q, v⟫
      simp only [sum_inner]
      --> ⊢ ∑ x_1 ∈ range n, ∑ i ∈ range n, ⟪X x_1 i • u x_1 i, x • v⟫ = s2 n fun p q => x * X p q * ⟪u p q, v⟫
      exact s2_congr fun _ _ _ _ => by simp only [real_inner_smul_left, real_inner_smul_right]; /-> x✝² : x✝³ < n;  x✝ : x✝¹ < n  ⊢ x * (X x✝³ x✝¹ * ⟪u x✝³ x✝¹, v⟫) = x * X x✝³ x✝¹ * ⟪u x✝³ x✝¹, v⟫ -/ ring
  --> ⊢ ⟪x • v, x • v⟫ = x ^ 2 * ⟪v, v⟫
  · simp only [real_inner_smul_left, real_inner_smul_right]; /-> ⊢ x * (x * ⟪v, v⟫) = x ^ 2 * ⟪v, v⟫ -/ ring
lemma in2 (n : ℕ) (x : ℕ → ℝ) (u : ℕ → Fock) :
    s2 n (fun p r => x p*x r*⟪u p,u r⟫) = ⟪∑ p ∈ range n, x p • u p, ∑ p ∈ range n, x p • u p⟫ := by
  simp only [sum_inner]
  --> ⊢ (s2 n fun p r => x p * x r * ⟪u p, u r⟫) = ∑ i ∈ range n, ⟪x i • u i, ∑ p ∈ range n, x p • u p⟫
  simp only [inner_sum]
  --> ⊢ (s2 n fun p r => x p * x r * ⟪u p, u r⟫) = ∑ x_1 ∈ range n, ∑ i ∈ range n, ⟪x x_1 • u x_1, x i • u i⟫
  exact s2_congr fun _ _ _ _ => by simp only [real_inner_smul_left, real_inner_smul_right]; /-> x✝² : x✝³ < n;  x✝ : x✝¹ < n  ⊢ x x✝³ * x x✝¹ * ⟪u x✝³, u x✝¹⟫ = x x✝¹ * (x x✝³ * ⟪u x✝³, u x✝¹⟫) -/ ring
namespace Orb
variable (o : Orb) (Φ : Fock)
def d (s p : ℕ) := destroy s (o.f p)
def c (s p : ℕ) := create s (o.f p)
def S (p q : ℕ) : ℝ := ∫ y, o.f p y*o.f q y
lemma S_c (p q) : o.S p q = o.S q p := by simp only [S, mul_comm]
def g (p q : ℕ) : ℝ := ∑ s ∈ range 2, ⟪o.d s p Φ, o.d s q Φ⟫
lemma g_c (p q) : o.g Φ p q = o.g Φ q p := scg fun _ _ => real_inner_comm _ _
def G (p q r u : ℕ) : ℝ := ∑ s ∈ range 2, ∑ t ∈ range 2, ⟪o.d t q (o.d s p Φ), o.d t u (o.d s r Φ)⟫
lemma cl (s p) (A B : Fock) : ⟪o.c s p A, B⟫ = ⟪A, o.d s p B⟫ := inner_create s A B
lemma cr (s p) (A B : Fock) : ⟪B, o.c s p A⟫ = ⟪o.d s p B, A⟫ := by rw [real_inner_comm, cl, real_inner_comm]
lemma dc (s p t q) : o.d s p (o.c t q Φ) = (if s = t then o.S p q else 0) • Φ - o.c t q (o.d s p Φ) :=
  destroy_create s t Φ (o.rp p) (o.rp q)
lemma dd (s p t q) : o.d s p (o.d t q Φ) = - o.d t q (o.d s p Φ) := destroy_destroy s t Φ
lemma cc (s p t q) (A B : Fock) : ⟪o.c s p A, o.c t q B⟫ = (if s = t then o.S p q else 0)*⟪A,B⟫ - ⟪o.d t q A, o.d s p B⟫ := by
  rw [cl, dc, inner_sub_right, real_inner_smul_right, cr]
lemma dcdc (s p t q r u) : ⟪o.d s p (o.c t q Φ), o.d s r (o.c t u Φ)⟫ =
    (if s = t then o.S p q*o.S r u*⟪Φ,Φ⟫ - o.S p q*⟪o.d s u Φ, o.d s r Φ⟫ - o.S r u*⟪o.d s p Φ, o.d s q Φ⟫ else 0)
    + o.S q u*⟪o.d s p Φ, o.d s r Φ⟫ - ⟪o.d t u (o.d s p Φ), o.d t q (o.d s r Φ)⟫ := by
  simp only [dc, inner_sub_left, inner_sub_right, real_inner_smul_left, real_inner_smul_right]
  --> ⊢ (if s = t then o.S r u else 0) * ((if s = t then o.S p q else 0) * ⟪Φ, Φ⟫) - (if s = t then o.S r u else 0) * ⟪(o.c t q) ((o.d s p) Φ), Φ⟫ - ((if s = t then o.S p q else 0) * ⟪Φ, (o.c t u) ((o.d s r) Φ)⟫ - ⟪(o.c t q) ((o.d s p) Φ), (o.c t u) ((o.d s r) Φ)⟫) = …
  rw [cc, cl, cr]
  --> ⊢ … - (if s = t then o.S r u else 0) * ⟪(o.d s p) Φ, (o.d t q) Φ⟫ - ((if s = t then o.S p q else 0) * ⟪(o.d t u) Φ, (o.d s r) Φ⟫ - ((if t = t then o.S q u else 0) * ⟪(o.d s p) Φ, (o.d s r) Φ⟫ - …)) = (if s = t then o.S p q * o.S r u * ⟪Φ, Φ⟫ - o.S p q * ⟪(o.d s u) Φ, (o.d s r) Φ⟫ - o.S r u * ⟪(o.d s p) Φ, (o.d s q) Φ⟫ else 0) + o.S q u * ⟪(o.d s p) Φ, (o.d s r) Φ⟫ - ⟪(o.d t u) ((o.d s p) Φ), (o.d t q) ((o.d s r) Φ)⟫
  by_cases h : s = t
  --> h : s = t
  · subst h; simp only [if_true]; /-> ⊢ o.S r u * (o.S p q * ⟪Φ, Φ⟫) - … - (o.S p q * ⟪(o.d s u) Φ, (o.d s r) Φ⟫ - (… - ⟪(o.d s u) ((o.d s p) Φ), (o.d s q) ((o.d s r) Φ)⟫)) = o.S p q * o.S r u * ⟪Φ, Φ⟫ - o.S p q * ⟪(o.d s u) Φ, (o.d s r) Φ⟫ - o.S r u * ⟪(o.d s p) Φ, (o.d s q) Φ⟫ + o.S q u * ⟪(o.d s p) Φ, (o.d s r) Φ⟫ - ⟪(o.d s u) ((o.d s p) Φ), (o.d s q) ((o.d s r) Φ)⟫ -/ ring
  --> h : ¬s = t
  · simp only [h, if_true, if_false]; /-> ⊢ 0 * (0 * ⟪Φ, Φ⟫) - 0 * ⟪(o.d s p) Φ, (o.d t q) Φ⟫ - (0 * ⟪(o.d t u) Φ, (o.d s r) Φ⟫ - (… - …)) = 0 + o.S q u * ⟪(o.d s p) Φ, (o.d s r) Φ⟫ - ⟪(o.d t u) ((o.d s p) Φ), (o.d t q) ((o.d s r) Φ)⟫ -/ ring
def u0 (p q) := o.c 0 p (o.d 0 q Φ) + o.c 1 p (o.d 1 q Φ)
def u1 (p q) := o.c 0 p (o.d 0 q Φ) - o.c 1 p (o.d 1 q Φ)
lemma r2 (f : ℕ → ℝ) : ∑ s ∈ range 2, f s = f 0 + f 1 := by simp [sum_range_succ]
lemma i0 (p q r s) : ⟪o.u0 Φ p q, o.u0 Φ r s⟫ = o.S p r*o.g Φ q s + o.G Φ q r p s := by
  simp only [u0, g, G, r2, inner_add_left, inner_add_right, cc, fun a b => o.dd Φ a p b s, inner_neg_right, if_true, zero_ne_one, one_ne_zero, if_false]
  ring
lemma i0' (p q) : ⟪o.u0 Φ p q, Φ⟫ = o.g Φ p q := by
  rw [g_c]; /-> ⊢ ⟪o.u0 Φ p q, Φ⟫ = o.g Φ q p -/ simp only [u0, g, r2, inner_add_left, cl]
lemma i1 (p q r s) : 3/2*o.S p r*o.g Φ q s - o.G Φ q r s p - o.G Φ q r p s/2 = 1/2*⟪o.u1 Φ p q, o.u1 Φ r s⟫ +
    ⟪o.c 0 p (o.d 1 q Φ), o.c 0 r (o.d 1 s Φ)⟫ + ⟪o.c 1 p (o.d 0 q Φ), o.c 1 r (o.d 0 s Φ)⟫ := by
  simp only [u1, g, G, r2, inner_sub_left, inner_sub_right, cc, fun a b => o.dd Φ a p b s, inner_neg_right, if_true, zero_ne_one, one_ne_zero, if_false]
  ring
variable {Φ}
lemma i2 (h : ⟪Φ,Φ⟫ = 1) (p q r s) : 4*o.S p r*o.S q s - 2*o.S p s*o.S r q - 2*o.S p r*o.g Φ s q - 2*o.S q s*o.g Φ r p
    + o.S p s*o.g Φ r q + o.S r q*o.g Φ s p + o.G Φ r s p q =
    ∑ a ∈ range 2, ∑ b ∈ range 2, ⟪o.c a p (o.c b q Φ), o.c a r (o.c b s Φ)⟫ := by
  simp only [g, G, r2, cc, dcdc, h, if_true, zero_ne_one, one_ne_zero, if_false]
  ring
lemma G_T (p q r s) : o.G Φ r s p q = o.G Φ p q r s := scg fun _ _ => scg fun _ _ => real_inner_comm _ _
lemma G_X (p q r s) : o.G Φ q p s r = o.G Φ p q r s := by
  unfold G; rw [sum_comm]
  --> ⊢ ∑ y ∈ range 2, ∑ x ∈ range 2, ⟪(o.d y p) ((o.d x q) Φ), (o.d y r) ((o.d x s) Φ)⟫ = ∑ s_1 ∈ range 2, ∑ t ∈ range 2, ⟪(o.d t q) ((o.d s_1 p) Φ), (o.d t s) ((o.d s_1 r) Φ)⟫
  exact scg fun a _ => scg fun b _ => by rw [o.dd Φ a p, o.dd Φ a r, inner_neg_neg]
lemma i3 (h : ⟪Φ,Φ⟫ = 1) (p r) : 2*o.S p r - o.g Φ p r = ∑ a ∈ range 2, ⟪o.c a p Φ, o.c a r Φ⟫ := by
  rw [g_c]; simp only [g, r2, cc, h, if_true]; /-> ⊢ 2 * o.S p r - (⟪(o.d 0 r) Φ, (o.d 0 p) Φ⟫ + ⟪(o.d 1 r) Φ, (o.d 1 p) Φ⟫) = o.S p r * 1 - ⟪(o.d 0 r) Φ, (o.d 0 p) Φ⟫ + (o.S p r * 1 - ⟪(o.d 1 r) Φ, (o.d 1 p) Φ⟫) -/ ring
lemma i4 (h : ⟪Φ,Φ⟫ = 1) (p q r) : ∑ a ∈ range 2, ∑ t ∈ range 2, ⟪o.d t q (o.c a p Φ), o.d t q (o.c a r Φ)⟫ =
    2*o.S q p*o.S q r - o.S q p*o.g Φ r q - o.S q r*o.g Φ q p + 2*o.S p r*o.g Φ q q - o.G Φ p q r q := by
  rw [← G_T, ← G_X]
  --> ⊢ … = … - o.G Φ q r q p
  simp only [g, G, r2, dcdc, h, if_true, zero_ne_one, one_ne_zero, if_false]
  ring
lemma N_d (h : Nop Φ = (14:ℝ) • Φ) {a} (ha : a < 2) (p) : Nop (o.d a p Φ) = (13:ℝ) • o.d a p Φ := by
  have e := congrArg (o.d a p) h
  --> e : (o.d a p) (Nop Φ) = (o.d a p) (14 • Φ)
  simp only [Nop, LinearMap.add_apply, map_add, map_smul, d] at e ⊢
  --> e : (destroy a (o.f p)) ((number 0 fun x => 1) Φ) + (destroy a (o.f p)) ((number 1 fun x => 1) Φ) = 14 • (destroy a (o.f p)) Φ
  --> ⊢ (number 0 fun x => 1) ((destroy a (o.f p)) Φ) + (number 1 fun x => 1) ((destroy a (o.f p)) Φ) = 13 • (destroy a (o.f p)) Φ
  simp only [fun s => number_destroy s a Φ (o.rp p) measurable_const (fun _ => le_refl |(1:ℝ)|), one_mul]
  --> ⊢ ((destroy a (o.f p)) ((number 0 fun x => 1) Φ) - if a = 0 then (destroy a fun y => o.f p y) Φ else 0) + ((destroy a (o.f p)) ((number 1 fun x => 1) Φ) - if a = 1 then (destroy a fun y => o.f p y) Φ else 0) = 13 • (destroy a (o.f p)) Φ
  interval_cases a <;> simp only [if_true, zero_ne_one, one_ne_zero, if_false] <;> linear_combination (norm := module) e
lemma N_c (h : Nop Φ = (14:ℝ) • Φ) {a} (ha : a < 2) (p) : Nop (o.c a p Φ) = (15:ℝ) • o.c a p Φ := by
  have e := congrArg (o.c a p) h
  --> e : (o.c a p) (Nop Φ) = (o.c a p) (14 • Φ)
  simp only [Nop, LinearMap.add_apply, map_add, map_smul, c] at e ⊢
  --> e : (create a (o.f p)) ((number 0 fun x => 1) Φ) + (create a (o.f p)) ((number 1 fun x => 1) Φ) = 14 • (create a (o.f p)) Φ
  --> ⊢ (number 0 fun x => 1) ((create a (o.f p)) Φ) + (number 1 fun x => 1) ((create a (o.f p)) Φ) = 15 • (create a (o.f p)) Φ
  simp only [fun s => number_create s a Φ (o.rp p) measurable_const (fun _ => le_refl |(1:ℝ)|), one_mul]
  --> ⊢ ((create a (o.f p)) ((number 0 fun x => 1) Φ) + if a = 0 then (create a fun y => o.f p y) Φ else 0) + ((create a (o.f p)) ((number 1 fun x => 1) Φ) + if a = 1 then (create a fun y => o.f p y) Φ else 0) = 15 • (create a (o.f p)) Φ
  interval_cases a <;> simp only [if_true, zero_ne_one, one_ne_zero, if_false] <;> linear_combination (norm := module) e
def Sub (n : ℕ) := ∀ x : ℕ → ℝ, ∑ i ∈ range n, ∑ j ∈ range n, x i*o.S i j*x j ≤ ∑ i ∈ range n, x i^2
lemma bes {n} (h : o.Sub n) (s) (A : Fock) : ∑ q ∈ range n, ⟪o.d s q A, o.d s q A⟫ ≤ ⟪A, number s (fun _ => 1) A⟫ := by
  have bd := (Bounded.const (X := Space) 1).onSpin s
  --> bd : Bounded (onSpin s fun x => 1)
  have hF (p) := tame_orbital ⟨s,0⟩ (o.rp p)
  --> hF : ∀ (p : ℕ), Tame (tag { spin := s, copy := 0 } (o.f p))
  refine sum_remove_le A (fun p _ => hF p) bd fun w hw => ?_
  --> w : Label × Space → ℝ;  hw : Tame w
  --> ⊢ ∑ i ∈ range n, (∫ (y : Label × Space), tag { spin := s, copy := 0 } (o.f i) y * w y) ^ 2 ≤ ∫ (y : Label × Space), onSpin s (fun x => 1) y * w y * w y
  refine le_of_eq_of_le (sum_congr rfl fun p hp => ?_) ((bessel_of_gram_le (range n) (fun p _ => (hF p).memLp) ?_ (bd.mul_tame hw).memLp).trans_eq ?_)
  --> p : ℕ;  hp : p ∈ range n
  --> ⊢ (∫ (y : Label × Space), tag { spin := s, copy := 0 } (o.f p) y * w y) ^ 2 = (∫ (x : Label × Space), tag { spin := s, copy := 0 } (o.f p) x * (onSpin s (fun x => 1) x * w x)) ^ 2
  · congr 2; ext z
    --> z : Label × Space
    --> ⊢ tag { spin := s, copy := 0 } (o.f p) z * w z = tag { spin := s, copy := 0 } (o.f p) z * (onSpin s (fun x => 1) z * w z)
    by_cases e : z.1 = ⟨s,0⟩ <;> simp [tag, onSpin, e]
  --> ⊢ ∀ (c : ℕ → ℝ), ∑ i ∈ range n, ∑ j ∈ range n, (c i * ∫ (x : Label × Space), tag { spin := s, copy := 0 } (o.f i) x * tag { spin := s, copy := 0 } (o.f j) x) * c j ≤ ∑ i ∈ range n, c i ^ 2
  · intro x
    --> x : ℕ → ℝ  ⊢ ∑ i ∈ range n, ∑ j ∈ range n, (x i * …) * x j ≤ ∑ i ∈ range n, x i ^ 2
    refine le_of_eq_of_le (scg fun i _ => scg fun j _ => ?_) (h x)
    --> i : ℕ;  x✝¹ : i < n;  j : ℕ;  x✝ : j < n  ⊢ … = x i * o.S i j * x j
    rw [integral_tag (volume_label _)]; /-> ⊢ (x i * ∫ (y : Space), o.f i y * tag { spin := s, copy := 0 } (o.f j) ({ spin := s, copy := 0 }, y)) * x j = x i * o.S i j * x j -/ simp [tag, S]
  --> ⊢ ∫ (x : Label × Space), (onSpin s (fun x => 1) x * w x) ^ 2 = …
  · simp +contextual [onSpin, sq]
lemma bes2 {n} (h : o.Sub n) {m : ℝ} (u : ℕ → ℕ → Fock) (hu : ∀ a < 2, ∀ p, Nop (u a p) = m • u a p) (x : ℕ → ℝ) :
    0 ≤ s2 n fun p r => x p*x r*(m*∑ a ∈ range 2, ⟪u a p,u a r⟫ - ∑ q ∈ range n, ∑ a ∈ range 2, ∑ t ∈ range 2, ⟪o.d t q (u a p), o.d t q (u a r)⟫) := by
  have k (a) (ha : a < 2) : 0 ≤ m*s2 n (fun p r => x p*x r*⟪u a p,u a r⟫) - ∑ t ∈ range 2, ∑ q ∈ range n, s2 n fun p r => x p*x r*⟪o.d t q (u a p), o.d t q (u a r)⟫ := by
    simp only [in2, r2]
    --> ⊢ 0 ≤ m * ⟪∑ p ∈ range n, x p • u a p, ∑ p ∈ range n, x p • u a p⟫ - (∑ x_1 ∈ range n, ⟪∑ p ∈ range n, x p • (o.d 0 x_1) (u a p), ∑ p ∈ range n, x p • (o.d 0 x_1) (u a p)⟫ + ∑ x_1 ∈ range n, ⟪∑ p ∈ range n, x p • (o.d 1 x_1) (u a p), ∑ p ∈ range n, x p • (o.d 1 x_1) (u a p)⟫)
    set A := ∑ p ∈ range n, x p • u a p with hA
    --> ⊢ 0 ≤ m * ⟪A, A⟫ - …
    have e : Nop A = m • A := by simp only [hA, map_sum, map_smul, hu a ha, smul_sum, smul_comm m]
    have e2 (t q) : ∑ p ∈ range n, x p • o.d t q (u a p) = o.d t q A := by simp only [hA, map_sum, map_smul]
    have e3 := congrArg (fun B => ⟪A,B⟫) e
    --> e3 : ⟪A, Nop A⟫ = ⟪A, m • A⟫
    simp only [Nop, LinearMap.add_apply, inner_add_right, real_inner_smul_right] at e3
    --> e3 : ⟪A, (number 0 fun x => 1) A⟫ + ⟪A, (number 1 fun x => 1) A⟫ = m * ⟪A, A⟫
    simp only [e2]
    --> ⊢ 0 ≤ m * ⟪A, A⟫ - (∑ x ∈ range n, ⟪(o.d 0 x) A, (o.d 0 x) A⟫ + ∑ x ∈ range n, ⟪(o.d 1 x) A, (o.d 1 x) A⟫)
    linarith [o.bes h 0 A, o.bes h 1 A]
  refine (add_nonneg (k 0 (by omega)) (k 1 (by omega))).trans_eq ?_
  --> ⊢ ((m * s2 n fun p r => x p * x r * ⟪u 0 p, u 0 r⟫) - ∑ t ∈ range 2, ∑ q ∈ range n, s2 n fun p r => x p * x r * ⟪(o.d t q) (u 0 p), (o.d t q) (u 0 r)⟫) + ((m * s2 n fun p r => x p * x r * ⟪u 1 p, u 1 r⟫) - ∑ t ∈ range 2, ∑ q ∈ range n, s2 n fun p r => x p * x r * ⟪(o.d t q) (u 1 p), (o.d t q) (u 1 r)⟫) = …
  simp only [← s2_sum, ← s2_mul, ← s2_sub, ← s2_add]
  --> ⊢ (s2 n fun p q => m * (x p * x q * ⟪u 0 p, u 0 q⟫) - ∑ k ∈ range 2, ∑ k_1 ∈ range n, x p * x q * ⟪(o.d k k_1) (u 0 p), (o.d k k_1) (u 0 q)⟫ + (m * (x p * x q * ⟪u 1 p, u 1 q⟫) - ∑ k ∈ range 2, ∑ k_1 ∈ range n, x p * x q * ⟪(o.d k k_1) (u 1 p), (o.d k k_1) (u 1 q)⟫)) = …
  refine s2_congr fun p _ r _ => ?_
  --> p : ℕ;  x✝¹ : p < n;  r : ℕ;  x✝ : r < n
  --> ⊢ m * (x p * x r * ⟪u 0 p, u 0 r⟫) - ∑ k ∈ range 2, ∑ k_1 ∈ range n, x p * x r * ⟪(o.d k k_1) (u 0 p), (o.d k k_1) (u 0 r)⟫ + (m * (x p * x r * ⟪u 1 p, u 1 r⟫) - ∑ k ∈ range 2, ∑ k_1 ∈ range n, x p * x r * ⟪(o.d k k_1) (u 1 p), (o.d k k_1) (u 1 r)⟫) = …
  simp only [r2, sum_add_distrib, ← mul_sum]; ring
end Orb
end
end

-- Module Fx
section
open QM Finset Real Numerics
noncomputable section
def dt (n:ℕ) (x y:ℕ→ℝ) : ℝ := ∑ i∈range n, x i*y i
def Good (n:ℕ) (Y R:ℕ→ℕ→ℝ) : Prop := ∀ x, ∃ z, bil n n Y x x ≤ 2*dt n x z - bil n n R z z
lemma bil_err {n:ℕ} {A B:ℕ→ℕ→ℝ} {e:ℝ} (h: ∀i<n,∀j<n,|A i j-B i j|≤e) (x y) :
    |bil n n A x y - bil n n B x y| ≤ n*e/2*(dt n x x+dt n y y) := by
  have : n*e/2*(dt n x x+dt n y y) = ∑ i∈range n,∑ j∈range n, e/2*(x i*x i+y j*y j) := by
    have k (i) : ∑ j∈range n, e/2*(x i*x i+y j*y j) = (n*e/2)*(x i*x i)+e/2*dt n y y := by
      rw [← mul_sum, sum_add_distrib, sum_const, card_range, nsmul_eq_mul, dt]; /-> ⊢ e / 2 * (↑n * (x i * x i) + ∑ x ∈ range n, y x * y x) = ↑n * e / 2 * (x i * x i) + e / 2 * ∑ i ∈ range n, y i * y i -/ ring
    simp only [k]; rw [sum_add_distrib, ← mul_sum, sum_const, card_range, nsmul_eq_mul]; unfold dt; /-> ⊢ ↑n * e / 2 * (∑ i ∈ range n, x i * x i + ∑ i ∈ range n, y i * y i) = ↑n * e / 2 * ∑ i ∈ range n, x i * x i + ↑n * (e / 2 * ∑ i ∈ range n, y i * y i) -/ ring
  rw [this]; simp only [bil, ← sum_sub_distrib]
  --> ⊢ |∑ x_1 ∈ range n, ∑ x_2 ∈ range n, (x x_1 * A x_1 x_2 * y x_2 - x x_1 * B x_1 x_2 * y x_2)| ≤ ∑ i ∈ range n, ∑ j ∈ range n, e / 2 * (x i * x i + y j * y j)
  refine (abs_sum_le_sum_abs _ _).trans (sum_le_sum fun i hi => (abs_sum_le_sum_abs _ _).trans (sum_le_sum fun j hj => ?_))
  --> i : ℕ;  hi : i ∈ range n;  j : ℕ;  hj : j ∈ range n
  --> ⊢ |x i * A i j * y j - x i * B i j * y j| ≤ e / 2 * (x i * x i + y j * y j)
  obtain ⟨a,b⟩ := abs_le.1 (h i (mem_range.1 hi) j (mem_range.1 hj))
  --> a : -e ≤ A i j - B i j;  b : A i j - B i j ≤ e
  have a' := sub_nonneg.2 a
  --> a' : 0 ≤ A i j - B i j - -e
  have b' := sub_nonneg.2 b
  --> b' : 0 ≤ e - (A i j - B i j)
  rw [abs_le]; constructor
  --> ⊢ -(e / 2 * (x i * x i + y j * y j)) ≤ x i * A i j * y j - x i * B i j * y j
  · nlinarith [mul_nonneg a' (sq_nonneg (x i+y j)), mul_nonneg b' (sq_nonneg (x i-y j))]
  --> ⊢ x i * A i j * y j - x i * B i j * y j ≤ e / 2 * (x i * x i + y j * y j)
  · nlinarith [mul_nonneg a' (sq_nonneg (x i-y j)), mul_nonneg b' (sq_nonneg (x i+y j))]
lemma bil_dc (n:ℕ) (d:ℝ) (x) : bil n n (fun i j => if i=j then d else 0) x x = d*dt n x x := by
  simp only [bil,dt,mul_sum]; refine sum_congr rfl fun i hi => ?_
  --> i : ℕ;  hi : i ∈ range n
  --> ⊢ ∑ x_1 ∈ range n, (x i * if i = x_1 then d else 0) * x x_1 = d * (x i * x i)
  simp only [mul_ite,ite_mul,mul_zero,zero_mul,sum_ite_eq,hi,if_true]; /-> ⊢ x i * d * x i = d * (x i * x i) -/ ring
lemma good_fix {n:ℕ} {R Y R' Y' P K:ℕ→ℕ→ℝ} {eR eY eP eK s:ℝ} (hs:0<s)
    (hR: ∀i<n,∀j<n,|R' i j-(R i j+if i=j then n*eR else 0)|≤eR)
    (hY: ∀i<n,∀j<n,|Y' i j-(Y i j+if i=j then n*eY+n*eP/2 else 0)|≤eY)
    (hP: ∀i<n,∀j<n,|P i j-∑k∈range n,R' i k*Y' j k|≤eP)
    (hK: ∀i<n,∀j<n,|K i j-(R' i j-(∑k∈range n,R' i k*P j k)-if i=j then n*eK+n*eP/2+s else 0)|≤eK)
    (ps: ∀z, 0≤bil n n K z z) : Good n Y R := by
  have key : ∀ z x : ℕ→ℝ, (∀k<n, x k=∑i∈range n,z i*R' i k) → s*dt n z z+bil n n Y x x≤dt n x z ∧ bil n n R z z≤dt n x z := by
    intro z x hx
    --> z x : ℕ → ℝ;  hx : ∀ k < n, x k = ∑ i ∈ range n, z i * R' i k
    have e1 : bil n n R' z z = dt n x z := by
      rw [bil,sum_comm]; /-> ⊢ ∑ y ∈ range n, ∑ x ∈ range n, z x * R' x y * z y = dt n x z -/ exact scg fun k hk => by rw [hx k hk,sum_mul]
    have e2 : ∀ (B:ℕ→ℕ→ℝ) y, bil n n (fun i j => ∑k∈range n,R' i k*B j k) z y = bil n n B y x := by
      intro B y; rw [bil,sum_comm]; refine scg fun j _ => ?_
      --> B : ℕ → ℕ → ℝ;  y : ℕ → ℝ;  j : ℕ;  x✝ : j < n
      --> ⊢ ∑ x ∈ range n, (z x * ∑ k ∈ range n, R' x k * B j k) * y j = ∑ j_1 ∈ range n, y j * B j j_1 * x j_1
      simp only [mul_sum,sum_mul]; rw [sum_comm]; refine scg fun k hk => ?_
      --> k : ℕ;  hk : k < n  ⊢ ∑ x ∈ range n, z x * (R' x k * B j k) * y j = y j * B j k * x k
      rw [hx k hk,mul_sum]; /-> ⊢ ∑ x ∈ range n, z x * (R' x k * B j k) * y j = ∑ i ∈ range n, y j * B j k * (z i * R' i k) -/ exact scg fun i _ => by ring
    have a := abs_le.1 (bil_err hR z z)
    --> a : -(↑n * eR / 2 * (dt n z z + dt n z z)) ≤ bil n n R' z z - bil n n (fun i j => R i j + if i = j then ↑n * eR else 0) z z ∧ bil n n R' z z - bil n n (fun i j => R i j + if i = j then ↑n * eR else 0) z z ≤ ↑n * eR / 2 * (dt n z z + dt n z z)
    have b := abs_le.1 (bil_err hY x x)
    --> b : -(↑n * eY / 2 * (dt n x x + dt n x x)) ≤ bil n n Y' x x - bil n n (fun i j => Y i j + if i = j then ↑n * eY + ↑n * eP / 2 else 0) x x ∧ bil n n Y' x x - bil n n (fun i j => Y i j + if i = j then ↑n * eY + ↑n * eP / 2 else 0) x x ≤ ↑n * eY / 2 * (dt n x x + dt n x x)
    have c := abs_le.1 (bil_err hP z x)
    --> c : -(↑n * eP / 2 * (dt n z z + dt n x x)) ≤ bil n n P z x - bil n n (fun i j => ∑ k ∈ range n, R' i k * Y' j k) z x ∧ bil n n P z x - bil n n (fun i j => ∑ k ∈ range n, R' i k * Y' j k) z x ≤ ↑n * eP / 2 * (dt n z z + dt n x x)
    have d := abs_le.1 (bil_err hK z z)
    --> d : -(↑n * eK / 2 * (dt n z z + dt n z z)) ≤ bil n n K z z - bil n n (fun i j => R' i j - ∑ k ∈ range n, R' i k * P j k - if i = j then ↑n * eK + ↑n * eP / 2 + s else 0) z z ∧ bil n n K z z - bil n n (fun i j => R' i j - ∑ k ∈ range n, R' i k * P j k - if i = j then ↑n * eK + ↑n * eP / 2 + s else 0) z z ≤ ↑n * eK / 2 * (dt n z z + dt n z z)
    simp only [bil_add,bil_sub,bil_dc,e1,e2] at a b c d
    --> a : … ≤ dt n x z - (bil n n R z z + ↑n * eR * dt n z z) ∧ dt n x z - (bil n n R z z + ↑n * eR * dt n z z) ≤ ↑n * eR / 2 * (dt n z z + dt n z z)
    --> b : … ≤ bil n n Y' x x - (bil n n Y x x + (↑n * eY + ↑n * eP / 2) * dt n x x) ∧ bil n n Y' x x - (bil n n Y x x + (↑n * eY + ↑n * eP / 2) * dt n x x) ≤ ↑n * eY / 2 * (dt n x x + dt n x x)
    --> c : … ≤ bil n n P z x - bil n n Y' x x ∧ bil n n P z x - bil n n Y' x x ≤ ↑n * eP / 2 * (dt n z z + dt n x x)
    --> d : … ≤ bil n n K z z - (dt n x z - bil n n P z x - (↑n * eK + ↑n * eP / 2 + s) * dt n z z) ∧ bil n n K z z - (dt n x z - bil n n P z x - (↑n * eK + ↑n * eP / 2 + s) * dt n z z) ≤ ↑n * eK / 2 * (dt n z z + dt n z z)
    have := ps z
    --> this : 0 ≤ bil n n K z z
    constructor <;> linarith [a.1,a.2,b.1,b.2,c.1,c.2,d.1,d.2]
  let A : Matrix (Fin n) (Fin n) ℝ := Matrix.of fun k i => R' i k
  let E : (Fin n→ℝ) → ℕ → ℝ := fun z i => if h:i<n then z ⟨i,h⟩ else 0
  have hE : ∀ z k (hk:k<n), A.mulVecLin z ⟨k,hk⟩ = ∑i∈range n,E z i*R' i k := by
    intro z k hk; rw [sum_range]; /-> z : Fin n → ℝ;  k : ℕ;  hk : k < n  ⊢ A.mulVecLin z ⟨k, hk⟩ = ∑ i, E z ↑i * R' (↑i) k -/ simp [A,E,Matrix.mulVec,dotProduct,mul_comm]
  have inj : Function.Injective A.mulVecLin := by
    rw [injective_iff_map_eq_zero]; intro z hz
    --> z : Fin n → ℝ;  hz : A.mulVecLin z = 0  ⊢ z = 0
    have := (key (E z) 0 fun k hk => by rw [← hE z k hk,hz]; rfl).1
    --> this : s * dt n (E z) (E z) + bil n n Y 0 0 ≤ dt n 0 (E z)
    simp only [bil,dt,Pi.zero_apply,zero_mul,sum_const_zero,add_zero] at this
    --> this : s * ∑ i ∈ range n, E z i * E z i ≤ 0
    have h0 := (sum_eq_zero_iff_of_nonneg fun i _ => mul_self_nonneg (E z i)).1
      (le_antisymm (nonpos_of_mul_nonpos_right this hs) (sum_nonneg fun i _ => mul_self_nonneg _))
    --> h0 : ∀ i ∈ range n, E z i * E z i = 0
    ext i; /-> i : Fin n  ⊢ z i = 0 i -/ simpa [E] using h0 i (mem_range.2 i.2)
  intro x
  --> x : ℕ → ℝ  ⊢ ∃ z, bil n n Y x x ≤ 2 * dt n x z - bil n n R z z
  obtain ⟨z,hz⟩ := LinearMap.surjective_of_injective inj fun i => x i
  --> z : Fin n → ℝ;  hz : A.mulVecLin z = fun i => x ↑i
  obtain ⟨a,b⟩ := key (E z) x fun k hk => by rw [← hE z k hk,hz]
  --> a : s * dt n (E z) (E z) + bil n n Y x x ≤ dt n x (E z);  b : bil n n R (E z) (E z) ≤ dt n x (E z)
  have : 0 ≤ s*dt n (E z) (E z) := mul_nonneg hs.le (sum_nonneg fun i _ => mul_self_nonneg _)
  exact ⟨E z, by linarith⟩
end
end

-- Module G0
section
namespace T
class D0 where
  t : ℝ
  M : ℕ
  ph («i» : ℕ) («d» : ℕ) : ℝ
  wc («k» : ℕ) : ℝ
  wa («k» : ℕ) : ℝ
  q0 («a» : ℕ) : ℝ
  qz («a» : ℕ) : ℝ
  qx : ℝ
  qy : ℝ
  ka : ℝ
export D0 (t M ph wc wa q0 qz qx qy ka)
section
variable [D0]
noncomputable def nu (A : ℕ) (d : ℕ) : ℝ := (((T.t) * (Numerics.nX A d)))

noncomputable def qq (a : ℕ) : ℝ := ((T.q0 (if (a < (4 : ℕ)) then a else (a - (2 : ℕ)))))

noncomputable def qp (a : ℕ) (d : ℕ) : ℝ := ((if (d = (2 : ℕ)) then (T.qz (if (a < (4 : ℕ)) then a else (a - (2 : ℕ)))) else (if (d = (0 : ℕ)) then (if (a = (2 : ℕ)) then (T.qx) else (if (a = (4 : ℕ)) then (-(T.qx)) else (0 : ℝ))) else (if (a = (3 : ℕ)) then (T.qy) else (if (a = (5 : ℕ)) then (-(T.qy)) else (0 : ℝ))))))

noncomputable def ug (l : ℕ) (d : ℕ) : ℝ := ((if (d = (3 : ℕ)) then (T.wa (l / (6 : ℕ))) else (T.qp (l % (6 : ℕ)) d)))

noncomputable def uc (l : ℕ) : ℝ := (((T.qq (l % (6 : ℕ))) * (T.wc (l / (6 : ℕ)))))

def F0 : Prop :=
  (∀ k : ℕ, k < (3 : ℕ) → ((0 : ℝ) ≤ (T.wc k))) ∧
  True
end
end T
end

-- Module G3
section
namespace T
class D3 where
  N : ℕ
  md : ℕ
  no : ℕ
  om («k» : ℕ) : ℝ
  oa («k» : ℕ) : ℝ
  p1 («P» : ℕ) : ℕ
  p2 («P» : ℕ) : ℕ
  sm («d» : ℕ) («i» : ℕ) : ℕ
  ob («i» : ℕ) («j» : ℕ) : ℕ
  c1 («c» : ℕ) : ℕ
  c2 («c» : ℕ) : ℕ
  nc : ℕ
  fx («d» : ℕ) («i» : ℕ) («j» : ℕ) : ℕ
  ir («d» : ℕ) («p» : ℕ) : ℕ
  bn («h» : ℕ) : ℕ
  bm : ℕ
  bp («h» : ℕ) («i» : ℕ) : ℕ
  bq («h» : ℕ) («i» : ℕ) : ℕ
  ix («p» : ℕ) («q» : ℕ) : ℕ
  sc («a» : ℕ) : ℕ
  si («a» : ℕ) («k» : ℕ) : ℕ
  sv («a» : ℕ) («k» : ℕ) : ℝ
  mc («a» : ℕ) : ℕ
  mi («a» : ℕ) («k» : ℕ) : ℕ
  mo («a» : ℕ) («k» : ℕ) : ℝ
export D3 (N md no om oa p1 p2 sm ob c1 c2 nc fx ir bn bm bp bq ix sc si sv mc mi mo)
section
variable [D0] [D3]
noncomputable def tr (i : ℕ) (j : ℕ) : ℕ := (((((max i j) * ((max i j) + (1 : ℕ))) / (2 : ℕ)) + (min i j)))

noncomputable def hh (p : ℕ) (q : ℕ) : ℕ := (((((T.ir (0 : ℕ) p) + (T.ir (0 : ℕ) q)) % (2 : ℕ)) + ((2 : ℕ) * (((T.ir (1 : ℕ) p) + (T.ir (1 : ℕ) q)) % (2 : ℕ)))))

noncomputable def sa (a : ℕ) (i : ℕ) : ℝ := ((∑ k ∈ Finset.range (T.sc a), ((T.sv a k) * (if (i = (T.si a k)) then ((1 : ℝ)) else ((0 : ℝ))))))

noncomputable def AA (p : ℕ) (i : ℕ) : ℝ := ((∑ k ∈ Finset.range (T.mc p), ((T.mo p k) * (T.sa (T.mi p k) i))))

noncomputable def Sp (i : ℕ) (j : ℕ) : ℝ := ((Numerics.gS (Numerics.gA (T.ph i (3 : ℕ))) (Numerics.gA (T.ph j (3 : ℕ))) (Numerics.gD (T.ph i (0 : ℕ)) (T.ph i (1 : ℕ)) (T.ph i (2 : ℕ)) (T.ph j (0 : ℕ)) (T.ph j (1 : ℕ)) (T.ph j (2 : ℕ)))))

noncomputable def SA (i : ℕ) (q : ℕ) : ℝ := ((∑ j ∈ Finset.range (T.M), ((T.Sp i j) * (T.AA q j))))

noncomputable def SS (p : ℕ) (q : ℕ) : ℝ := ((∑ i ∈ Finset.range (T.M), ((T.AA p i) * (T.SA i q))))

noncomputable def kw (m : ℝ) (d : ℝ) : ℝ := ((∑ k ∈ Finset.range (T.no), ((T.om k) * (Numerics.gS m (T.oa k) d))))

noncomputable def kern (a : ℝ) (b : ℝ) (d : ℝ) : ℝ := ((if ((T.md) = (0 : ℕ)) then (Numerics.gC a b d) else ((Numerics.gI (a + b)) * (T.kw ((a * b) / (a + b)) d))))

noncomputable def Pc (i : ℕ) (j : ℕ) (d : ℕ) : ℝ := ((Numerics.gM (Numerics.gA (T.ph i (3 : ℕ))) (T.ph i d) (Numerics.gA (T.ph j (3 : ℕ))) (T.ph j d)))

noncomputable def Pa (i : ℕ) (j : ℕ) : ℝ := (((Numerics.gA (T.ph i (3 : ℕ))) + (Numerics.gA (T.ph j (3 : ℕ)))))

noncomputable def Pk (i : ℕ) (j : ℕ) : ℝ := ((Numerics.gK (Numerics.gA (T.ph i (3 : ℕ))) (Numerics.gA (T.ph j (3 : ℕ))) (Numerics.gD (T.ph i (0 : ℕ)) (T.ph i (1 : ℕ)) (T.ph i (2 : ℕ)) (T.ph j (0 : ℕ)) (T.ph j (1 : ℕ)) (T.ph j (2 : ℕ)))))

noncomputable def I4 (i : ℕ) (j : ℕ) (k : ℕ) (l : ℕ) : ℝ := ((((T.Pk i j) * (T.Pk k l)) * (T.kern (T.Pa i j) (T.Pa k l) (Numerics.gD (T.Pc i j (0 : ℕ)) (T.Pc i j (1 : ℕ)) (T.Pc i j (2 : ℕ)) (T.Pc k l (0 : ℕ)) (T.Pc k l (1 : ℕ)) (T.Pc k l (2 : ℕ))))))

noncomputable def J0 (c : ℕ) (Q : ℕ) : ℝ := ((if ((T.ob (T.p1 Q) (T.p2 Q)) ≤ c) then (T.I4 (T.c1 c) (T.c2 c) (T.p1 Q) (T.p2 Q)) else (0 : ℝ)))

noncomputable def J1 (i : ℕ) (j : ℕ) (k : ℕ) (l : ℕ) (c : ℕ) (Q : ℕ) : ℝ := ((if (((T.c1 c) = i) ∧ (((T.c2 c) = j) ∧ (((T.p1 Q) = k) ∧ (((T.p2 Q) = l) ∧ ((T.ob k l) ≤ c))))) then (T.J0 c Q) else (T.I4 i j k l)))

noncomputable def J2 (i : ℕ) (j : ℕ) (k : ℕ) (l : ℕ) : ℝ := ((T.J1 (max i j) (min i j) (max k l) (min k l) (T.ob i j) (T.tr k l)))

noncomputable def J3 (i : ℕ) (j : ℕ) (k : ℕ) (l : ℕ) : ℝ := ((if ((T.fx (0 : ℕ) i j) = (1 : ℕ)) then (T.J2 (T.sm (0 : ℕ) i) (T.sm (0 : ℕ) j) (T.sm (0 : ℕ) k) (T.sm (0 : ℕ) l)) else (T.J2 i j k l)))

noncomputable def J4 (i : ℕ) (j : ℕ) (k : ℕ) (l : ℕ) : ℝ := ((if ((T.fx (1 : ℕ) i j) = (1 : ℕ)) then (T.J3 (T.sm (1 : ℕ) i) (T.sm (1 : ℕ) j) (T.sm (1 : ℕ) k) (T.sm (1 : ℕ) l)) else (T.J3 i j k l)))

noncomputable def J5 (i : ℕ) (j : ℕ) (k : ℕ) (l : ℕ) : ℝ := ((if ((T.ob i j) < (T.ob k l)) then (T.J4 k l i j) else (T.J4 i j k l)))

noncomputable def J6 (a : ℕ) (b : ℕ) (c : ℕ) (d : ℕ) : ℝ := ((∑ i ∈ Finset.range (T.sc a), ((T.sv a i) * (∑ j ∈ Finset.range (T.sc b), ((T.sv b j) * (∑ k ∈ Finset.range (T.sc c), ((T.sv c k) * (∑ l ∈ Finset.range (T.sc d), ((T.sv d l) * (T.J5 (T.si a i) (T.si b j) (T.si c k) (T.si d l)))))))))))

noncomputable def hP (P : ℕ) : ℕ := ((T.hh (T.p1 P) (T.p2 P)))

noncomputable def E0 (P : ℕ) (i : ℕ) : ℝ := ((if (i < (T.bn (T.hP P))) then (T.J6 (T.p1 P) (T.p2 P) (T.bp (T.hP P) i) (T.bq (T.hP P) i)) else (0 : ℝ)))

noncomputable def E1 (b : ℕ) (p : ℕ) (i : ℕ) : ℝ := ((if ((i < (T.bn (T.hh p b))) ∧ (((T.ir (0 : ℕ) b) + ((2 : ℕ) * (T.ir (1 : ℕ) b))) ≤ ((T.ir (0 : ℕ) p) + ((2 : ℕ) * (T.ir (1 : ℕ) p))))) then (∑ k ∈ Finset.range (T.mc p), ((T.mo p k) * (T.E0 (T.tr (T.mi p k) b) i))) else (0 : ℝ)))

noncomputable def H2 (p : ℕ) (q : ℕ) (j : ℕ) : ℝ := ((∑ k ∈ Finset.range (T.mc q), ((T.mo q k) * (T.E1 (T.mi q k) p j))))

noncomputable def E2 (P : ℕ) (i : ℕ) : ℝ := ((if (i < (T.bn (T.hP P))) then (T.H2 (T.bp (T.hP P) i) (T.bq (T.hP P) i) (T.ix (T.p1 P) (T.p2 P))) else (0 : ℝ)))

noncomputable def E3 (b : ℕ) (p : ℕ) (i : ℕ) : ℝ := ((if ((i < (T.bn (T.hh p b))) ∧ (((T.ir (0 : ℕ) b) + ((2 : ℕ) * (T.ir (1 : ℕ) b))) ≤ ((T.ir (0 : ℕ) p) + ((2 : ℕ) * (T.ir (1 : ℕ) p))))) then (∑ k ∈ Finset.range (T.mc p), ((T.mo p k) * (T.E2 (T.tr (T.mi p k) b) i))) else (0 : ℝ)))

noncomputable def H4 (p : ℕ) (q : ℕ) (j : ℕ) : ℝ := ((∑ k ∈ Finset.range (T.mc q), ((T.mo q k) * (T.E3 (T.mi q k) p j))))

noncomputable def E4 (P : ℕ) (i : ℕ) : ℝ := ((if (i < (T.bn (T.hP P))) then (T.H4 (T.bp (T.hP P) i) (T.bq (T.hP P) i) (T.ix (T.p1 P) (T.p2 P))) else (0 : ℝ)))

noncomputable def RR (p : ℕ) (q : ℕ) (r : ℕ) (s : ℕ) : ℝ := ((if ((T.hh p q) = (T.hh r s)) then (T.E4 (T.tr p q) (T.ix r s)) else (0 : ℝ)))

def F3 : Prop :=
  (∀ p : ℕ, p < (T.N) → (∀ q : ℕ, q < (T.N) → (((T.p1 (T.tr p q)) = (max p q)) ∧ (((T.p2 (T.tr p q)) = (min p q)) ∧ (((T.ix p q) < (T.bn (T.hh p q))) ∧ (((T.bp (T.hh p q) (T.ix p q)) = (max p q)) ∧ ((T.bq (T.hh p q) (T.ix p q)) = (min p q)))))))) ∧
  (∀ h : ℕ, h < (4 : ℕ) → (∀ i : ℕ, i < (T.bn h) → (((T.bp h i) < (T.N)) ∧ (((T.bq h i) ≤ (T.bp h i)) ∧ (((T.hh (T.bp h i) (T.bq h i)) = h) ∧ ((T.ix (T.bp h i) (T.bq h i)) = i)))))) ∧
  (∀ a : ℕ, a < (T.N) → (∀ k : ℕ, k < (T.sc a) → ((T.si a k) < (T.M)))) ∧
  (∀ p : ℕ, p < (T.N) → (∀ k : ℕ, k < (T.mc p) → (((T.mi p k) < (T.N)) ∧ (((T.ir (0 : ℕ) (T.mi p k)) = (T.ir (0 : ℕ) p)) ∧ ((T.ir (1 : ℕ) (T.mi p k)) = (T.ir (1 : ℕ) p)))))) ∧
  (∀ d : ℕ, d < (2 : ℕ) → (∀ i : ℕ, i < (T.M) → (((T.sm d i) < (T.M)) ∧ (((T.sm d (T.sm d i)) = i) ∧ (∀ e : ℕ, e < (4 : ℕ) → ((T.ph (T.sm d i) e) = (if (e = d) then (-(T.ph i e)) else (T.ph i e)))))))) ∧
  (∀ d : ℕ, d < (2 : ℕ) → (∀ p : ℕ, p < (T.N) → (∀ i : ℕ, i < (T.M) → ((T.AA p (T.sm d i)) = (if (((T.ir d p) % (2 : ℕ)) = (0 : ℕ)) then (T.AA p i) else (-(T.AA p i))))))) ∧
  (∀ p : ℕ, p < (T.N) → (∀ q : ℕ, q < (p + (1 : ℕ)) → (((T.ir (0 : ℕ) q) + ((2 : ℕ) * (T.ir (1 : ℕ) q))) ≤ ((T.ir (0 : ℕ) p) + ((2 : ℕ) * (T.ir (1 : ℕ) p)))))) ∧
  True
end
end T
end

-- Module Tr
section
open QM Finset Real Numerics
noncomputable section
namespace T
variable [D0] [D3]
lemma I4_eq (i j k l) : I4 i j k l = (fam ph i).k (fam ph j) * (fam ph k).k (fam ph l) * kern ((fam ph i).mul (fam ph j)).a ((fam ph k).mul (fam ph l)).a (((fam ph i).mul (fam ph j)).p.d ((fam ph k).mul (fam ph l)).p) := rfl
lemma I4_12 (i j k l) : I4 i j k l = I4 j i k l := by rw [I4_eq, I4_eq, Pm.k_comm (fam ph i), Pm.mul_comm' (fam ph i)]
lemma I4_T (i j k l) : I4 i j k l = I4 k l i j := by
  have : ∀ a b d, kern a b d = kern b a d := fun a b d => by simp only [kern, gC, add_comm a b, mul_comm a b]
  rw [I4_eq, I4_eq, this, Pt.d_comm]; /-> ⊢ (fam ph i).k (fam ph j) * (fam ph k).k (fam ph l) * kern ((fam ph k).mul (fam ph l)).a ((fam ph i).mul (fam ph j)).a (((fam ph k).mul (fam ph l)).p.d ((fam ph i).mul (fam ph j)).p) = (fam ph k).k (fam ph l) * (fam ph i).k (fam ph j) * kern ((fam ph k).mul (fam ph l)).a ((fam ph i).mul (fam ph j)).a (((fam ph k).mul (fam ph l)).p.d ((fam ph i).mul (fam ph j)).p) -/ ring
lemma I4_34 (i j k l) : I4 i j k l = I4 i j l k := by rw [I4_T, I4_12, I4_T]
lemma I4_sm (h : F3) {d i j k l} (hd : d < 2) (hi : i < M) (hj : j < M) (hk : k < M) (hl : l < M) : I4 (sm d i) (sm d j) (sm d k) (sm d l) = I4 i j k l := by
  have e := fun i hi => (h.2.2.2.2.1 d hd i hi).2.2
  --> e : ∀ i < M, ∀ e < 4, ph (sm d i) e = if e = d then -ph i e else ph i e
  have a : ∀ i < M, ∀ j < M, Pa (sm d i) (sm d j) = Pa i j := fun i hi j hj => by
    --> hi✝ : i✝ < M;  hj✝ : j✝ < M  ⊢ Pa (sm d i) (sm d j) = Pa i j
    interval_cases d <;> simp [Pa, e i hi, e j hj]
  have b : ∀ i < M, ∀ j < M, Pk (sm d i) (sm d j) = Pk i j := fun i hi j hj => by
    --> hi✝ : i✝ < M;  hj✝ : j✝ < M  ⊢ Pk (sm d i) (sm d j) = Pk i j
    interval_cases d <;> simp [Pk, e i hi, e j hj] <;> congr 1 <;> simp only [gD] <;> ring
  have c : ∀ i < M, ∀ j < M, ∀ x < 4, Pc (sm d i) (sm d j) x = if x = d then -Pc i j x else Pc i j x := fun i hi j hj x hx => by
    --> hi✝ : i✝ < M;  hj✝ : j✝ < M;  x : ℕ;  hx : x < 4
    --> ⊢ Pc (sm d i) (sm d j) x = if x = d then -Pc i j x else Pc i j x
    have : 3 ≠ d := by omega
    simp [Pc, e i hi, e j hj, hx, this]; split_ifs <;> simp only [gM]; /-> h✝ : x = d  ⊢ (gA (ph i 3) * -ph i x + gA (ph j 3) * -ph j x) / (gA (ph i 3) + gA (ph j 3)) = -((gA (ph i 3) * ph i x + gA (ph j 3) * ph j x) / (gA (ph i 3) + gA (ph j 3))) -/ ring
  simp only [I4, a, b, hi, hj, hk, hl]; congr 2
  --> ⊢ gD (Pc (sm d i) (sm d j) 0) (Pc (sm d i) (sm d j) 1) (Pc (sm d i) (sm d j) 2) (Pc (sm d k) (sm d l) 0) (Pc (sm d k) (sm d l) 1) (Pc (sm d k) (sm d l) 2) = gD (Pc i j 0) (Pc i j 1) (Pc i j 2) (Pc k l 0) (Pc k l 1) (Pc k l 2)
  interval_cases d <;> simp [c i hi j hj, c k hk l hl, gD] <;> ring
lemma J2_eq (i j k l) : J2 i j k l = I4 i j k l := by
  have : ∀ i j k l c Q, J1 i j k l c Q = I4 i j k l := by
    intro i j k l c Q; unfold J1; split_ifs with h
    --> c Q : ℕ;  h : c1 c = i ∧ c2 c = j ∧ p1 Q = k ∧ p2 Q = l ∧ ob k l ≤ c  ⊢ J0 c Q = I4 i j k l
    · obtain ⟨rfl, rfl, rfl, rfl, h⟩ := h; /-> h : ob (p1 Q) (p2 Q) ≤ c  ⊢ J0 c Q = I4 (c1 c) (c2 c) (p1 Q) (p2 Q) -/ simp [J0, h]
    --> c Q : ℕ;  h : ¬(c1 c = i ∧ c2 c = j ∧ p1 Q = k ∧ p2 Q = l ∧ ob k l ≤ c)  ⊢ I4 i j k l = I4 i j k l
    · rfl
  rw [J2, this]
  --> ⊢ I4 (max i j) (min i j) (max k l) (min k l) = I4 i j k l
  rcases le_total i j with a | a <;> rcases le_total k l with b | b <;> simp [a, b, I4_12 j i, I4_34 _ _ l k]
lemma J5_eq (h : F3) {i j k l} (hi : i < M) (hj : j < M) (hk : k < M) (hl : l < M) : J5 i j k l = I4 i j k l := by
  have e := fun i hi => (h.2.2.2.2.1 1 (by omega) i hi).1
  --> e : ∀ i < M, sm 1 i < M
  have a : ∀ i < M, ∀ j < M, ∀ k < M, ∀ l < M, J3 i j k l = I4 i j k l := fun i hi j hj k hk l hl => by
    --> hi✝ : i✝ < M;  hj✝ : j✝ < M;  hk✝ : k✝ < M;  hl✝ : l✝ < M  ⊢ J3 i j k l = I4 i j k l
    simp [J3, J2_eq, I4_sm h two_pos hi hj hk hl]
  have b : ∀ i < M, ∀ j < M, ∀ k < M, ∀ l < M, J4 i j k l = I4 i j k l := fun i hi j hj k hk l hl => by
    --> hi✝ : i✝ < M;  hj✝ : j✝ < M;  hk✝ : k✝ < M;  hl✝ : l✝ < M  ⊢ J4 i j k l = I4 i j k l
    rw [J4, a i hi j hj k hk l hl, a _ (e i hi) _ (e j hj) _ (e k hk) _ (e l hl), I4_sm h one_lt_two hi hj hk hl, ite_self]
  rw [J5, b i hi j hj k hk l hl, b k hk l hl i hi j hj, I4_T k, ite_self]
def V4 (a b c d : ℕ → ℝ) : ℝ := s4 M fun i j k l => a i * (b j * (c k * (d l * I4 i j k l)))
lemma V4_12 (a b c d) : V4 a b c d = V4 b a c d := (s4_12 _ _).trans <| s4_congr fun i _ j _ k _ l _ => by rw [I4_12]; /-> ⊢ a j * (b i * (c k * (d l * I4 i j k l))) = b i * (a j * (c k * (d l * I4 i j k l))) -/ ring
lemma V4_T (a b c d) : V4 a b c d = V4 c d a b := (s4_T _ _).trans <| s4_congr fun i _ j _ k _ l _ => by rw [I4_T]; /-> ⊢ a k * (b l * (c i * (d j * I4 i j k l))) = c i * (d j * (a k * (b l * I4 i j k l))) -/ ring
lemma V4_34 (a b c d) : V4 a b c d = V4 a b d c := by rw [V4_T, V4_12, V4_T]
lemma V4_lin (n) (w : ℕ → ℝ) (u : ℕ → ℕ → ℝ) (b c d) : V4 (fun i => ∑ k ∈ range n, w k * u k i) b c d = ∑ k ∈ range n, w k * V4 (u k) b c d := by
  simp only [V4, sum_mul, s4_sum, mul_assoc, s4_mul]
lemma V4_mm (u : ℕ → ℕ → ℝ) (p q c d) : V4 (u (max p q)) (u (min p q)) c d = V4 (u p) (u q) c d := by
  rcases le_total p q with a | a <;> simp [a, V4_12 (u q) (u p)]
lemma hh_c (p q) : hh p q = hh q p := by simp only [hh]; /-> ⊢ (ir 0 p + ir 0 q) % 2 + 2 * ((ir 1 p + ir 1 q) % 2) = (ir 0 q + ir 0 p) % 2 + 2 * ((ir 1 q + ir 1 p) % 2) -/ omega
lemma hh_lt (p q) : hh p q < 4 := by simp only [hh]; /-> ⊢ (ir 0 p + ir 0 q) % 2 + 2 * ((ir 1 p + ir 1 q) % 2) < 4 -/ omega
lemma hh_x (p q r s) : hh p q = hh r s ↔ hh p r = hh q s := by simp only [hh]; /-> ⊢ (ir 0 p + ir 0 q) % 2 + 2 * ((ir 1 p + ir 1 q) % 2) = (ir 0 r + ir 0 s) % 2 + 2 * ((ir 1 r + ir 1 s) % 2) ↔ (ir 0 p + ir 0 r) % 2 + 2 * ((ir 1 p + ir 1 r) % 2) = (ir 0 q + ir 0 s) % 2 + 2 * ((ir 1 q + ir 1 s) % 2) -/ omega
lemma hh_mm (p q) : hh (max p q) (min p q) = hh p q := by
  rcases le_total p q with a | a <;> simp [a, hh_c q p]
lemma J6_eq (h : F3) {a b c d} (ha : a < N) (hb : b < N) (hc : c < N) (hd : d < N) : J6 a b c d = V4 (sa a) (sa b) (sa c) (sa d) := by
  have l : ∀ a b c d, V4 (sa a) b c d = _ := fun a => V4_lin (sc a) (sv a) (fun k i => if i = si a k then 1 else 0)
  --> l : ∀ (a : ℕ) (b c d : ℕ → ℝ), V4 (sa a) b c d = ∑ k ∈ range (sc a), sv a k * V4 (fun i => if i = si a k then 1 else 0) b c d
  have e := h.2.2.1
  --> e : ∀ a < N, ∀ k < sc a, si a k < M
  rw [J6, l]; refine scg fun i hi => congrArg _ ?_
  --> i : ℕ;  hi : i < sc a
  --> ⊢ ∑ j ∈ range (sc b), sv b j * ∑ k ∈ range (sc c), sv c k * ∑ l ∈ range (sc d), sv d l * J5 (si a i) (si b j) (si c k) (si d l) = V4 (fun i_1 => if i_1 = si a i then 1 else 0) (sa b) (sa c) (sa d)
  rw [V4_12, l]; refine scg fun j hj => congrArg _ ?_
  --> j : ℕ;  hj : j < sc b  ⊢ … = V4 (fun i => if i = si b j then 1 else 0) … (sa c) (sa d)
  rw [V4_12, V4_T, l]; refine scg fun k hk => congrArg _ ?_
  --> k : ℕ;  hk : k < sc c
  --> ⊢ … = V4 (fun i => if i = si c k then 1 else 0) (sa d) … fun i => if i = si b j then 1 else 0
  rw [V4_12, l]; refine scg fun m hm => congrArg _ ?_
  --> m : ℕ;  hm : m < sc d
  --> ⊢ J5 (si a i) (si b j) (si c k) (si d m) = V4 (fun i => if i = si d m then 1 else 0) … … …
  rw [V4_12, V4_T, J5_eq h (e a ha i hi) (e b hb j hj) (e c hc k hk) (e d hd m hm)]
  --> ⊢ I4 (si a i) (si b j) (si c k) (si d m) = V4 … (fun i => if i = si b j then 1 else 0) (fun i => if i = si c k then 1 else 0) fun i => if i = si d m then 1 else 0
  simp [V4, s4, e a ha i hi, e b hb j hj, e c hc k hk, e d hd m hm]
def Inv4 (u v : ℕ → ℕ → ℝ) (E : ℕ → ℕ → ℝ) := ∀ p < N, ∀ q < N, ∀ i < bn (hh p q), E (tr p q) i = V4 (u p) (u q) (v (bp (hh p q) i)) (v (bq (hh p q) i))
lemma step4 (h : F3) {v E} (H : ℕ → ℕ → ℕ → ℝ) (I : Inv4 sa v E)
    (hH : ∀ p q j, H p q j = ∑ k ∈ range (mc q), mo q k * if j < bn (hh p (mi q k)) ∧ ir 0 (mi q k) + 2 * ir 1 (mi q k) ≤ ir 0 p + 2 * ir 1 p then ∑ l ∈ range (mc p), mo p l * E (tr (mi p l) (mi q k)) j else 0) :
    Inv4 v AA fun P i => if i < bn (hP P) then H (bp (hP P) i) (bq (hP P) i) (ix (p1 P) (p2 P)) else 0 := by
  obtain ⟨a, b, -, m, -, -, o, -⟩ := h
  --> a : ∀ p < N, ∀ q < N, p1 (tr p q) = max p q ∧ p2 (tr p q) = min p q ∧ ix p q < bn (hh p q) ∧ bp (hh p q) (ix p q) = max p q ∧ bq (hh p q) (ix p q) = min p q
  --> b : ∀ h < 4, ∀ i < bn h, bp h i < N ∧ bq h i ≤ bp h i ∧ hh (bp h i) (bq h i) = h ∧ ix (bp h i) (bq h i) = i
  --> m : ∀ p < N, ∀ k < mc p, mi p k < N ∧ ir 0 (mi p k) = ir 0 p ∧ ir 1 (mi p k) = ir 1 p
  --> o : ∀ p < N, ∀ q < p + 1, ir 0 q + 2 * ir 1 q ≤ ir 0 p + 2 * ir 1 p
  have l : ∀ a b c d, V4 (AA a) b c d = _ := fun a => V4_lin (mc a) (mo a) (fun k => sa (mi a k))
  --> l : ∀ (a : ℕ) (b c d : ℕ → ℝ), V4 (AA a) b c d = ∑ k ∈ range (mc a), mo a k * V4 (sa (mi a k)) b c d
  intro r hr s hs i hi
  --> r : ℕ;  hr : r < N;  s : ℕ;  hs : s < N;  i : ℕ;  hi : i < bn (hh r s)
  --> ⊢ (fun P i => …) (tr r s) i = V4 (v r) (v s) (AA (bp (hh r s) i)) (AA (bq (hh r s) i))
  simp only [hP, a r hr s hs, hh_mm, hi, if_true]
  --> ⊢ H (bp (hh r s) i) (bq (hh r s) i) (ix (max r s) (min r s)) = …
  obtain ⟨-, -, j1, j2, j3⟩ := a (max r s) (by omega) (min r s) (by omega)
  --> j1 : ix (max r s) (min r s) < bn (hh (max r s) (min r s))
  --> j2 : bp (hh (max r s) (min r s)) (ix (max r s) (min r s)) = max (max r s) (min r s)
  --> j3 : bq (hh (max r s) (min r s)) (ix (max r s) (min r s)) = min (max r s) (min r s)
  rw [hh_mm] at j1 j2 j3
  --> j1 : ix (max r s) (min r s) < bn (hh r s)
  --> j2 : bp (hh r s) (ix (max r s) (min r s)) = max (max r s) (min r s)
  --> j3 : bq (hh r s) (ix (max r s) (min r s)) = min (max r s) (min r s)
  obtain ⟨hp, hq, e, -⟩ := b _ (hh_lt r s) i hi
  --> hp : bp (hh r s) i < N;  hq : bq (hh r s) i ≤ bp (hh r s) i
  --> e : hh (bp (hh r s) i) (bq (hh r s) i) = hh r s
  generalize bp (hh r s) i = p at *; generalize bq (hh r s) i = q at *; generalize ix (max r s) (min r s) = j at *
  --> p : ℕ;  hp : p < N;  q : ℕ;  hq : q ≤ p;  e : hh p q = hh r s;  j : ℕ;  j1 : j < bn (hh r s)
  --> j2 : bp (hh r s) j = max (max r s) (min r s);  j3 : bq (hh r s) j = min (max r s) (min r s)
  --> ⊢ H p q j = V4 (v r) (v s) (AA p) (AA q)
  rw [hH, V4_T, V4_12, l]; refine scg fun k hk => congrArg _ ?_
  --> k : ℕ;  hk : k < mc q
  --> ⊢ (if j < bn (hh p (mi q k)) ∧ ir 0 (mi q k) + 2 * ir 1 (mi q k) ≤ ir 0 p + 2 * ir 1 p then ∑ l ∈ range (mc p), mo p l * E (tr (mi p l) (mi q k)) j else 0) = V4 (sa (mi q k)) (AA p) (v r) (v s)
  obtain ⟨k0, k1, k2⟩ := m q (by omega) k hk
  --> k0 : mi q k < N;  k1 : ir 0 (mi q k) = ir 0 q;  k2 : ir 1 (mi q k) = ir 1 q
  have e1 : hh p (mi q k) = hh r s := by rw [← e]; /-> ⊢ hh p (mi q k) = hh p q -/ simp only [hh, k1, k2]
  rw [if_pos ⟨e1 ▸ j1, by rw [k1, k2]; exact o p hp q (by omega)⟩, V4_12, l]; refine scg fun n hn => congrArg _ ?_
  --> n : ℕ;  hn : n < mc p  ⊢ E (tr (mi p n) (mi q k)) j = V4 (sa (mi p n)) (sa (mi q k)) (v r) (v s)
  obtain ⟨n0, n1, n2⟩ := m p hp n hn
  --> n0 : mi p n < N;  n1 : ir 0 (mi p n) = ir 0 p;  n2 : ir 1 (mi p n) = ir 1 p
  have e2 : hh (mi p n) (mi q k) = hh r s := by rw [← e1]; /-> ⊢ hh (mi p n) (mi q k) = hh p (mi q k) -/ simp only [hh, n1, n2]
  rw [I _ n0 _ k0 j (e2 ▸ j1), e2, j2, j3, V4_T, V4_mm, V4_mm, V4_T]
lemma V4_par (h : F3) {p q r s} (hp : p < N) (hq : q < N) (hr : r < N) (hs : s < N) (e : hh p q ≠ hh r s) : V4 (AA p) (AA q) (AA r) (AA s) = 0 := by
  obtain ⟨d, hd, o⟩ : ∃ d < 2, (ir d p + ir d q + ir d r + ir d s) % 2 = 1 := by
    by_contra! c; have := c 0 (by omega); have := c 1 (by omega); simp only [hh] at e; /-> e : (ir 0 p + ir 0 q) % 2 + 2 * ((ir 1 p + ir 1 q) % 2) ≠ (ir 0 r + ir 0 s) % 2 + 2 * ((ir 1 r + ir 1 s) % 2);  c : ∀ d < 2, (ir d p + ir d q + ir d r + ir d s) % 2 ≠ 1;  this✝ : (ir 0 p + ir 0 q + ir 0 r + ir 0 s) % 2 ≠ 1;  this : (ir 1 p + ir 1 q + ir 1 r + ir 1 s) % 2 ≠ 1  ⊢ False -/ omega
  have w := sum_inv (n := M) (sm d) fun i hi => (h.2.2.2.2.1 d hd i hi).imp_right And.left
  --> w : ∀ (f : ℕ → ℝ), ∑ i ∈ range M, f i = ∑ i ∈ range M, f (sm d i)
  have a := h.2.2.2.2.2.1 d hd
  --> a : ∀ p < N, ∀ i < M, AA p (sm d i) = if ir d p % 2 = 0 then AA p i else -AA p i
  have z : ∀ f, s4 M f = s4 M fun i j k l => f (sm d i) (sm d j) (sm d k) (sm d l) := fun f =>
    (w _).trans <| scg fun _ _ => (w _).trans <| scg fun _ _ => (w _).trans <| scg fun _ _ => w _
  have : V4 (AA p) (AA q) (AA r) (AA s) = -1 * V4 (AA p) (AA q) (AA r) (AA s) := by
    rw [V4, ← s4_mul]; refine (z _).trans (s4_congr fun i hi j hj k hk l hl => ?_)
    --> i : ℕ;  hi : i < M;  j : ℕ;  hj : j < M;  k : ℕ;  hk : k < M;  l : ℕ;  hl : l < M
    --> ⊢ AA p (sm d i) * (AA q (sm d j) * (AA r (sm d k) * (AA s (sm d l) * I4 (sm d i) (sm d j) (sm d k) (sm d l)))) = -1 * (AA p i * (AA q j * (AA r k * (AA s l * I4 i j k l))))
    rw [I4_sm h hd hi hj hk hl, a p hp i hi, a q hq j hj, a r hr k hk, a s hs l hl]
    --> ⊢ (if ir d p % 2 = 0 then AA p i else -AA p i) * ((if ir d q % 2 = 0 then AA q j else -AA q j) * ((if ir d r % 2 = 0 then AA r k else -AA r k) * ((if ir d s % 2 = 0 then AA s l else -AA s l) * I4 i j k l))) = …
    split_ifs <;> first | omega | ring
  linarith
lemma RR_eq (h : F3) {p q r s} (hp : p < N) (hq : q < N) (hr : r < N) (hs : s < N) : RR p q r s = V4 (AA p) (AA q) (AA r) (AA s) := by
  have i0 : Inv4 sa sa E0 := fun r hr s hs i hi => by
    --> hr✝ : r✝ < N;  hs✝ : s✝ < N;  i : ℕ;  hi : i < bn (hh r s)
    --> ⊢ E0 (tr r s) i = V4 (sa r) (sa s) (sa (bp (hh r s) i)) (sa (bq (hh r s) i))
    have := h.2.1 _ (hh_lt r s) i hi
    --> this : bp (hh r s) i < N ∧ bq (hh r s) i ≤ bp (hh r s) i ∧ hh (bp (hh r s) i) (bq (hh r s) i) = hh r s ∧ ix (bp (hh r s) i) (bq (hh r s) i) = i
    simp only [E0, hP, h.1 r hr s hs, hh_mm, hi, if_true]
    --> ⊢ J6 (max r s) (min r s) (bp (hh r s) i) (bq (hh r s) i) = …
    rw [J6_eq h, V4_mm] <;> omega
  have i2 : Inv4 sa AA E2 := step4 h H2 i0 fun _ _ _ => rfl
  have i4 : Inv4 AA AA E4 := step4 h H4 i2 fun _ _ _ => rfl
  unfold RR; split_ifs with e
  --> e : hh p q = hh r s  ⊢ E4 (tr p q) (ix r s) = V4 (AA p) (AA q) (AA r) (AA s)
  · obtain ⟨-, -, a, b, c⟩ := h.1 r hr s hs
    --> a : ix r s < bn (hh r s);  b : bp (hh r s) (ix r s) = max r s;  c : bq (hh r s) (ix r s) = min r s
    rw [i4 p hp q hq _ (e ▸ a), e, b, c, V4_T, V4_mm, V4_T]
  --> e : ¬hh p q = hh r s  ⊢ 0 = V4 (AA p) (AA q) (AA r) (AA s)
  · exact (V4_par h hp hq hr hs e).symm
def mof (p : ℕ) : Space → ℝ := lc M (fam ph) (AA p)
@[fun_prop] lemma mof_trial (p) : Trial (mof p) := by unfold mof; /-> ⊢ Trial (lc M (fam ph) (AA p)) -/ fun_prop
@[fun_prop] lemma mof_rapid (p) : Rapid (mof p) := (mof_trial p).rapid
lemma SS_eq (p q) : ∫ x, mof p x * mof q x = SS p q := by
  unfold mof; rw [lc_S, bil_mv]; /-> ⊢ ∑ i ∈ range M, AA p i * mv M (fun i j => (fam ph i).S (fam ph j)) (AA q) i = SS p q -/ rfl
lemma RR_int (h : F3) {K : Space → ℝ} (hK : Weight K) (e : ∀ A B : Pm, ∫ x, ∫ y, A.f x * B.f y * K (x - y) = kern A.a B.a (A.p.d B.p))
    {p q r s} (hp : p < N) (hq : q < N) (hr : r < N) (hs : s < N) : ∫ x, ∫ y, mof p x * mof q x * (mof r y * mof s y) * K (x - y) = RR p q r s := by
  have m : ∀ p q x, mof p x * mof q x = ∑ a ∈ range M ×ˢ range M, (AA p a.1 * AA q a.2 * (fam ph a.1).k (fam ph a.2)) * ((fam ph a.1).mul (fam ph a.2)).f x := by
    intro p q x; simp only [mof, lc, sum_mul_sum, sum_product]
    --> hp : p✝ < N;  hq : q✝ < N;  x : Space
    --> ⊢ ∑ i ∈ range M, ∑ j ∈ range M, AA p i * (fam ph i).f x * (AA q j * (fam ph j).f x) = ∑ x_1 ∈ range M, ∑ x_2 ∈ range M, AA p x_1 * AA q x_2 * (fam ph x_1).k (fam ph x_2) * ((fam ph x_1).mul (fam ph x_2)).f x
    refine scg fun i _ => scg fun j _ => ?_
    --> i : ℕ;  x✝¹ : i < M;  j : ℕ;  x✝ : j < M
    --> ⊢ … = AA p i * AA q j * (fam ph i).k (fam ph j) * ((fam ph i).mul (fam ph j)).f x
    linear_combination AA p i * AA q j * Pm.f_mul (fam ph i) (fam ph j) x
  simp only [m]
  --> ⊢ ∫ (x : Space) (y : Space), ((∑ a ∈ range M ×ˢ range M, AA p a.1 * AA q a.2 * (fam ph a.1).k (fam ph a.2) * ((fam ph a.1).mul (fam ph a.2)).f x) * ∑ a ∈ range M ×ˢ range M, AA r a.1 * AA s a.2 * (fam ph a.1).k (fam ph a.2) * ((fam ph a.1).mul (fam ph a.2)).f y) * K (x - y) = RR p q r s
  rw [interaction_sum_sum hK _ _ _ _ (fun _ _ => by fun_prop) (fun _ _ => by fun_prop), RR_eq h hp hq hr hs]
  --> ⊢ ∑ i ∈ range M ×ˢ range M, AA p i.1 * AA q i.2 * (fam ph i.1).k (fam ph i.2) * ∑ j ∈ range M ×ˢ range M, AA r j.1 * AA s j.2 * (fam ph j.1).k (fam ph j.2) * ∫ (x : Space) (y : Space), ((fam ph i.1).mul (fam ph i.2)).f x * ((fam ph j.1).mul (fam ph j.2)).f y * K (x - y) = V4 (AA p) (AA q) (AA r) (AA s)
  simp only [e, sum_product, mul_sum]
  --> ⊢ ∑ x ∈ range M, ∑ x_1 ∈ range M, ∑ x_2 ∈ range M, ∑ x_3 ∈ range M, AA p x * AA q x_1 * (fam ph x).k (fam ph x_1) * (AA r x_2 * AA s x_3 * (fam ph x_2).k (fam ph x_3) * kern ((fam ph x).mul (fam ph x_1)).a ((fam ph x_2).mul (fam ph x_3)).a (((fam ph x).mul (fam ph x_1)).p.d ((fam ph x_2).mul (fam ph x_3)).p)) = V4 (AA p) (AA q) (AA r) (AA s)
  refine s4_congr fun i _ j _ k _ l _ => ?_
  --> i : ℕ;  x✝³ : i < M;  j : ℕ;  x✝² : j < M;  k : ℕ;  x✝¹ : k < M;  l : ℕ;  x✝ : l < M
  --> ⊢ AA p i * AA q j * (fam ph i).k (fam ph j) * (AA r k * AA s l * (fam ph k).k (fam ph l) * kern ((fam ph i).mul (fam ph j)).a ((fam ph k).mul (fam ph l)).a (((fam ph i).mul (fam ph j)).p.d ((fam ph k).mul (fam ph l)).p)) = AA p i * (AA q j * (AA r k * (AA s l * I4 i j k l)))
  rw [I4_eq]; /-> ⊢ … = AA p i * (AA q j * (AA r k * (AA s l * ((fam ph i).k (fam ph j) * (fam ph k).k (fam ph l) * kern ((fam ph i).mul (fam ph j)).a ((fam ph k).mul (fam ph l)).a (((fam ph i).mul (fam ph j)).p.d ((fam ph k).mul (fam ph l)).p))))) -/ ring
end T
end
end

-- Module G4
section
namespace T
class D4 where
  rk («g» : ℕ) («h» : ℕ) : ℕ
  Xh («g» : ℕ) («p» : ℕ) («q» : ℕ) («k» : ℕ) : ℕ
  Xl («g» : ℕ) («p» : ℕ) («q» : ℕ) («k» : ℕ) : ℕ
  rm : ℕ
  xs : ℝ
  x0 («k» : ℕ) : ℝ
  jx («p» : ℕ) («q» : ℕ) : ℕ
  jp («h» : ℕ) («j» : ℕ) : ℕ
  jq («h» : ℕ) («j» : ℕ) : ℕ
  jn («h» : ℕ) : ℕ
  LL («g» : ℕ) («p» : ℕ) («k» : ℕ) : ℝ
  sR : ℝ
  sY : ℝ
  sP : ℝ
export D4 (rk Xh Xl rm xs x0 jx jp jq jn LL sR sY sP)
section
variable [D0] [D3] [D4]
noncomputable def XN (g : ℕ) (p : ℕ) (q : ℕ) (k : ℕ) : ℕ := (((((256 : ℕ) * (T.Xh g p q k)) + (T.Xl g p q k)) - (128 : ℕ)))

noncomputable def Xs (g : ℕ) (p : ℕ) (q : ℕ) : ℕ := ((∑ k ∈ Finset.range (T.rk g (T.hh p q)), (T.XN g p q k)))

noncomputable def Xd (g : ℕ) (p : ℕ) (q : ℕ) (r : ℕ) (s : ℕ) : ℕ := ((if (r ≤ p) then ((∑ k ∈ Finset.range (T.rk g (T.hh p q)), ((T.XN g p q k) * (T.XN g r s k))) + ((T.rk g (T.hh p q)) * (70368744177664 : ℕ))) else (0 : ℕ)))

noncomputable def DD (p : ℕ) (q : ℕ) (g : ℕ) (j : ℕ) : ℕ := ((if (j < (T.jn (T.hh p q))) then (T.Xd g p q (T.jp (T.hh p q) j) (T.jq (T.hh p q) j)) else (0 : ℕ)))

noncomputable def GR (g : ℕ) (p : ℕ) (q : ℕ) (r : ℕ) (s : ℕ) : ℝ := ((if ((T.hh p q) = (T.hh r s)) then (((Nat.cast (if (r ≤ p) then (T.DD p q g (T.jx r s)) else (T.DD r s g (T.jx p q))) : ℝ)) - ((Nat.cast ((8388608 : ℕ) * ((T.Xs g p q) + (T.Xs g r s))) : ℝ))) else (0 : ℝ)))

noncomputable def La (g : ℕ) (p : ℕ) (r : ℕ) : ℝ := ((if ((T.hh p (0 : ℕ)) = (T.hh r (0 : ℕ))) then (∑ k ∈ Finset.range (T.N), ((T.LL g p k) * (T.LL g r k))) else (0 : ℝ)))

noncomputable def x2 : ℝ := ((T.xs) ^ (2 : ℕ))

noncomputable def W4 (p : ℕ) (q : ℕ) (r : ℕ) (s : ℕ) : ℝ := (((T.x2 * ((((T.GR (0 : ℕ) r p q s) - ((T.GR (1 : ℕ) r p q s) / (2 : ℝ))) - (T.GR (1 : ℕ) s p q r)) + (T.GR (2 : ℕ) p q r s))) + (if (q = s) then ((T.La (1 : ℕ) p r) - (T.La (0 : ℕ) p r)) else (0 : ℝ))))

noncomputable def hG (q : ℕ) (s : ℕ) : ℝ := ((∑ p ∈ Finset.range (T.N), (∑ r ∈ Finset.range (T.N), (if ((T.hh p q) = (T.hh r s)) then ((T.SS p r) * ((T.GR (0 : ℕ) p q r s) + (((3 : ℝ) / (2 : ℝ)) * (T.GR (1 : ℕ) p q r s)))) else (0 : ℝ)))))

noncomputable def hQ (q : ℕ) (s : ℕ) : ℝ := ((∑ p ∈ Finset.range (T.N), (∑ r ∈ Finset.range (T.N), (if ((T.hh p q) = (T.hh r s)) then ((T.SS p r) * (((T.GR (2 : ℕ) p q r s) + (T.GR (2 : ℕ) q p s r)) - (T.GR (2 : ℕ) p q s r))) else (0 : ℝ)))))

noncomputable def LS (p : ℕ) (q : ℕ) : ℝ := ((∑ r ∈ Finset.range (T.N), ((T.La (1 : ℕ) p r) * (T.SS q r))))

noncomputable def tL : ℝ := (∑ p ∈ Finset.range (T.N), (∑ r ∈ Finset.range (T.N), ((T.La (1 : ℕ) p r) * (T.SS p r))))

noncomputable def h1 (p : ℕ) (q : ℕ) : ℝ := (((((((T.x2 * (((T.hG p q) - ((2 : ℝ) * (T.hQ p q))) - ((2 : ℝ) * (if ((T.hh p q) = (0 : ℕ)) then (∑ k ∈ Finset.range (T.rk (0 : ℕ) (0 : ℕ)), ((T.x0 k) * (((Nat.cast (T.XN (0 : ℕ) p q k) : ℝ)) - (8388608 : ℝ)))) else (0 : ℝ))))) + ((13 : ℝ) * (T.La (0 : ℕ) p q))) - ((15 : ℝ) * (T.La (1 : ℕ) p q))) + ((2 : ℝ) * (T.LS p q))) - ((2 : ℝ) * (if (p = q) then T.tL else (0 : ℝ)))) - (T.La (2 : ℕ) p q)))

noncomputable def c0 : ℝ := (((T.x2 * ((∑ k ∈ Finset.range (T.rk (0 : ℕ) (0 : ℕ)), ((T.x0 k) ^ (2 : ℕ))) + ((2 : ℝ) * (∑ p ∈ Finset.range (T.N), (∑ q ∈ Finset.range (T.N), ((T.hQ p q) * (T.SS p q))))))) + ((30 : ℝ) * T.tL)) + ((2 : ℝ) * (∑ p ∈ Finset.range (T.N), (∑ q ∈ Finset.range (T.N), (((T.La (2 : ℕ) p q) - (T.LS p q)) * (T.SS p q))))))

noncomputable def Y4 (p : ℕ) (q : ℕ) (r : ℕ) (s : ℕ) : ℝ := (((T.W4 p q r s) + (T.W4 q p s r)))

noncomputable def cw (p : ℕ) (q : ℕ) : ℝ := ((if (p = q) then (Real.sqrt ((1 : ℝ) / (2 : ℝ))) else ((1 : ℝ))))

noncomputable def pm (e : ℕ) (x : ℝ) (y : ℝ) : ℝ := ((if (e = (0 : ℕ)) then (x + y) else (x - y)))

noncomputable def Yb (e : ℕ) (p : ℕ) (q : ℕ) (r : ℕ) (s : ℕ) : ℝ := ((((T.cw p q) * (T.cw r s)) * (T.pm e (T.Y4 p q r s) (T.Y4 q p r s))))

noncomputable def Rb (e : ℕ) (p : ℕ) (q : ℕ) (r : ℕ) (s : ℕ) : ℝ := ((((T.cw p q) * (T.cw r s)) * (T.pm e (T.RR p r q s) (T.RR q r p s))))

noncomputable def f1 (w : ℝ) (n : ℕ) (b : ℕ) : ℕ := ((if (((Nat.cast (n + b) : ℝ)) ≤ w) then (n + b) else n))

noncomputable def f2 (w : ℝ) (n : ℕ) (b : ℕ) : ℕ := ((T.f1 w (T.f1 w (T.f1 w (T.f1 w n ((8 : ℕ) * b)) ((4 : ℕ) * b)) ((2 : ℕ) * b)) b))

noncomputable def f3 (w : ℝ) (n : ℕ) (b : ℕ) : ℕ := ((T.f2 w (T.f2 w (T.f2 w (T.f2 w n ((4096 : ℕ) * b)) ((256 : ℕ) * b)) ((16 : ℕ) * b)) b))

noncomputable def f4 (w : ℝ) (n : ℕ) : ℕ := ((if ((((Nat.cast n : ℝ)) ≤ w) ∧ ((w ≤ ((Nat.cast (n + (1 : ℕ)) : ℝ))) ∧ (n < (4294967296 : ℕ)))) then n else (0 : ℕ)))

noncomputable def f5 (w : ℝ) : ℕ := ((T.f4 w (T.f3 w (T.f3 w (0 : ℕ) (65536 : ℕ)) (1 : ℕ))))

noncomputable def fo : ℝ := (2147483648.5001234567 : ℝ)

noncomputable def un (a : ℕ) (k : ℕ) : ℕ := ((if ((k % (2 : ℕ)) = (0 : ℕ)) then (a % (4294967296 : ℕ)) else (a / (4294967296 : ℕ))))

noncomputable def dp (a : ℕ) (b : ℕ) : ℕ := (((((a % (4294967296 : ℕ)) * (b % (4294967296 : ℕ))) / (4096 : ℕ)) + (((a / (4294967296 : ℕ)) * (b / (4294967296 : ℕ))) / (4096 : ℕ))))

noncomputable def dv (n : ℕ) (d : ℕ) (a : ℕ) (b : ℕ) : ℝ := (((4096 : ℝ) * (((Nat.cast (d + (n * (1125899906842624 : ℕ))) : ℝ)) - ((Nat.cast ((524288 : ℕ) * (a + b)) : ℝ)))))

noncomputable def dR (h : ℕ) : ℝ := (((Nat.cast (T.bn h) : ℝ) * ((0.501 : ℝ) * (T.sR))))

noncomputable def dP (h : ℕ) : ℝ := ((((Nat.cast (T.bn h) : ℝ) * (((0.501 : ℝ) * (T.sP)) + (((T.sR) * (T.sY)) * ((4096 : ℝ) * ((Nat.cast (T.bn h) : ℝ)))))) / (2 : ℝ)))

noncomputable def dY (h : ℕ) : ℝ := ((((Nat.cast (T.bn h) : ℝ) * ((0.501 : ℝ) * (T.sY))) + (T.dP h)))

noncomputable def dK (h : ℕ) : ℝ := (((((Nat.cast (T.bn h) : ℝ) * (((T.sR) * (T.sP)) * ((4096 : ℝ) * ((Nat.cast (T.bn h) : ℝ))))) + (T.dP h)) + (T.sP)))

noncomputable def Rv (h : ℕ) (e : ℕ) (i : ℕ) (j : ℕ) : ℝ := (((T.Rb e (T.bp h i) (T.bq h i) (T.bp h j) (T.bq h j)) + (if (i = j) then (T.dR h) else (0 : ℝ))))

noncomputable def Rn (h : ℕ) (e : ℕ) (i : ℕ) (j : ℕ) : ℕ := ((if ((i < (T.bn h)) ∧ (j < (T.bn h))) then (T.f5 (((T.Rv h e i j) / (T.sR)) + T.fo)) else (0 : ℕ)))

noncomputable def RN (h : ℕ) (e : ℕ) (i : ℕ) (k : ℕ) : ℕ := (((T.Rn h e i ((2 : ℕ) * k)) + ((4294967296 : ℕ) * (T.Rn h e i (((2 : ℕ) * k) + (1 : ℕ))))))

noncomputable def RS (h : ℕ) (e : ℕ) (i : ℕ) : ℕ := ((∑ j ∈ Finset.range (T.bn h), (T.un (T.RN h e i (j / (2 : ℕ))) j)))

noncomputable def Yv (h : ℕ) (e : ℕ) (i : ℕ) (j : ℕ) : ℝ := (((T.Yb e (T.bp h i) (T.bq h i) (T.bp h j) (T.bq h j)) + (if (i = j) then (T.dY h) else (0 : ℝ))))

noncomputable def Yn (h : ℕ) (e : ℕ) (i : ℕ) (j : ℕ) : ℕ := ((if ((i < (T.bn h)) ∧ (j < (T.bn h))) then (T.f5 (((T.Yv h e i j) / (T.sY)) + T.fo)) else (0 : ℕ)))

noncomputable def YN (h : ℕ) (e : ℕ) (i : ℕ) (k : ℕ) : ℕ := (((T.Yn h e i ((2 : ℕ) * k)) + ((4294967296 : ℕ) * (T.Yn h e i (((2 : ℕ) * k) + (1 : ℕ))))))

noncomputable def YS (h : ℕ) (e : ℕ) (i : ℕ) : ℕ := ((∑ j ∈ Finset.range (T.bn h), (T.un (T.YN h e i (j / (2 : ℕ))) j)))

noncomputable def Pv (h : ℕ) (e : ℕ) (i : ℕ) (j : ℕ) : ℝ := ((((T.sR) * (T.sY)) * (T.dv (T.bn h) (∑ k ∈ Finset.range (((T.bn h) + (1 : ℕ)) / (2 : ℕ)), (T.dp (T.RN h e i k) (T.YN h e j k))) (T.RS h e i) (T.YS h e j))))

noncomputable def Pn (h : ℕ) (e : ℕ) (i : ℕ) (j : ℕ) : ℕ := ((if ((i < (T.bn h)) ∧ (j < (T.bn h))) then (T.f5 (((T.Pv h e i j) / (T.sP)) + T.fo)) else (0 : ℕ)))

noncomputable def PN (h : ℕ) (e : ℕ) (i : ℕ) (k : ℕ) : ℕ := (((T.Pn h e i ((2 : ℕ) * k)) + ((4294967296 : ℕ) * (T.Pn h e i (((2 : ℕ) * k) + (1 : ℕ))))))

noncomputable def PS (h : ℕ) (e : ℕ) (i : ℕ) : ℕ := ((∑ j ∈ Finset.range (T.bn h), (T.un (T.PN h e i (j / (2 : ℕ))) j)))

noncomputable def KD (h : ℕ) (e : ℕ) (i : ℕ) (j : ℕ) : ℕ := ((if ((i < (T.bn h)) ∧ (j < (T.bn h))) then (∑ k ∈ Finset.range (((T.bn h) + (1 : ℕ)) / (2 : ℕ)), (T.dp (T.RN h e i k) (T.PN h e j k))) else (0 : ℕ)))

noncomputable def Kv (h : ℕ) (e : ℕ) (i : ℕ) (j : ℕ) : ℝ := (((((T.sR) * (((Nat.cast (T.un (T.RN h e i (j / (2 : ℕ))) j) : ℝ)) - (2147483648 : ℝ))) - (((T.sR) * (T.sP)) * (T.dv (T.bn h) (T.KD h e i j) (T.RS h e i) (T.PS h e j)))) - (if (i = j) then (T.dK h) else (0 : ℝ))))

def F4 : Prop :=
  (∀ r : ℕ, r < (T.N) → (∀ s : ℕ, s < (T.N) → (((T.jx r s) < (T.jn (T.hh r s))) ∧ (((T.jp (T.hh r s) (T.jx r s)) = r) ∧ ((T.jq (T.hh r s) (T.jx r s)) = s))))) ∧
  (∀ h : ℕ, h < (4 : ℕ) → (∀ e : ℕ, e < (2 : ℕ) → (∀ i : ℕ, i < (T.bn h) → (∀ j : ℕ, j < (T.bn h) → ((0 : ℕ) < (T.un (T.RN h e i (j / (2 : ℕ))) j)))))) ∧
  (∀ h : ℕ, h < (4 : ℕ) → (∀ e : ℕ, e < (2 : ℕ) → (∀ i : ℕ, i < (T.bn h) → (∀ j : ℕ, j < (T.bn h) → ((0 : ℕ) < (T.un (T.YN h e i (j / (2 : ℕ))) j)))))) ∧
  (∀ h : ℕ, h < (4 : ℕ) → (∀ e : ℕ, e < (2 : ℕ) → (∀ i : ℕ, i < (T.bn h) → (∀ j : ℕ, j < (T.bn h) → ((0 : ℕ) < (T.un (T.PN h e i (j / (2 : ℕ))) j)))))) ∧
  (((0 : ℝ) < (T.sR)) ∧ (((0 : ℝ) < (T.sY)) ∧ ((0 : ℝ) < (T.sP)))) ∧
  (∀ b : ℕ, b < (8 : ℕ) → (Numerics.psd (T.bn (b / (2 : ℕ))) fun i j : ℕ => (T.Kv (b / (2 : ℕ)) (b % (2 : ℕ)) i j))) ∧
  True
end
end T
end

-- Module Fy
section
open QM Finset Real Numerics
noncomputable section
namespace T
variable [D0] [D3] [D4]
lemma f5_lt (w) : f5 w < 4294967296 := by
  rw [f5]; generalize f3 w _ _ = n; rw [f4]; split_ifs with h
  --> n : ℕ;  h : ↑n ≤ w ∧ w ≤ ↑(n + 1) ∧ n < 4294967296  ⊢ n < 4294967296
  · tauto
  --> n : ℕ;  h : ¬(↑n ≤ w ∧ w ≤ ↑(n + 1) ∧ n < 4294967296)  ⊢ 0 < 4294967296
  · norm_num
lemma f5_ok {w s:ℝ} (hs:0<s) (h: 0<f5 (w/s+fo)) : |s*((f5 (w/s+fo):ℝ)-2147483648)-w| ≤ 0.501*s := by
  obtain ⟨v,rfl⟩ : ∃v, w=s*v := ⟨w/s,by field_simp⟩
  --> ⊢ |s * (↑(f5 (s * v / s + fo)) - 2147483648) - s * v| ≤ 0.501 * s
  rw [mul_div_cancel_left₀ _ hs.ne'] at *
  --> h : 0 < f5 (v + fo)  ⊢ |s * (↑(f5 (v + fo)) - 2147483648) - s * v| ≤ 0.501 * s
  rw [f5] at *; generalize f3 (v+fo) _ _ = n at *; rw [f4] at *; split_ifs at * with c
  --> n : ℕ;  c : ↑n ≤ v + fo ∧ v + fo ≤ ↑(n + 1) ∧ n < 4294967296;  h : 0 < n
  --> ⊢ |s * (↑n - 2147483648) - s * v| ≤ 0.501 * s
  · have a : (n:ℝ)≤v+fo := by tauto
    have b : v+fo≤((n+1:ℕ):ℝ) := by tauto
    simp only [fo] at a b; push_cast at b
    --> a : ↑n ≤ v + 2147483648.5001234567;  b : v + 2147483648.5001234567 ≤ ↑n + 1
    rw [abs_le]; /-> ⊢ -(0.501 * s) ≤ s * (↑n - 2147483648) - s * v ∧ s * (↑n - 2147483648) - s * v ≤ 0.501 * s -/ constructor <;> nlinarith
  --> n : ℕ;  c : ¬(↑n ≤ v + fo ∧ v + fo ≤ ↑(n + 1) ∧ n < 4294967296);  h : 0 < 0
  --> ⊢ |s * (↑0 - 2147483648) - s * v| ≤ 0.501 * s
  · omega
def pkd (n:ℕ) (w:ℕ→ℝ) (k:ℕ) : ℕ := (if 2*k<n then f5 (w (2*k)) else 0)+4294967296*(if 2*k+1<n then f5 (w (2*k+1)) else 0)
lemma un_pkd (n w j) : un (pkd n w (j/2)) j = if j<n then f5 (w j) else 0 := by
  have a := f5_lt (w (2*(j/2)))
  --> a : f5 (w (2 * (j / 2))) < 4294967296
  simp only [un,pkd]
  --> ⊢ (if j % 2 = 0 then ((if 2 * (j / 2) < n then f5 (w (2 * (j / 2))) else 0) + 4294967296 * if 2 * (j / 2) + 1 < n then f5 (w (2 * (j / 2) + 1)) else 0) % 4294967296 else ((if 2 * (j / 2) < n then f5 (w (2 * (j / 2))) else 0) + 4294967296 * if 2 * (j / 2) + 1 < n then f5 (w (2 * (j / 2) + 1)) else 0) / 4294967296) = if j < n then f5 (w j) else 0
  by_cases h : j%2=0
  --> h : j % 2 = 0
  · have : 2*(j/2)=j := by omega
    rw [this] at a ⊢; /-> a : f5 (w j) < 4294967296  ⊢ (if j % 2 = 0 then ((if j < n then f5 (w j) else 0) + 4294967296 * if j + 1 < n then f5 (w (j + 1)) else 0) % 4294967296 else ((if j < n then f5 (w j) else 0) + 4294967296 * if j + 1 < n then f5 (w (j + 1)) else 0) / 4294967296) = if j < n then f5 (w j) else 0 -/ split_ifs <;> omega
  --> h : ¬j % 2 = 0
  · have : 2*(j/2)+1=j := by omega
    rw [this]; /-> ⊢ (if j % 2 = 0 then (… + 4294967296 * if j < n then f5 (w j) else 0) % 4294967296 else (… + 4294967296 * if j < n then f5 (w j) else 0) / 4294967296) = if j < n then f5 (w j) else 0 -/ split_ifs <;> omega
def uv (s:ℝ) (a:ℕ→ℕ) (j:ℕ) : ℝ := s*((un (a (j/2)) j:ℝ)-2147483648)
lemma uv_ok {n:ℕ} {w:ℕ→ℝ} {s:ℝ} {a:ℕ→ℕ} (hs:0<s) (ha: a=pkd n fun j => w j/s+fo) {j} (hj:j<n) (h:0<un (a (j/2)) j) : |uv s a j-w j|≤0.501*s := by
  subst ha; rw [uv]; rw [un_pkd,if_pos hj] at *; /-> h : 0 < f5 (w j / s + fo)  ⊢ |s * (↑(f5 (w j / s + fo)) - 2147483648) - w j| ≤ 0.501 * s -/ exact f5_ok hs h
lemma dv_ok {n:ℕ} {w:ℕ→ℝ} {s u:ℝ} {a:ℕ→ℕ} (hs:0<s) (hu:0<u) (ha: a=pkd n w) (b:ℕ→ℕ) :
    |s*u*dv n (∑k∈range ((n+1)/2),dp (a k) (b k)) (∑j∈range n,un (a (j/2)) j) (∑j∈range n,un (b (j/2)) j)-∑j∈range n,uv s a j*uv u b j| ≤ s*u*(4096*n) := by
  have e : ∑k∈range ((n+1)/2),dp (a k) (b k) = ∑j∈range n,un (a (j/2)) j*un (b (j/2)) j/4096 := by
    rw [sum_subset (s₁:=range n) (s₂:=range (2*((n+1)/2))) (range_mono (by omega)), sum_blk]
    --> ⊢ … = ∑ j ∈ range ((n + 1) / 2), ∑ s ∈ range 2, un (a ((2 * j + s) / 2)) (2 * j + s) * un (b ((2 * j + s) / 2)) (2 * j + s) / 4096
    · refine sum_congr rfl fun k _ => ?_
      --> k : ℕ;  x✝ : k ∈ range ((n + 1) / 2)
      --> ⊢ dp (a k) (b k) = ∑ s ∈ range 2, un (a ((2 * k + s) / 2)) (2 * k + s) * un (b ((2 * k + s) / 2)) (2 * k + s) / 4096
      have : (2*k+1)/2=k := by omega
      simp [sum_range_succ,un,dp,this]
    --> ⊢ ∀ x ∈ range (2 * ((n + 1) / 2)), x ∉ range n → un (a (x / 2)) x * un (b (x / 2)) x / 4096 = 0
    · intro j _ hj; rw [ha,un_pkd,if_neg (by simpa using hj)]; /-> j : ℕ;  a✝ : j ∈ range (2 * ((n + 1) / 2));  hj : j ∉ range n  ⊢ 0 * un (b (j / 2)) j / 4096 = 0 -/ simp
  have e2 : ∀ d x y:ℕ→ℕ, dv n (∑j∈range n,d j) (∑j∈range n,x j) (∑j∈range n,y j) = ∑j∈range n,4096*((d j:ℝ)+1125899906842624-524288*(x j+y j)) := by
    intro d x y; simp only [dv,← mul_sum,sum_sub_distrib,sum_add_distrib,sum_const,card_range,nsmul_eq_mul]; push_cast; /-> d x y : ℕ → ℕ  ⊢ 4096 * (∑ x ∈ range n, ↑(d x) + ↑n * 1125899906842624 - 524288 * (∑ x_1 ∈ range n, ↑(x x_1) + ∑ x ∈ range n, ↑(y x))) = 4096 * (∑ x ∈ range n, ↑(d x) + ↑n * 1125899906842624 - 524288 * (∑ x_1 ∈ range n, ↑(x x_1) + ∑ x ∈ range n, ↑(y x))) -/ ring
  rw [e,e2,mul_sum,← sum_sub_distrib,show s*u*(4096*n)=∑j∈range n,s*u*4096 by simp; /-> ⊢ s * u * (4096 * ↑n) = ↑n * (s * u * 4096) -/ ring]
  --> ⊢ |∑ x ∈ range n, (s * u * (4096 * (↑(un (a (x / 2)) x * un (b (x / 2)) x / 4096) + 1125899906842624 - 524288 * (↑(un (a (x / 2)) x) + ↑(un (b (x / 2)) x)))) - uv s a x * uv u b x)| ≤ ∑ j ∈ range n, s * u * 4096
  refine (abs_sum_le_sum_abs _ _).trans (sum_le_sum fun j _ => ?_)
  --> j : ℕ;  x✝ : j ∈ range n
  --> ⊢ |s * u * (4096 * (↑(un (a (j / 2)) j * un (b (j / 2)) j / 4096) + 1125899906842624 - 524288 * (↑(un (a (j / 2)) j) + ↑(un (b (j / 2)) j)))) - uv s a j * uv u b j| ≤ s * u * 4096
  simp only [uv]; generalize un (a (j/2)) j = x; generalize un (b (j/2)) j = y
  --> x y : ℕ
  --> ⊢ |s * u * (4096 * (↑(x * y / 4096) + 1125899906842624 - 524288 * (↑x + ↑y))) - s * (↑x - 2147483648) * (u * (↑y - 2147483648))| ≤ s * u * 4096
  have p : ((4096*(x*y/4096):ℕ):ℝ)≤((x*y:ℕ):ℝ) := Nat.cast_le.2 (by omega)
  have q : ((x*y:ℕ):ℝ)≤((4096*(x*y/4096)+4096:ℕ):ℝ) := Nat.cast_le.2 (by omega)
  generalize x*y/4096=d at *
  --> d : ℕ;  p : ↑(4096 * d) ≤ ↑(x * y);  q : ↑(x * y) ≤ ↑(4096 * d + 4096)
  --> ⊢ |s * u * (4096 * (↑d + 1125899906842624 - 524288 * (↑x + ↑y))) - …| ≤ s * u * 4096
  push_cast at p q
  --> p : 4096 * ↑d ≤ ↑x * ↑y;  q : ↑x * ↑y ≤ 4096 * ↑d + 4096
  have := mul_pos hs hu
  --> this : 0 < s * u
  rw [abs_le]; /-> ⊢ -(s * u * 4096) ≤ … ∧ s * u * (4096 * (↑d + 1125899906842624 - 524288 * (↑x + ↑y))) - s * (↑x - 2147483648) * (u * (↑y - 2147483648)) ≤ s * u * 4096 -/ constructor <;> nlinarith [mul_le_mul_of_nonneg_left p this.le,mul_le_mul_of_nonneg_left q this.le]
lemma good_blk (f:F4) {h e:ℕ} (h4:h<4) (he:e<2) : Good (bn h) (fun i j => Yb e (bp h i) (bq h i) (bp h j) (bq h j)) (fun i j => Rb e (bp h i) (bq h i) (bp h j) (bq h j)) := by
  obtain ⟨-,r,y,p,s,k,-⟩ := f
  --> r : ∀ h < 4, ∀ e < 2, ∀ i < bn h, ∀ j < bn h, 0 < un (RN h e i (j / 2)) j
  --> y : ∀ h < 4, ∀ e < 2, ∀ i < bn h, ∀ j < bn h, 0 < un (YN h e i (j / 2)) j
  --> p : ∀ h < 4, ∀ e < 2, ∀ i < bn h, ∀ j < bn h, 0 < un (PN h e i (j / 2)) j
  --> s : 0 < sR ∧ 0 < sY ∧ 0 < sP;  k : ∀ b < 8, psd (bn (b / 2)) fun i j => Kv (b / 2) (b % 2) i j
  have sr : 0<sR := by tauto
  have sy : 0<sY := by tauto
  have sp : 0<sP := by tauto
  have eR : ∀i<bn h, RN h e i = pkd (bn h) fun j => Rv h e i j/sR+fo := fun i hi => by ext k; /-> i : ℕ;  hi : i < bn h;  k : ℕ  ⊢ RN h e i k = pkd (bn h) (fun j => Rv h e i j / sR + fo) k -/ simp only [RN,Rn,pkd,hi,true_and]
  have eY : ∀i<bn h, YN h e i = pkd (bn h) fun j => Yv h e i j/sY+fo := fun i hi => by ext k; /-> i : ℕ;  hi : i < bn h;  k : ℕ  ⊢ YN h e i k = pkd (bn h) (fun j => Yv h e i j / sY + fo) k -/ simp only [YN,Yn,pkd,hi,true_and]
  have eP : ∀i<bn h, PN h e i = pkd (bn h) fun j => Pv h e i j/sP+fo := fun i hi => by ext k; /-> i : ℕ;  hi : i < bn h;  k : ℕ  ⊢ PN h e i k = pkd (bn h) (fun j => Pv h e i j / sP + fo) k -/ simp only [PN,Pn,pkd,hi,true_and]
  refine good_fix (R':=fun i => uv sR (RN h e i)) (Y':=fun i => uv sY (YN h e i)) (P:=fun i => uv sP (PN h e i)) (K:=Kv h e) (eR:=0.501*sR) (eY:=0.501*sY) (eP:=0.501*sP+sR*sY*(4096*bn h)) (eK:=sR*sP*(4096*bn h)) sp ?_ ?_ ?_ ?_ ?_
  --> ⊢ ∀ i < bn h, ∀ j < bn h, |uv sR (RN h e i) j - (… + if i = j then ↑(bn h) * (0.501 * sR) else 0)| ≤ 0.501 * sR
  · intro i hi j hj; /-> i : ℕ;  hi : i < bn h;  j : ℕ;  hj : j < bn h -/ exact uv_ok sr (eR i hi) hj (r h h4 e he i hi j hj)
  --> ⊢ ∀ i < bn h, ∀ j < bn h, |uv sY (YN h e i) j - (… + if i = j then ↑(bn h) * (0.501 * sY) + ↑(bn h) * (0.501 * sP + sR * sY * (4096 * ↑(bn h))) / 2 else 0)| ≤ 0.501 * sY
  · intro i hi j hj; exact uv_ok sy (eY i hi) hj (y h h4 e he i hi j hj)
  --> ⊢ ∀ i < bn h, ∀ j < bn h, |uv sP (PN h e i) j - ∑ k ∈ range (bn h), uv sR (RN h e i) k * uv sY (YN h e j) k| ≤ 0.501 * sP + sR * sY * (4096 * ↑(bn h))
  · intro i hi j hj
    --> i : ℕ;  hi : i < bn h;  j : ℕ;  hj : j < bn h
    exact (abs_sub_le _ (Pv h e i j) _).trans (add_le_add (uv_ok sp (eP i hi) hj (p h h4 e he i hi j hj)) (dv_ok sr sy (eR i hi) (YN h e j)))
  --> ⊢ ∀ i < bn h, ∀ j < bn h, |Kv h e i j - (uv sR (RN h e i) j - ∑ k ∈ range (bn h), uv sR (RN h e i) k * uv sP (PN h e j) k - if i = j then ↑(bn h) * (sR * sP * (4096 * ↑(bn h))) + ↑(bn h) * (0.501 * sP + sR * sY * (4096 * ↑(bn h))) / 2 + sP else 0)| ≤ sR * sP * (4096 * ↑(bn h))
  · intro i hi j hj
    --> i : ℕ;  hi : i < bn h;  j : ℕ;  hj : j < bn h
    refine le_of_eq_of_le ?_ (dv_ok sr sp (eR i hi) (PN h e j))
    --> ⊢ … = |sR * sP * dv (bn h) (∑ k ∈ range ((bn h + 1) / 2), dp (RN h e i k) (PN h e j k)) (∑ j ∈ range (bn h), un (RN h e i (j / 2)) j) (∑ j_1 ∈ range (bn h), un (PN h e j (j_1 / 2)) j_1) - ∑ j_1 ∈ range (bn h), uv sR (RN h e i) j_1 * uv sP (PN h e j) j_1|
    rw [abs_sub_comm]; congr 1
    --> ⊢ … - Kv h e i j = …
    simp only [Kv,KD,hi,hj,and_self,if_true,RS,PS,dK,dP,uv]; ring
  --> ⊢ ∀ (z : ℕ → ℝ), 0 ≤ bil (bn h) (bn h) (Kv h e) z z
  · intro z
    --> z : ℕ → ℝ
    have := k (2*h+e) (by omega)
    --> this : psd (bn ((2 * h + e) / 2)) fun i j => Kv ((2 * h + e) / 2) ((2 * h + e) % 2) i j
    rw [show (2*h+e)/2=h by omega, show (2*h+e)%2=e by omega] at this
    --> this : psd (bn h) fun i j => Kv h e i j
    exact psd_bil this z
lemma cw_sq (p q) : cw p q^2 = if p=q then 1/2 else 1 := by
  rw [cw]; split_ifs
  --> h✝ : p = q  ⊢ √(1 / 2) ^ 2 = 1 / 2
  · rw [sq_sqrt]; /-> ⊢ 0 ≤ 1 / 2 -/ norm_num
  --> h✝ : ¬p = q  ⊢ 1 ^ 2 = 1
  · simp
lemma cw_ne (p q) : cw p q≠0 := by
  intro h; have := cw_sq p q; rw [h] at this; /-> h : cw p q = 0;  this : 0 ^ 2 = if p = q then 1 / 2 else 1  ⊢ False -/ split_ifs at this <;> norm_num at this
lemma s2_blk (f:F3) (F:ℕ→ℕ→ℝ) : s2 N F = ∑h∈range 4,∑i∈range (bn h),cw (bp h i) (bq h i)^2*(F (bp h i) (bq h i)+F (bq h i) (bp h i)) := by
  have e : ∀n, s2 n F = ∑p∈range n,∑q∈range (p+1),cw p q^2*(F p q+F q p) := by
    intro n; induction n with
    --> ⊢ s2 0 F = ∑ p ∈ range 0, ∑ q ∈ range (p + 1), cw p q ^ 2 * (F p q + F q p)
    | zero => simp [s2]
    | succ n ih =>
      --> n : ℕ;  ih : s2 n F = ∑ p ∈ range n, ∑ q ∈ range (p + 1), cw p q ^ 2 * (F p q + F q p)
      --> ⊢ s2 (n + 1) F = ∑ p ∈ range (n + 1), ∑ q ∈ range (p + 1), cw p q ^ 2 * (F p q + F q p)
      rw [sum_range_succ,← ih,sum_range_succ,scg (g:=fun q => F n q+F q n) fun q hq => by simp [cw_sq,hq.ne']]
      --> ⊢ s2 (n + 1) F = s2 n F + (∑ i ∈ range n, (F n i + F i n) + cw n n ^ 2 * (F n n + F n n))
      simp [s2,sum_range_succ,sum_add_distrib,cw_sq]; /-> ⊢ ∑ x ∈ range n, ∑ q ∈ range n, F x q + ∑ q ∈ range n, F n q + (∑ x ∈ range n, F x n + F n n) = ∑ x ∈ range n, ∑ q ∈ range n, F x q + (∑ q ∈ range n, F n q + ∑ x ∈ range n, F x n + 2⁻¹ * (F n n + F n n)) -/ ring
  obtain ⟨a,b,-⟩ := f
  --> a : ∀ p < N, ∀ q < N, p1 (tr p q) = max p q ∧ p2 (tr p q) = min p q ∧ ix p q < bn (hh p q) ∧ bp (hh p q) (ix p q) = max p q ∧ bq (hh p q) (ix p q) = min p q
  --> b : ∀ h < 4, ∀ i < bn h, bp h i < N ∧ bq h i ≤ bp h i ∧ hh (bp h i) (bq h i) = h ∧ ix (bp h i) (bq h i) = i
  rw [e,sum_sigma',sum_sigma']; symm
  --> ⊢ ∑ x ∈ (range 4).sigma fun h => range (bn h), cw (bp x.fst x.snd) (bq x.fst x.snd) ^ 2 * (F (bp x.fst x.snd) (bq x.fst x.snd) + F (bq x.fst x.snd) (bp x.fst x.snd)) = ∑ x ∈ (range N).sigma fun p => range (p + 1), cw x.fst x.snd ^ 2 * (F x.fst x.snd + F x.snd x.fst)
  refine sum_nbij' (fun x => ⟨bp x.1 x.2,bq x.1 x.2⟩) (fun x => ⟨hh x.1 x.2,ix x.1 x.2⟩) ?_ ?_ ?_ ?_ (fun _ _ => rfl) <;> rintro ⟨x,y⟩ <;> simp only [mem_sigma,mem_range,Sigma.mk.injEq,heq_eq_eq] <;> rintro ⟨u,v⟩
  --> x y : ℕ;  u : x < 4;  v : y < bn x  ⊢ bp x y < N ∧ bq x y < bp x y + 1
  · have := b x u y v; /-> this : bp x y < N ∧ bq x y ≤ bp x y ∧ hh (bp x y) (bq x y) = x ∧ ix (bp x y) (bq x y) = y -/ omega
  --> x y : ℕ;  u : x < N;  v : y < x + 1  ⊢ hh x y < 4 ∧ ix x y < bn (hh x y)
  · have := a x u y (by omega); have := hh_lt x y; /-> this✝ : p1 (tr x y) = max x y ∧ p2 (tr x y) = min x y ∧ ix x y < bn (hh x y) ∧ bp (hh x y) (ix x y) = max x y ∧ bq (hh x y) (ix x y) = min x y;  this : hh x y < 4 -/ omega
  --> x y : ℕ;  u : x < 4;  v : y < bn x  ⊢ hh (bp x y) (bq x y) = x ∧ ix (bp x y) (bq x y) = y
  · have := b x u y v; omega
  --> x y : ℕ;  u : x < N;  v : y < x + 1  ⊢ bp (hh x y) (ix x y) = x ∧ bq (hh x y) (ix x y) = y
  · have := a x u y (by omega); /-> this : p1 (tr x y) = max x y ∧ p2 (tr x y) = min x y ∧ ix x y < bn (hh x y) ∧ bp (hh x y) (ix x y) = max x y ∧ bq (hh x y) (ix x y) = min x y -/ omega
def Tb (x:ℕ→ℕ→ℝ) (h e i:ℕ) : ℝ := cw (bp h i) (bq h i)*pm e (x (bp h i) (bq h i)) (x (bq h i) (bp h i))
lemma s4_blk (f:F3) (K:ℕ→ℕ→ℕ→ℕ→ℝ) (sy: ∀p<N,∀q<N,∀r<N,∀s<N,K p q s r=K q p r s) (z: ∀p q r s,hh p q≠hh r s→K p q r s=0) (x:ℕ→ℕ→ℝ) :
    s4 N (fun p q r s => x p q*K p q r s*x r s) = ∑h∈range 4,∑e∈range 2,bil (bn h) (bn h) (fun i j => cw (bp h i) (bq h i)*cw (bp h j) (bq h j)*pm e (K (bp h i) (bq h i) (bp h j) (bq h j)) (K (bq h i) (bp h i) (bp h j) (bq h j))) (Tb x h e) (Tb x h e)/2 := by
  change s2 N (fun p q => s2 N fun r s => x p q*K p q r s*x r s) = _
  --> ⊢ (s2 N fun p q => s2 N fun r s => x p q * K p q r s * x r s) = …
  rw [s2_blk f]; refine scg fun h h4 => ?_
  --> h : ℕ;  h4 : h < 4
  --> ⊢ ∑ i ∈ range (bn h), cw (bp h i) (bq h i) ^ 2 * ((s2 N fun r s => x (bp h i) (bq h i) * K (bp h i) (bq h i) r s * x r s) + s2 N fun r s => x (bq h i) (bp h i) * K (bq h i) (bp h i) r s * x r s) = …
  simp only [bil,sum_div]; rw [sum_comm]; refine scg fun i hi => ?_
  --> i : ℕ;  hi : i < bn h
  --> ⊢ … = ∑ x_1 ∈ range 2, ∑ i_1 ∈ range (bn h), Tb x h x_1 i * (cw (bp h i) (bq h i) * cw (bp h i_1) (bq h i_1) * pm x_1 (K (bp h i) (bq h i) (bp h i_1) (bq h i_1)) (K (bq h i) (bp h i) (bp h i_1) (bq h i_1))) * Tb x h x_1 i_1 / 2
  have b := f.2.1 h h4 i hi
  --> b : bp h i < N ∧ bq h i ≤ bp h i ∧ hh (bp h i) (bq h i) = h ∧ ix (bp h i) (bq h i) = i
  have c := hh_c (bp h i) (bq h i)
  --> c : hh (bp h i) (bq h i) = hh (bq h i) (bp h i)
  rw [← s2_add,s2_blk f,sum_eq_single_of_mem h (mem_range.2 h4),sum_comm,mul_sum]
  · refine scg fun j hj => ?_
    --> j : ℕ;  hj : j < bn h  ⊢ (long)
    have b' := f.2.1 h h4 j hj
    --> b' : bp h j < N ∧ bq h j ≤ bp h j ∧ hh (bp h j) (bq h j) = h ∧ ix (bp h j) (bq h j) = j  ⊢ (long)
    rw [sy (bp h i) (by omega) (bq h i) (by omega) (bp h j) (by omega) (bq h j) (by omega),sy (bq h i) (by omega) (bp h i) (by omega) (bp h j) (by omega) (bq h j) (by omega)]
    simp [sum_range_succ,Tb,pm]; ring
  · intro g g4 ne; refine sum_eq_zero fun j hj => ?_
    --> g : ℕ;  g4 : g ∈ range 4;  ne : g ≠ h;  j : ℕ;  hj : j ∈ range (bn g)
    --> ⊢ cw (bp g j) (bq g j) ^ 2 * (x (bp h i) (bq h i) * K (bp h i) (bq h i) (bp g j) (bq g j) * x (bp g j) (bq g j) + x (bq h i) (bp h i) * K (bq h i) (bp h i) (bp g j) (bq g j) * x (bp g j) (bq g j) + (x (bp h i) (bq h i) * K (bp h i) (bq h i) (bq g j) (bp g j) * x (bq g j) (bp g j) + x (bq h i) (bp h i) * K (bq h i) (bp h i) (bq g j) (bp g j) * x (bq g j) (bp g j))) = 0
    have b' := f.2.1 g (mem_range.1 g4) j (mem_range.1 hj)
    --> b' : bp g j < N ∧ bq g j ≤ bp g j ∧ hh (bp g j) (bq g j) = g ∧ ix (bp g j) (bq g j) = j
    have c' := hh_c (bp g j) (bq g j)
    --> c' : hh (bp g j) (bq g j) = hh (bq g j) (bp g j)
    rw [z,z,z,z]; simp; /-> ⊢ hh (bq h i) (bp h i) ≠ hh (bq g j) (bp g j) -/ all_goals omega
lemma W4_zero {p q r s} (h: hh p q≠hh r s) : W4 p q r s=0 := by
  have a : hh r p≠hh q s := by simp only [hh] at *; /-> h : (ir 0 p + ir 0 q) % 2 + 2 * ((ir 1 p + ir 1 q) % 2) ≠ (ir 0 r + ir 0 s) % 2 + 2 * ((ir 1 r + ir 1 s) % 2)  ⊢ (ir 0 r + ir 0 p) % 2 + 2 * ((ir 1 r + ir 1 p) % 2) ≠ (ir 0 q + ir 0 s) % 2 + 2 * ((ir 1 q + ir 1 s) % 2) -/ omega
  have b : hh s p≠hh q r := by simp only [hh] at *; /-> h : (ir 0 p + ir 0 q) % 2 + 2 * ((ir 1 p + ir 1 q) % 2) ≠ (ir 0 r + ir 0 s) % 2 + 2 * ((ir 1 r + ir 1 s) % 2);  a : (ir 0 r + ir 0 p) % 2 + 2 * ((ir 1 r + ir 1 p) % 2) ≠ (ir 0 q + ir 0 s) % 2 + 2 * ((ir 1 q + ir 1 s) % 2)  ⊢ (ir 0 s + ir 0 p) % 2 + 2 * ((ir 1 s + ir 1 p) % 2) ≠ (ir 0 q + ir 0 r) % 2 + 2 * ((ir 1 q + ir 1 r) % 2) -/ omega
  simp only [W4,GR,a,b,h,if_false]
  --> ⊢ (x2 * (0 - 0 / 2 - 0 + 0) + if q = s then La 1 p r - La 0 p r else 0) = 0
  split_ifs with c
  --> c : q = s  ⊢ x2 * (0 - 0 / 2 - 0 + 0) + (La 1 p r - La 0 p r) = 0
  · subst c
    --> h : hh p q ≠ hh r q;  a : hh r p ≠ hh q q;  b : hh q p ≠ hh q r
    have : hh p 0≠hh r 0 := by simp only [hh] at *; omega
    simp [La,this]
  --> c : ¬q = s  ⊢ x2 * (0 - 0 / 2 - 0 + 0) + 0 = 0
  · simp
lemma good_full (f:F3) (g:F4) (x:ℕ→ℕ→ℝ) : ∃ z:ℕ→ℕ→ℝ, s4 N (fun p q r s => x p q*Y4 p q r s*x r s) ≤ 2*s2 N (fun p q => z p q*x p q)-s4 N (fun p q r s => z p q*RR p r q s*z r s) := by
  choose! y hy using fun h (h4:h<4) e (he:e<2) => good_blk g h4 he (Tb x h e)
  --> y : ℕ → ℕ → ℕ → ℝ
  --> hy : ∀ h < 4, ∀ e < 2, bil (bn h) (bn h) (fun i j => Yb e (bp h i) (bq h i) (bp h j) (bq h j)) (Tb x h e) (Tb x h e) ≤ 2 * dt (bn h) (Tb x h e) (y h e) - bil (bn h) (bn h) (fun i j => Rb e (bp h i) (bq h i) (bp h j) (bq h j)) (y h e) (y h e)
  let z : ℕ→ℕ→ℝ := fun p q => if q≤p then (y (hh p q) 0 (ix p q)+if p=q then 0 else y (hh p q) 1 (ix p q))/(2*cw p q) else (y (hh q p) 0 (ix q p)-y (hh q p) 1 (ix q p))/(2*cw q p)
  have hz : ∀h<4,∀e<2,∀i<bn h,Tb z h e i=y h e i ∨ e=1 ∧ bp h i=bq h i := by
    intro h h4 e he i hi
    --> h : ℕ;  h4 : h < 4;  e : ℕ;  he : e < 2;  i : ℕ;  hi : i < bn h
    have b := f.2.1 h h4 i hi
    --> b : bp h i < N ∧ bq h i ≤ bp h i ∧ hh (bp h i) (bq h i) = h ∧ ix (bp h i) (bq h i) = i
    obtain ⟨b1,b2,b3⟩ : bq h i≤bp h i ∧ hh (bp h i) (bq h i)=h ∧ ix (bp h i) (bq h i)=i := by omega
    rw [Tb]; generalize bp h i=p at *; generalize bq h i=q at *
    --> p q : ℕ;  b : p < N ∧ q ≤ p ∧ hh p q = h ∧ ix p q = i;  b1 : q ≤ p;  b2 : hh p q = h;  b3 : ix p q = i
    --> ⊢ cw p q * pm e (z p q) (z q p) = y h e i ∨ e = 1 ∧ p = q
    have := cw_ne p q
    --> this : cw p q ≠ 0
    rcases b1.eq_or_lt with rfl|l
    --> b : q < N ∧ q ≤ q ∧ hh q q = h ∧ ix q q = i;  b1 : q ≤ q;  b2 : hh q q = h;  b3 : ix q q = i
    --> this : cw q q ≠ 0  ⊢ cw q q * pm e (z q q) (z q q) = y h e i ∨ e = 1 ∧ q = q
    · interval_cases e <;> simp [z,pm,b2,b3]; field_simp; /-> he : 0 < 2  ⊢ y h 0 i * (1 + 1) = y h 0 i * 2 -/ ring
    --> l : q < p
    · left; /-> ⊢ cw p q * pm e (z p q) (z q p) = y h e i -/ interval_cases e <;> simp [z,pm,b1,b2,b3,l.ne',l.not_ge] <;> field_simp <;> ring
  have sy : ∀p<N,∀q<N,∀r<N,∀s<N,RR p s q r=RR q r p s := fun p hp q hq r hr s hs => by
    --> p : ℕ;  hp : p < N;  q : ℕ;  hq : q < N;  r : ℕ;  hr : r < N;  s : ℕ;  hs : s < N
    --> ⊢ RR p s q r = RR q r p s
    rw [RR_eq f hp hs hq hr,RR_eq f hq hr hp hs,V4_T]
  have e : s2 N (fun p q => z p q*x p q) = ∑h∈range 4,∑e∈range 2,dt (bn h) (Tb x h e) (Tb z h e)/2 := by
    rw [s2_blk f]; refine scg fun h _ => ?_
    --> h : ℕ;  x✝ : h < 4
    --> ⊢ ∑ i ∈ range (bn h), cw (bp h i) (bq h i) ^ 2 * (z (bp h i) (bq h i) * x (bp h i) (bq h i) + z (bq h i) (bp h i) * x (bq h i) (bp h i)) = …
    simp only [dt,sum_div]; rw [sum_comm]; refine scg fun i _ => ?_
    --> i : ℕ;  x✝ : i < bn h  ⊢ … = ∑ x_1 ∈ range 2, Tb x h x_1 i * Tb z h x_1 i / 2
    simp [sum_range_succ,Tb,pm]; /-> ⊢ … = cw (bp h i) (bq h i) * (x (bp h i) (bq h i) + x (bq h i) (bp h i)) * (cw (bp h i) (bq h i) * (z (bp h i) (bq h i) + z (bq h i) (bp h i))) / 2 + cw (bp h i) (bq h i) * (x (bp h i) (bq h i) - x (bq h i) (bp h i)) * (cw (bp h i) (bq h i) * (z (bp h i) (bq h i) - z (bq h i) (bp h i))) / 2 -/ ring
  use z; clear_value z
  rw [e,s4_blk f Y4 (fun p _ q _ r _ s _ => add_comm _ _) (fun p q r s h => by rw [Y4,W4_zero h,W4_zero (by rwa [hh_c q,hh_c s]),add_zero]),
    s4_blk f (fun p q r s => RR p r q s) sy (fun p q r s h => by rw [RR,if_neg (by rwa [hh_x])]),mul_sum,← sum_sub_distrib]
  refine sum_le_sum fun h h4 => ?_
  --> h : ℕ;  h4 : h ∈ range 4  ⊢ (long)
  rw [mul_sum,← sum_sub_distrib]; refine sum_le_sum fun e he => ?_
  --> e : ℕ;  he : e ∈ range 2  ⊢ (long)
  rw [mem_range] at h4 he
  --> h4 : h < 4;  he : e < 2  ⊢ (long)
  have a : dt (bn h) (Tb x h e) (Tb z h e)=dt (bn h) (Tb x h e) (y h e) := scg fun i hi => by
    --> i : ℕ;  hi : i < bn h  ⊢ Tb x h e i * Tb z h e i = Tb x h e i * y h e i
    rcases hz h h4 e he i hi with c|⟨c,d⟩
    --> c : Tb z h e i = y h e i
    · rw [c]
    --> c : e = 1;  d : bp h i = bq h i
    · simp [Tb,c,d,pm]
  have b : bil (bn h) (bn h) (fun i j => Rb e (bp h i) (bq h i) (bp h j) (bq h j)) (y h e) (y h e) = bil (bn h) (bn h) (fun i j => Rb e (bp h i) (bq h i) (bp h j) (bq h j)) (Tb z h e) (Tb z h e) := scg fun i hi => scg fun j hj => by
    --> i : ℕ;  hi : i < bn h;  j : ℕ;  hj : j < bn h
    --> ⊢ y h e i * (fun i j => Rb e (bp h i) (bq h i) (bp h j) (bq h j)) i j * y h e j = Tb z h e i * (fun i j => Rb e (bp h i) (bq h i) (bp h j) (bq h j)) i j * Tb z h e j
    have := f.2.1 h h4 i hi
    --> this : bp h i < N ∧ bq h i ≤ bp h i ∧ hh (bp h i) (bq h i) = h ∧ ix (bp h i) (bq h i) = i
    have := f.2.1 h h4 j hj
    --> this : bp h j < N ∧ bq h j ≤ bp h j ∧ hh (bp h j) (bq h j) = h ∧ ix (bp h j) (bq h j) = j
    rcases hz h h4 e he i hi with c|⟨c,d⟩
    --> c : Tb z h e i = y h e i
    · rcases hz h h4 e he j hj with c'|⟨c',d⟩
      --> c' : Tb z h e j = y h e j
      · rw [c,c']
      --> c' : e = 1;  d : bp h j = bq h j
      · simp [Rb,c',d,pm,sy (bp h i) (by omega) (bq h i) (by omega) (bq h j) (by omega) (bq h j) (by omega)]
    --> c : e = 1;  d : bp h i = bq h i
    · simp [Rb,c,d,pm]
  have := hy h h4 e he
  --> this : bil (bn h) (bn h) (fun i j => Yb e (bp h i) (bq h i) (bp h j) (bq h j)) (Tb x h e) (Tb x h e) ≤ 2 * dt (bn h) (Tb x h e) (y h e) - bil (bn h) (bn h) (fun i j => Rb e (bp h i) (bq h i) (bp h j) (bq h j)) (y h e) (y h e)
  --> ⊢ (long)
  rw [b,← a] at this; simp only [Yb,Rb] at this
  --> this : bil (bn h) (bn h) (fun i j => cw (bp h i) (bq h i) * cw (bp h j) (bq h j) * pm e (Y4 (bp h i) (bq h i) (bp h j) (bq h j)) (Y4 (bq h i) (bp h i) (bp h j) (bq h j))) (Tb x h e) (Tb x h e) ≤ 2 * dt (bn h) (Tb x h e) (Tb z h e) - bil (bn h) (bn h) (fun i j => cw (bp h i) (bq h i) * cw (bp h j) (bq h j) * pm e (RR (bp h i) (bp h j) (bq h i) (bq h j)) (RR (bq h i) (bp h j) (bp h i) (bq h j))) (Tb z h e) (Tb z h e)
  --> ⊢ (long)
  linarith
end T
end
end

-- Module So
section
open QM Finset Numerics Fock FockSpace RealInnerProductSpace
noncomputable section
namespace T
variable [D0] [D3] [D4]
def Xv (g h k p q : ℕ) : ℝ := if hh p q = h then (XN g p q k:ℝ)-8388608 else 0
lemma Xd_eq (g p q r s) (h: r ≤ p) (e: hh p q = hh r s) : (Xd g p q r s:ℝ) - ((8388608*(Xs g p q+Xs g r s):ℕ):ℝ) = ∑ k∈range (rk g (hh p q)), ((XN g p q k:ℝ)-8388608)*((XN g r s k:ℝ)-8388608) := by
  rw [Xd, if_pos h, Xs, Xs, ← e]
  --> ⊢ ↑(∑ k ∈ range (rk g (hh p q)), XN g p q k * XN g r s k + rk g (hh p q) * 70368744177664) - ↑(8388608 * (∑ k ∈ range (rk g (hh p q)), XN g p q k + ∑ k ∈ range (rk g (hh p q)), XN g r s k)) = …
  generalize rk g (hh p q) = n
  --> n : ℕ
  --> ⊢ ↑(∑ k ∈ range n, XN g p q k * XN g r s k + n * 70368744177664) - ↑(8388608 * (∑ k ∈ range n, XN g p q k + ∑ k ∈ range n, XN g r s k)) = ∑ k ∈ range n, …
  push_cast
  --> ⊢ ∑ x ∈ range n, ↑(XN g p q x) * ↑(XN g r s x) + ↑n * 70368744177664 - 8388608 * (∑ x ∈ range n, ↑(XN g p q x) + ∑ x ∈ range n, ↑(XN g r s x)) = …
  induction n with
  --> ⊢ ∑ x ∈ range 0, ↑(XN g p q x) * ↑(XN g r s x) + ↑0 * 70368744177664 - 8388608 * (∑ x ∈ range 0, ↑(XN g p q x) + ∑ x ∈ range 0, ↑(XN g r s x)) = ∑ k ∈ range 0, …
  | zero => simp
  --> ih : ∑ x ∈ range n, ↑(XN g p q x) * ↑(XN g r s x) + ↑n * 70368744177664 - 8388608 * (∑ x ∈ range n, ↑(XN g p q x) + ∑ x ∈ range n, ↑(XN g r s x)) = ∑ k ∈ range n, (↑(XN g p q k) - 8388608) * (↑(XN g r s k) - 8388608)
  --> ⊢ ∑ x ∈ range (n + 1), ↑(XN g p q x) * ↑(XN g r s x) + ↑(n + 1) * 70368744177664 - 8388608 * (∑ x ∈ range (n + 1), ↑(XN g p q x) + ∑ x ∈ range (n + 1), ↑(XN g r s x)) = ∑ k ∈ range (n + 1), …
  | succ n ih => simp only [sum_range_succ, ← ih]; push_cast; /-> ⊢ ∑ x ∈ range n, ↑(XN g p q x) * ↑(XN g r s x) + ↑(XN g p q n) * ↑(XN g r s n) + (↑n + 1) * 70368744177664 - 8388608 * (∑ x ∈ range n, ↑(XN g p q x) + ↑(XN g p q n) + (∑ x ∈ range n, ↑(XN g r s x) + ↑(XN g r s n))) = ∑ x ∈ range n, ↑(XN g p q x) * ↑(XN g r s x) + ↑n * 70368744177664 - 8388608 * (∑ x ∈ range n, ↑(XN g p q x) + ∑ x ∈ range n, ↑(XN g r s x)) + (↑(XN g p q n) - 8388608) * (↑(XN g r s n) - 8388608) -/ ring
lemma GR_z (g) {p q r s} (h: ¬hh p q = hh r s) : GR g p q r s = 0 := by rw [GR, if_neg h]
lemma GR_eq (f: F4) (g) {p q r s} (hp: p<N) (hq: q<N) (hr: r<N) (hs: s<N) :
    GR g p q r s = ∑ h∈range 4, ∑ k∈range (rk g h), Xv g h k p q*Xv g h k r s := by
  rw [sum_eq_single_of_mem (hh p q) (mem_range.2 (hh_lt _ _)) (fun b _ hb => by simp [Xv, hb.symm])]
  --> ⊢ GR g p q r s = ∑ k ∈ range (rk g (hh p q)), Xv g (hh p q) k p q * Xv g (hh p q) k r s
  by_cases e: hh p q = hh r s
  --> e : hh p q = hh r s
  · have a := f.1 r hr s hs
    --> a : jx r s < jn (hh r s) ∧ jp (hh r s) (jx r s) = r ∧ jq (hh r s) (jx r s) = s
    have b := f.1 p hp q hq
    --> b : jx p q < jn (hh p q) ∧ jp (hh p q) (jx p q) = p ∧ jq (hh p q) (jx p q) = q
    rw [GR, if_pos e]
    --> ⊢ ↑(if r ≤ p then DD p q g (jx r s) else DD r s g (jx p q)) - ↑(8388608 * (Xs g p q + Xs g r s)) = …
    simp only [Xv, ← e, if_true]
    --> ⊢ … = ∑ x ∈ range (rk g (hh p q)), (↑(XN g p q x) - 8388608) * (↑(XN g r s x) - 8388608)
    split_ifs with h
    --> h : r ≤ p  ⊢ ↑(DD p q g (jx r s)) - ↑(8388608 * (Xs g p q + Xs g r s)) = …
    · rw [← Xd_eq g p q r s h e, DD, e, if_pos a.1, a.2.1, a.2.2]
    --> h : ¬r ≤ p  ⊢ ↑(DD r s g (jx p q)) - ↑(8388608 * (Xs g p q + Xs g r s)) = …
    · rw [DD, ← e, if_pos b.1, b.2.1, b.2.2, add_comm, Xd_eq g r s p q (by omega) e.symm, e]
      --> ⊢ ∑ k ∈ range (rk g (hh r s)), (↑(XN g r s k) - 8388608) * (↑(XN g p q k) - 8388608) = ∑ x ∈ range (rk g (hh r s)), …
      exact scg fun _ _ => mul_comm _ _
  --> e : ¬hh p q = hh r s
  · simp [GR_z g e, Xv, Ne.symm e]
lemma GR_T (f: F4) (g) {p q r s} (hp: p<N) (hq: q<N) (hr: r<N) (hs: s<N) : GR g r s p q = GR g p q r s := by
  simp only [GR_eq f g hp hq hr hs, GR_eq f g hr hs hp hq, mul_comm]
lemma GR_pos (f: F4) (g) (u: ℕ→ℕ→Fock) (v: Fock) : 0 ≤ s4 N (fun p q r s => GR g p q r s*⟪u p q,u r s⟫)
    - 2*s2 N (fun p q => (if hh p q = 0 then ∑ k∈range (rk g 0), x0 k*((XN g p q k:ℝ)-8388608) else 0)*⟪u p q,v⟫) + (∑ k∈range (rk g 0), x0 k^2)*⟪v,v⟫ := by
  have := sum_nonneg (s:=range 4) fun h _ => sum_nonneg (s:=range (rk g h)) fun k _ => rank1 N (Xv g h k) (if h=0 then x0 k else 0) u v
  --> this : 0 ≤ ∑ i ∈ range 4, ∑ i_1 ∈ range (rk g i), (((s4 N fun p q r s => Xv g i i_1 p q * Xv g i i_1 r s * ⟪u p q, u r s⟫) - 2 * s2 N fun p q => (if i = 0 then x0 i_1 else 0) * Xv g i i_1 p q * ⟪u p q, v⟫) + (if i = 0 then x0 i_1 else 0) ^ 2 * ⟪v, v⟫)
  simp only [sum_add_distrib, sum_sub_distrib, ← mul_sum, ← sum_mul, ← s4_sum, ← s2_sum] at this
  --> this : 0 ≤ ((s4 N fun p q r s => (∑ i ∈ range 4, ∑ i_1 ∈ range (rk g i), Xv g i i_1 p q * Xv g i i_1 r s) * ⟪u p q, u r s⟫) - 2 * s2 N fun p q => (∑ i ∈ range 4, ∑ i_1 ∈ range (rk g i), …) * ⟪u p q, v⟫) + (∑ i ∈ range 4, ∑ i_1 ∈ range (rk g i), (if i = 0 then x0 i_1 else 0) ^ 2) * ⟪v, v⟫
  refine this.trans_eq (congrArg₂ _ (congrArg₂ _ (s4_congr fun p hp q hq r hr s hs => ?_) (congrArg _ (s2_congr fun p _ q _ => ?_))) ?_)
  --> p : ℕ;  hp : p < N;  q : ℕ;  hq : q < N;  r : ℕ;  hr : r < N;  s : ℕ;  hs : s < N
  --> ⊢ (∑ i ∈ range 4, ∑ i_1 ∈ range (rk g i), Xv g i i_1 p q * Xv g i i_1 r s) * ⟪u p q, u r s⟫ = GR g p q r s * ⟪u p q, u r s⟫
  · rw [GR_eq f g hp hq hr hs]
  --> p : ℕ;  x✝¹ : p < N;  q : ℕ;  x✝ : q < N
  --> ⊢ (∑ i ∈ range 4, ∑ i_1 ∈ range (rk g i), (if i = 0 then x0 i_1 else 0) * Xv g i i_1 p q) * ⟪u p q, v⟫ = …
  · congr 1
    --> ⊢ ∑ i ∈ range 4, … = if hh p q = 0 then … else 0
    by_cases e: hh p q = 0 <;> simp [sum_range_succ, Xv, e]
  --> ⊢ (∑ i ∈ range 4, ∑ i_1 ∈ range (rk g i), (if i = 0 then x0 i_1 else 0) ^ 2) * ⟪v, v⟫ = …
  · simp [sum_range_succ]
lemma GR_p (f: F4) (g) (u: ℕ→ℕ→Fock) : 0 ≤ s4 N (fun p q r s => GR g p q r s*⟪u p q,u r s⟫) := by
  simpa [s2] using GR_pos f g u 0
lemma La_c (g p r) : La g p r = La g r p := by simp only [La, eq_comm (a:=hh p 0), mul_comm]
lemma La_pos (g) {K: ℕ→ℕ→ℝ} (h: ∀ x:ℕ→ℝ, 0 ≤ s2 N fun p r => x p*x r*K p r) : 0 ≤ s2 N fun p r => La g p r*K p r := by
  have := sum_nonneg (s:=range 4) fun a _ => sum_nonneg (s:=range N) fun k _ => h fun p => if hh p 0 = a then LL g p k else 0
  --> this : 0 ≤ ∑ i ∈ range 4, ∑ i_1 ∈ range N, s2 N fun p r => ((if hh p 0 = i then LL g p i_1 else 0) * if hh r 0 = i then LL g r i_1 else 0) * K p r
  simp only [← s2_sum, ← sum_mul] at this
  --> this : 0 ≤ s2 N fun p q => (∑ i ∈ range 4, ∑ i_1 ∈ range N, … * if hh q 0 = i then LL g q i_1 else 0) * K p q
  refine this.trans_eq (s2_congr fun p _ r _ => ?_)
  --> p : ℕ;  x✝¹ : p < N;  r : ℕ;  x✝ : r < N
  --> ⊢ (∑ i ∈ range 4, ∑ i_1 ∈ range N, (if hh p 0 = i then LL g p i_1 else 0) * if hh r 0 = i then LL g r i_1 else 0) * K p r = La g p r * K p r
  congr 1
  --> ⊢ … = La g p r
  rw [sum_eq_single_of_mem (hh p 0) (mem_range.2 (hh_lt _ _)) (fun b _ hb => by simp [hb.symm]), La]
  --> ⊢ (∑ i ∈ range N, (if hh p 0 = hh p 0 then LL g p i else 0) * if hh r 0 = hh p 0 then LL g r i else 0) = if hh p 0 = hh r 0 then ∑ k ∈ range N, LL g p k * LL g r k else 0
  by_cases e: hh p 0 = hh r 0
  --> e : hh p 0 = hh r 0
  · simp [e]
  --> e : ¬hh p 0 = hh r 0
  · simp [e, Ne.symm e]
lemma s4_in (n) (F: ℕ→ℕ→ℕ→ℕ→ℝ) (k: ℕ→ℕ→ℝ) : s2 n (fun q s => (∑ p∈range n, ∑ r∈range n, F p q r s)*k q s) = s4 n fun p q r s => F p q r s*k q s := by
  rw [s4_X, s4_23]; /-> ⊢ (s2 n fun q s => (∑ p ∈ range n, ∑ r ∈ range n, F p q r s) * k q s) = s4 n fun p q r s => F r p s q * k p q -/ simp only [s4, s2, sum_mul]
lemma hG_eq (k: ℕ→ℕ→ℝ) : s2 N (fun q s => hG q s*k q s) = s4 N fun p q r s => SS p r*(GR 0 p q r s+3/2*GR 1 p q r s)*k q s := by
  simp only [hG]; rw [s4_in]
  --> ⊢ (s4 N fun p q r s => (if hh p q = hh r s then … else 0) * k q s) = s4 N fun p q r s => SS p r * (GR 0 p q r s + 3 / 2 * GR 1 p q r s) * k q s
  refine s4_congr fun p _ q _ r _ s _ => ?_
  --> p : ℕ;  x✝³ : p < N;  q : ℕ;  x✝² : q < N;  r : ℕ;  x✝¹ : r < N;  s : ℕ;  x✝ : s < N
  --> ⊢ (if hh p q = hh r s then SS p r * (GR 0 p q r s + 3 / 2 * GR 1 p q r s) else 0) * k q s = SS p r * (GR 0 p q r s + 3 / 2 * GR 1 p q r s) * k q s
  split_ifs with e
  --> e : hh p q = hh r s  ⊢ … = SS p r * (GR 0 p q r s + 3 / 2 * GR 1 p q r s) * k q s
  · rfl
  --> e : ¬hh p q = hh r s  ⊢ 0 * k q s = SS p r * (GR 0 p q r s + 3 / 2 * GR 1 p q r s) * k q s
  · simp [GR_z _ e]
lemma SS_c (p q) : SS p q = SS q p := by simp only [← SS_eq, mul_comm]
lemma hQ_eq (f: F4) (k: ℕ→ℕ→ℝ) (c: ∀ p q, k p q = k q p) : 2*s2 N (fun q s => hQ q s*k q s) = s4 N fun p q r s => GR 2 p q r s*(2*SS p r*k q s+2*SS q s*k p r-SS p s*k q r-SS r q*k s p) := by
  have a := s4_X N fun p q r s => GR 2 p q r s*(2*SS q s*k p r)
  --> a : (s4 N fun p q r s => GR 2 p q r s * (2 * SS q s * k p r)) = s4 N fun p q r s => GR 2 q p s r * (2 * SS p r * k q s)
  have b := s4_34 N fun p q r s => GR 2 p q r s*(SS p s*k q r)
  --> b : (s4 N fun p q r s => GR 2 p q r s * (SS p s * k q r)) = s4 N fun p q r s => GR 2 p q s r * (SS p r * k q s)
  have d : s4 N (fun p q r s => GR 2 p q r s*(SS r q*k s p)) = s4 N fun p q r s => GR 2 p q r s*(SS p s*k q r) := by
    rw [s4_T]; /-> ⊢ (s4 N fun p q r s => GR 2 r s p q * (SS p s * k q r)) = s4 N fun p q r s => GR 2 p q r s * (SS p s * k q r) -/ exact s4_congr fun p hp q hq r hr s hs => by rw [GR_T f 2 hp hq hr hs]
  conv_rhs => simp only [mul_add, mul_sub, s4_add, s4_sub]
  --> ⊢ … = (((s4 N fun p q r s => GR 2 p q r s * (2 * SS p r * k q s)) + s4 N fun p q r s => GR 2 p q r s * (2 * SS q s * k p r)) - s4 N fun p q r s => GR 2 p q r s * (SS p s * k q r)) - s4 N fun p q r s => GR 2 p q r s * (SS r q * k s p)
  rw [a, d, b]
  --> ⊢ … = ((… + s4 N fun p q r s => GR 2 q p s r * (2 * SS p r * k q s)) - s4 N fun p q r s => GR 2 p q s r * (SS p r * k q s)) - s4 N fun p q r s => GR 2 p q s r * (SS p r * k q s)
  simp only [hQ]; rw [s4_in]
  --> ⊢ (2 * s4 N fun p q r s => (if hh p q = hh r s then SS p r * (GR 2 p q r s + GR 2 q p s r - GR 2 p q s r) else 0) * k q s) = …
  simp only [← s4_add, ← s4_sub, ← s4_mul]
  --> ⊢ (s4 N fun p q r s => 2 * (… * k q s)) = s4 N fun p q r s => GR 2 p q r s * (2 * SS p r * k q s) + GR 2 q p s r * (2 * SS p r * k q s) - GR 2 p q s r * (SS p r * k q s) - GR 2 p q s r * (SS p r * k q s)
  refine s4_congr fun p _ q _ r _ s _ => ?_
  --> p : ℕ;  x✝³ : p < N;  q : ℕ;  x✝² : q < N;  r : ℕ;  x✝¹ : r < N;  s : ℕ;  x✝ : s < N
  --> ⊢ 2 * ((if hh p q = hh r s then SS p r * (GR 2 p q r s + GR 2 q p s r - GR 2 p q s r) else 0) * k q s) = GR 2 p q r s * (2 * SS p r * k q s) + GR 2 q p s r * (2 * SS p r * k q s) - GR 2 p q s r * (SS p r * k q s) - GR 2 p q s r * (SS p r * k q s)
  split_ifs with e
  --> e : hh p q = hh r s  ⊢ 2 * (… * k q s) = …
  · ring
  --> e : ¬hh p q = hh r s  ⊢ 2 * (0 * k q s) = …
  · rw [GR_z _ e, GR_z (p:=q) _ (by rwa [hh_c q, hh_c s]), GR_z _ (by rwa [hh_c s])]; /-> ⊢ 2 * (0 * k q s) = 0 * (2 * SS p r * k q s) + 0 * (2 * SS p r * k q s) - 0 * (SS p r * k q s) - 0 * (SS p r * k q s) -/ ring
lemma W4_eq (G: ℕ→ℕ→ℕ→ℕ→ℝ) : s4 N (fun p q r s => W4 p q r s*G p q r s) = x2*s4 N (fun p q r s => (GR 0 p q r s-GR 1 p q r s/2)*G q r p s-GR 1 p q r s*G q r s p+GR 2 p q r s*G p q r s) + s2 N fun p r => (La 1 p r-La 0 p r)*∑ q∈range N, G p q r q := by
  have a : s4 N (fun p q r s => (GR 0 p q r s-GR 1 p q r s/2)*G q r p s) = s4 N fun p q r s => (GR 0 r p q s-GR 1 r p q s/2)*G p q r s := by
    rw [s4_12, s4_23]
  have b : s4 N (fun p q r s => GR 1 p q r s*G q r s p) = s4 N fun p q r s => GR 1 s p q r*G p q r s := by
    rw [s4_12, s4_23, s4_34]
  have c : s2 N (fun p r => (La 1 p r-La 0 p r)*∑ q∈range N, G p q r q) = s4 N fun p q r s => (if q=s then La 1 p r-La 0 p r else 0)*G p q r s := by
    rw [s4_23]; simp only [s4, s2, mul_sum]
    --> ⊢ ∑ x ∈ range N, ∑ x_1 ∈ range N, ∑ i ∈ range N, (La 1 x x_1 - La 0 x x_1) * G x i x_1 i = ∑ x ∈ range N, ∑ x_1 ∈ range N, ∑ x_2 ∈ range N, ∑ x_3 ∈ range N, (if x_2 = x_3 then La 1 x x_1 - La 0 x x_1 else 0) * G x x_2 x_1 x_3
    exact scg fun p _ => scg fun r _ => scg fun q hq => by simp [hq]
  rw [s4_add, s4_sub, a, b, c]
  --> ⊢ … = x2 * (((s4 N fun p q r s => (GR 0 r p q s - GR 1 r p q s / 2) * G p q r s) - s4 N fun p q r s => GR 1 s p q r * G p q r s) + s4 N fun p q r s => GR 2 p q r s * G p q r s) + s4 N fun p q r s => (if q = s then La 1 p r - La 0 p r else 0) * G p q r s
  simp only [← s4_add, ← s4_sub, ← s4_mul]
  --> ⊢ … = s4 N fun p q r s => x2 * (… - GR 1 s p q r * G p q r s + GR 2 p q r s * G p q r s) + …
  exact s4_congr fun p _ q _ r _ s _ => by rw [W4]; /-> p : ℕ;  x✝³ : p < N;  q : ℕ;  x✝² : q < N;  r : ℕ;  x✝¹ : r < N;  s : ℕ;  x✝ : s < N  ⊢ (x2 * (GR 0 r p q s - GR 1 r p q s / 2 - GR 1 s p q r + GR 2 p q r s) + if q = s then La 1 p r - La 0 p r else 0) * G p q r s = … -/ ring
lemma LS_eq (k: ℕ→ℕ→ℝ) (c: ∀ p q, k p q = k q p) : 2*s2 N (fun p q => LS p q*k p q) = s2 N fun p r => La 1 p r*∑ q∈range N, (SS q p*k r q+SS q r*k q p) := by
  have a : s2 N (fun p q => LS p q*k p q) = s2 N fun p r => La 1 p r*∑ q∈range N, SS q r*k q p := by
    simp only [s2, LS, sum_mul, mul_sum]
    --> ⊢ ∑ x ∈ range N, ∑ q ∈ range N, ∑ i ∈ range N, La 1 x i * SS q i * k x q = ∑ x ∈ range N, ∑ x_1 ∈ range N, ∑ i ∈ range N, La 1 x x_1 * (SS i x_1 * k i x)
    exact scg fun p _ => sum_comm.trans (scg fun r _ => scg fun q _ => by rw [c p]; /-> p : ℕ;  x✝² : p < N;  r : ℕ;  x✝¹ : r < N;  q : ℕ;  x✝ : q < N  ⊢ La 1 p r * SS q r * k q p = La 1 p r * (SS q r * k q p) -/ ring)
  simp only [sum_add_distrib, mul_add, s2_add]
  --> ⊢ … = (s2 N fun p q => La 1 p q * ∑ x ∈ range N, SS x p * k q x) + s2 N fun p q => La 1 p q * ∑ x ∈ range N, SS x q * k x p
  rw [two_mul, a]; congr 1
  --> ⊢ (s2 N fun p r => La 1 p r * ∑ q ∈ range N, SS q r * k q p) = s2 N …
  rw [s2_12]; /-> ⊢ (s2 N fun p q => La 1 q p * ∑ q_1 ∈ range N, SS q_1 p * k q_1 q) = … -/ exact s2_congr fun p _ r _ => by simp only [La_c 1 r, c r]
lemma sos (f: F4) (o: Orb) (hS: o.S = SS) (hb: o.Sub N) {Φ: Fock} (h: ⟪Φ,Φ⟫=1) (hN: Nop Φ = (14:ℝ)•Φ) :
    0 ≤ c0 + s2 N (fun p q => h1 p q*o.g Φ p q) + s4 N fun p q r s => W4 p q r s*o.G Φ p q r s := by
  have a0 := GR_pos f 0 (o.u0 Φ) Φ
  --> a0 : 0 ≤ ((s4 N fun p q r s => GR 0 p q r s * ⟪o.u0 Φ p q, o.u0 Φ r s⟫) - 2 * s2 N fun p q => (if hh p q = 0 then ∑ k ∈ range (rk 0 0), x0 k * (↑(XN 0 p q k) - 8388608) else 0) * ⟪o.u0 Φ p q, Φ⟫) + (∑ k ∈ range (rk 0 0), x0 k ^ 2) * ⟪Φ, Φ⟫
  simp only [o.i0, o.i0', h, hS] at a0
  --> a0 : 0 ≤ ((s4 N fun p q r s => GR 0 p q r s * (SS p r * o.g Φ q s + o.G Φ q r p s)) - 2 * s2 N fun p q => … * o.g Φ p q) + (∑ k ∈ range (rk 0 0), x0 k ^ 2) * 1
  have a1 : 0 ≤ s4 N fun p q r s => GR 1 p q r s*(3/2*SS p r*o.g Φ q s - o.G Φ q r s p - o.G Φ q r p s/2) := by
    simp only [← hS, o.i1, mul_add, s4_add, mul_left_comm _ (1/2:ℝ), s4_mul]
    --> ⊢ 0 ≤ ((1 / 2 * s4 N fun p q r s => GR 1 p q r s * ⟪o.u1 Φ p q, o.u1 Φ r s⟫) + s4 N fun p q r s => GR 1 p q r s * ⟪(o.c 0 p) ((o.d 1 q) Φ), (o.c 0 r) ((o.d 1 s) Φ)⟫) + s4 N fun p q r s => GR 1 p q r s * ⟪(o.c 1 p) ((o.d 0 q) Φ), (o.c 1 r) ((o.d 0 s) Φ)⟫
    exact add_nonneg (add_nonneg (mul_nonneg (by norm_num) (GR_p f _ _)) (GR_p f _ _)) (GR_p f _ _)
  have a2 := sum_nonneg (s:=range 2) fun a _ => sum_nonneg (s:=range 2) fun b _ => GR_p f 2 fun p q => o.c a p (o.c b q Φ)
  --> a2 : 0 ≤ ∑ i ∈ range 2, ∑ i_1 ∈ range 2, s4 N fun p q r s => GR 2 p q r s * ⟪(o.c i p) ((o.c i_1 q) Φ), (o.c i r) ((o.c i_1 s) Φ)⟫
  simp only [← s4_sum, ← mul_sum, ← o.i2 h, hS] at a2
  --> a2 : 0 ≤ s4 N fun p q r s => GR 2 p q r s * (4 * SS p r * SS q s - 2 * SS p s * SS r q - 2 * SS p r * o.g Φ s q - 2 * SS q s * o.g Φ r p + SS p s * o.g Φ r q + SS r q * o.g Φ s p + o.G Φ r s p q)
  have b0 := La_pos 0 (K:=fun p r => 13*o.g Φ p r-∑ q∈range N, o.G Φ p q r q) (o.bes2 hb (fun a p => o.d a p Φ) fun a ha p => o.N_d hN ha p)
  --> b0 : 0 ≤ s2 N fun p r => La 0 p r * (13 * o.g Φ p r - ∑ q ∈ range N, o.G Φ p q r q)
  have b1 := La_pos 1 (o.bes2 hb (fun a p => o.c a p Φ) fun a ha p => o.N_c hN ha p)
  --> b1 : 0 ≤ s2 N fun p r => La 1 p r * (15 * ∑ a ∈ range 2, ⟪(o.c a p) Φ, (o.c a r) Φ⟫ - ∑ q ∈ range N, ∑ a ∈ range 2, ∑ t ∈ range 2, ⟪(o.d t q) ((o.c a p) Φ), (o.d t q) ((o.c a r) Φ)⟫)
  simp only [← o.i3 h, o.i4 h, hS] at b1
  --> b1 : 0 ≤ s2 N fun p r => La 1 p r * (15 * (2 * SS p r - o.g Φ p r) - ∑ x ∈ range N, (2 * SS x p * SS x r - SS x p * o.g Φ r x - SS x r * o.g Φ x p + 2 * SS p r * o.g Φ x x - o.G Φ p x r x))
  have b2 := La_pos 2 (K:=fun p r => 2*SS p r-o.g Φ p r) fun x => by
    --> x : ℕ → ℝ  ⊢ 0 ≤ s2 N fun p r => x p * x r * (2 * SS p r - o.g Φ p r)
    simp only [← hS, o.i3 h, mul_sum, s2_sum, in2]
    --> ⊢ 0 ≤ ∑ x_1 ∈ range 2, ⟪∑ p ∈ range N, x p • (o.c x_1 p) Φ, ∑ p ∈ range N, x p • (o.c x_1 p) Φ⟫
    exact sum_nonneg fun _ _ => real_inner_self_nonneg
  --> b2 : 0 ≤ s2 N fun p r => La 2 p r * (2 * SS p r - o.g Φ p r)
  have gc := o.g_c Φ
  --> gc : ∀ (p q : ℕ), o.g Φ p q = o.g Φ q p
  have GT := o.G_T (Φ:=Φ)
  --> GT : ∀ (p q r s : ℕ), o.G Φ r s p q = o.G Φ p q r s
  generalize o.g Φ = g at *
  --> g : ℕ → ℕ → ℝ
  --> a0 : 0 ≤ ((s4 N fun p q r s => GR 0 p q r s * (SS p r * g q s + o.G Φ q r p s)) - 2 * s2 N fun p q => … * g p q) + …
  --> a1 : 0 ≤ s4 N fun p q r s => GR 1 p q r s * (3 / 2 * SS p r * g q s - o.G Φ q r s p - o.G Φ q r p s / 2)
  --> a2 : 0 ≤ s4 N fun p q r s => GR 2 p q r s * (… - 2 * SS p r * g s q - 2 * SS q s * g r p + SS p s * g r q + SS r q * g s p + o.G Φ r s p q)
  --> b0 : 0 ≤ s2 N fun p r => La 0 p r * (13 * g p r - ∑ q ∈ range N, o.G Φ p q r q)
  --> b1 : 0 ≤ s2 N fun p r => La 1 p r * (15 * (2 * SS p r - g p r) - ∑ x ∈ range N, (2 * SS x p * SS x r - SS x p * g r x - SS x r * g x p + 2 * SS p r * g x x - o.G Φ p x r x))
  --> b2 : 0 ≤ s2 N fun p r => La 2 p r * (2 * SS p r - g p r);  gc : ∀ (p q : ℕ), g p q = g q p
  --> ⊢ 0 ≤ (c0 + s2 N fun p q => h1 p q * g p q) + s4 N fun p q r s => W4 p q r s * o.G Φ p q r s
  generalize o.G Φ = G at *
  --> G : ℕ → ℕ → ℕ → ℕ → ℝ;  GT : ∀ (p q r s : ℕ), G r s p q = G p q r s
  --> a0 : 0 ≤ ((s4 N fun p q r s => GR 0 p q r s * (SS p r * g q s + G q r p s)) - …) + …
  --> a1 : 0 ≤ s4 N fun p q r s => GR 1 p q r s * (3 / 2 * SS p r * g q s - G q r s p - G q r p s / 2)
  --> a2 : 0 ≤ s4 N fun p q r s => GR 2 p q r s * (… + G r s p q)
  --> b0 : 0 ≤ s2 N fun p r => La 0 p r * (13 * g p r - ∑ q ∈ range N, G p q r q)
  --> b1 : 0 ≤ s2 N fun p r => La 1 p r * (15 * (2 * SS p r - g p r) - ∑ x ∈ range N, (… - G p x r x))
  --> ⊢ 0 ≤ (c0 + s2 N fun p q => h1 p q * g p q) + s4 N fun p q r s => W4 p q r s * G p q r s
  have kc (p q) : SS p q-g p q = SS q p-g q p := by rw [SS_c, gc]
  have e1 : s2 N (fun q s => hG q s*g q s) + 2*s2 N (fun q s => hQ q s*(SS q s-g q s)) + s4 N (fun p q r s => (GR 0 p q r s-GR 1 p q r s/2)*G q r p s-GR 1 p q r s*G q r s p+GR 2 p q r s*G p q r s) - s4 N (fun p q r s => GR 0 p q r s*(SS p r*g q s+G q r p s)) ≥ 0 := by
    refine (add_nonneg a1 a2).trans_eq ?_
    --> ⊢ ((s4 N fun p q r s => GR 1 p q r s * (3 / 2 * SS p r * g q s - G q r s p - G q r p s / 2)) + s4 N fun p q r s => GR 2 p q r s * (4 * SS p r * SS q s - 2 * SS p s * SS r q - 2 * SS p r * g s q - 2 * SS q s * g r p + SS p s * g r q + SS r q * g s p + G r s p q)) = … - …
    rw [hG_eq, hQ_eq f _ kc]
    --> ⊢ … = (((s4 N fun p q r s => SS p r * (GR 0 p q r s + 3 / 2 * GR 1 p q r s) * g q s) + s4 N fun p q r s => GR 2 p q r s * (2 * SS p r * (SS q s - g q s) + 2 * SS q s * (SS p r - g p r) - SS p s * (SS q r - g q r) - SS r q * (SS s p - g s p))) + …) - …
    simp only [← s4_add, ← s4_sub]
    --> ⊢ (s4 N fun p q r s => … + …) = s4 N fun p q r s => … + … + (… + GR 2 p q r s * G p q r s) - …
    refine s4_congr fun p _ q _ r _ s _ => ?_
    --> p : ℕ;  x✝³ : p < N;  q : ℕ;  x✝² : q < N;  r : ℕ;  x✝¹ : r < N;  s : ℕ;  x✝ : s < N  ⊢ (long)
    rw [GT p q r s, gc s q, gc r p, gc r q, SS_c q r, SS_c s p]; /-> ⊢ … + GR 2 p q r s * (… - 2 * SS p r * g q s - 2 * SS q s * g p r + SS p s * g q r + SS r q * g s p + G p q r s) = … + GR 2 p q r s * (… - SS p s * (SS r q - g q r) - SS r q * (SS p s - g s p)) + … - … -/ ring
  have e2 := LS_eq _ kc
  --> e2 : (2 * s2 N fun p q => LS p q * (SS p q - g p q)) = s2 N fun p r => La 1 p r * ∑ q ∈ range N, (SS q p * (SS r q - g r q) + SS q r * (SS q p - g q p))
  have e3 (p r) : ∑ q∈range N, (2*SS q p*SS q r-SS q p*g r q-SS q r*g q p+2*SS p r*g q q-G p q r q) = ∑ q∈range N, (SS q p*(SS r q-g r q)+SS q r*(SS q p-g q p)) + 2*SS p r*∑ q∈range N, g q q - ∑ q∈range N, G p q r q := by
    simp only [mul_sum, ← sum_add_distrib, ← sum_sub_distrib]
    --> ⊢ … = ∑ x ∈ range N, (SS x p * (SS r x - g r x) + SS x r * (SS x p - g x p) + 2 * SS p r * g x x - G p x r x)
    exact scg fun q _ => by rw [SS_c r]; /-> q : ℕ;  x✝ : q < N  ⊢ … - G p q r q = SS q p * (SS q r - g r q) + SS q r * (SS q p - g q p) + 2 * SS p r * g q q - G p q r q -/ ring
  simp only [e3] at b1
  --> b1 : 0 ≤ s2 N fun p r => La 1 p r * (15 * (2 * SS p r - g p r) - (∑ q ∈ range N, (SS q p * (SS r q - g r q) + SS q r * (SS q p - g q p)) + 2 * SS p r * ∑ q ∈ range N, g q q - ∑ q ∈ range N, G p q r q))
  have e4 : s2 N (fun p q => (if p=q then tL else 0)*g p q) = (∑ q∈range N, g q q)*s2 N fun p r => La 1 p r*SS p r := by
    change _ = _*tL
    --> ⊢ (s2 N fun p q => (if p = q then tL else 0) * g p q) = (∑ q ∈ range N, g q q) * tL
    rw [sum_mul]; /-> ⊢ (s2 N fun p q => (if p = q then tL else 0) * g p q) = ∑ i ∈ range N, g i i * tL -/ exact scg fun p hp => by simp [hp, mul_comm]
  have e5 : c0 = x2*(∑ k∈range (rk 0 0), x0 k^2+2*s2 N fun p q => hQ p q*SS p q)+30*s2 N (fun p r => La 1 p r*SS p r)+2*s2 N fun p q => (La 2 p q-LS p q)*SS p q := rfl
  have e6 := mul_nonneg (show 0 ≤ x2 from sq_nonneg _) (add_nonneg a0 e1)
  rw [W4_eq, e5]
  --> ⊢ 0 ≤ (((x2 * (∑ k ∈ range (rk 0 0), x0 k ^ 2 + 2 * s2 N fun p q => hQ p q * SS p q) + 30 * s2 N fun p r => La 1 p r * SS p r) + 2 * s2 N fun p q => (La 2 p q - LS p q) * SS p q) + s2 N fun p q => h1 p q * g p q) + ((x2 * s4 N fun p q r s => (GR 0 p q r s - GR 1 p q r s / 2) * G q r p s - GR 1 p q r s * G q r s p + GR 2 p q r s * G p q r s) + s2 N fun p r => (La 1 p r - La 0 p r) * ∑ q ∈ range N, G p q r q)
  have key {a b c d e f g : ℝ} (ha: 0 ≤ a) (hb: 0 ≤ b) (hc: 0 ≤ c) (h: d=e) (k: f=g) : 0 ≤ a+b+c-d+e-2*f+2*g := by linarith
  have e7 : 0 ≤ x2*(2*s2 N fun p q => hQ p q*SS p q)+30*s2 N (fun p r => La 1 p r*SS p r)+2*s2 N (fun p q => (La 2 p q-LS p q)*SS p q) + s2 N (fun p q => h1 p q*g p q) + s2 N (fun p r => (La 1 p r-La 0 p r)*∑ q∈range N, G p q r q)
      - x2*(s2 N (fun q s => hG q s*g q s) + 2*s2 N (fun q s => hQ q s*(SS q s-g q s)) - 2*s2 N (fun p q => (if hh p q = 0 then ∑ k∈range (rk 0 0), x0 k*((XN 0 p q k:ℝ)-8388608) else 0)*g p q)) := by
    refine (key b0 b1 b2 e2 e4).trans_eq ?_
    simp only [← s2_add, ← s2_sub, ← s2_mul]
    exact s2_congr fun p _ q _ => by rw [h1]; /-> p : ℕ;  x✝¹ : p < N;  q : ℕ;  x✝ : q < N  ⊢ (long) -/ ring
  linarith
end T
end
end

-- Module G1
section
namespace T
class D1 where
  eta : ℝ
  etb : ℝ
  tau : ℝ
  eps : ℝ
  CC : ℝ
  J : ℕ
  nn : ℕ
  Ka : ℕ
  Kb : ℕ
  w0 («j» : ℕ) («d» : ℕ) : ℝ
  wp («j» : ℕ) : ℕ
  wn («j» : ℕ) : ℕ
  wb («j» : ℕ) : ℕ
  gn («d» : ℕ) : ℕ
  gx («d» : ℕ) («i» : ℕ) : ℝ
  Bi («a» : ℕ) («b» : ℕ) : ℝ
export D1 (eta etb tau eps CC J nn Ka Kb w0 wp wn wb gn gx Bi)
section
variable [D0] [D1]
noncomputable def wo (j : ℕ) (d : ℕ) : ℝ := ((if (j < (72 : ℕ)) then (if (d = (3 : ℕ)) then (Numerics.ra0 (j / (4 : ℕ))) else (T.nu (j % (4 : ℕ)) d)) else (if (j < (84 : ℕ)) then (if (d = (3 : ℕ)) then (T.wa ((j - (72 : ℕ)) / (4 : ℕ))) else (T.qp (j % (4 : ℕ)) d)) else (T.w0 j d))))

noncomputable def pot (j : ℕ) : ℝ := ((if (j < (72 : ℕ)) then (((((1 : ℝ) + (T.eta)) * (Numerics.rc (j / (4 : ℕ)))) * (Numerics.nZ (j % (4 : ℕ)))) * (if ((j % (4 : ℕ)) = (3 : ℕ)) then (0.5 : ℝ) else (0.25 : ℝ))) else (if (j < (84 : ℕ)) then (((-(T.wc ((j - (72 : ℕ)) / (4 : ℕ)))) * (T.qq (j % (4 : ℕ)))) * (if ((j % (4 : ℕ)) < (2 : ℕ)) then (0.25 : ℝ) else (0.5 : ℝ))) else (0 : ℝ))))

noncomputable def oc (j : ℕ) : ℝ := (((T.pot j) + ((((Nat.cast (T.wp j) : ℝ)) - (if (j < (T.nn)) then ((Nat.cast (T.wn j) : ℝ)) else (0 : ℝ))) / (8192 : ℝ))))

noncomputable def w2 (j : ℕ) (d : ℕ) : ℝ := ((if (d = (2 : ℕ)) then (T.wo j d) else (-(T.wo j d))))

noncomputable def lo (d : ℕ) : ℝ := ((if (d = (2 : ℕ)) then (T.gx d (0 : ℕ)) else (-(T.gx d (T.gn d)))))

noncomputable def vl (d : ℕ) (j : ℕ) (i : ℕ) (k : ℕ) : ℝ := (((16384 : ℝ) * ((Numerics.gL (Numerics.gA (T.wo j (3 : ℕ))) (T.wo j d) (T.gx d i) (T.gx d k)) + (Numerics.gL (Numerics.gA (T.wo j (3 : ℕ))) (T.w2 j d) (T.gx d i) (T.gx d k)))))

noncomputable def vu (d : ℕ) (j : ℕ) (i : ℕ) (k : ℕ) : ℝ := (((16384 : ℝ) * ((Numerics.gU (Numerics.gA (T.wo j (3 : ℕ))) (T.wo j d) (T.gx d i) (T.gx d k)) + (Numerics.gU (Numerics.gA (T.wo j (3 : ℕ))) (T.w2 j d) (T.gx d i) (T.gx d k)))))

noncomputable def vo (d : ℕ) (j : ℕ) : ℝ := (((16384 : ℝ) * ((Numerics.gO (Numerics.gA (T.wo j (3 : ℕ))) (T.wo j d) (T.lo d) (T.gx d (T.gn d))) + (Numerics.gO (Numerics.gA (T.wo j (3 : ℕ))) (T.w2 j d) (T.lo d) (T.gx d (T.gn d))))))

noncomputable def XL (d : ℕ) (i : ℕ) (j : ℕ) : ℕ := ((if ((T.gn d) < i) then (0 : ℕ) else (Numerics.gfl ((min (T.vl d j i (min (i + (1 : ℕ)) (T.gn d))) (T.vl d j i (i - (1 : ℕ)))) - (0.000000001 : ℝ)))))

noncomputable def XU (d : ℕ) (i : ℕ) (j : ℕ) : ℕ := ((if (((T.gn d) + (1 : ℕ)) < i) then (0 : ℕ) else ((Numerics.gfl ((if ((T.gn d) < i) then (T.vo d j) else (max (T.vu d j i (min (i + (1 : ℕ)) (T.gn d))) (T.vu d j i (i - (1 : ℕ))))) + (0.000000001 : ℝ))) + (1 : ℕ))))

noncomputable def bad (i : ℕ) (k : ℕ) : ℕ := (let tn (j : ℕ) : ℕ := ((((T.wn j) * (T.XU (0 : ℕ) i j)) * (T.XU (1 : ℕ) k j))); let tp (j : ℕ) : ℕ := ((((T.wp j) * (T.XL (0 : ℕ) i j)) * (T.XL (1 : ℕ) k j))); let tb (j : ℕ) : ℕ := ((((T.wb j) * (T.XU (0 : ℕ) i j)) * (T.XU (1 : ℕ) k j))); (∑ l ∈ Finset.range ((T.gn (2 : ℕ)) + (2 : ℕ)), (if (((∑ j ∈ Finset.range (T.nn), ((tn j) * (T.XU (2 : ℕ) l j))) ≤ ((T.Ka) + (∑ j ∈ Finset.range (T.J), ((tp j) * (T.XL (2 : ℕ) l j))))) ∧ ((∑ j ∈ Finset.range (T.J), ((tb j) * (T.XU (2 : ℕ) l j))) ≤ (T.Kb))) then (0 : ℕ) else (1 : ℕ))))

noncomputable def ee : ℝ := ((((1 : ℝ) - (T.tau)) - ((0.014 : ℝ) * ((1 : ℝ) + (T.eta)))) - (T.eps))

noncomputable def kk : ℝ := ((1 : ℝ) / (((2 : ℝ) * Real.pi) * T.ee))

noncomputable def wg (i : ℕ) (d : ℕ) : ℝ := ((if (((d = (0 : ℕ)) ∧ ((i % (2 : ℕ)) = (1 : ℕ))) ∨ ((d = (1 : ℕ)) ∧ ((2 : ℕ) ≤ (i % (4 : ℕ))))) then (-(T.wo (i / (4 : ℕ)) d)) else (T.wo (i / (4 : ℕ)) d)))

noncomputable def wd (i : ℕ) : ℝ := (((T.oc (i / (4 : ℕ))) / (Numerics.gI (Numerics.gA (T.wg i (3 : ℕ))))))

noncomputable def Cw (a : ℕ) (j : ℕ) : ℝ := (((Numerics.gC (Numerics.gA (T.ph a (3 : ℕ))) (Numerics.gA (T.wg j (3 : ℕ))) (Numerics.gD (T.ph a (0 : ℕ)) (T.ph a (1 : ℕ)) (T.ph a (2 : ℕ)) (T.wg j (0 : ℕ)) (T.wg j (1 : ℕ)) (T.wg j (2 : ℕ)))) * (T.wd j)))

noncomputable def Cp (a : ℕ) (b : ℕ) : ℝ := ((Numerics.gC (Numerics.gA (T.ph a (3 : ℕ))) (Numerics.gA (T.ph b (3 : ℕ))) (Numerics.gD (T.ph a (0 : ℕ)) (T.ph a (1 : ℕ)) (T.ph a (2 : ℕ)) (T.ph b (0 : ℕ)) (T.ph b (1 : ℕ)) (T.ph b (2 : ℕ)))))

noncomputable def Bw (a : ℕ) (j : ℕ) : ℝ := ((∑ b ∈ Finset.range (T.M), ((T.Bi a b) * (T.Cw b j))))

noncomputable def Bv (a : ℕ) (j : ℕ) : ℝ := ((((((2 : ℝ) * T.kk) * (T.Cw a j)) - (T.kk * (∑ b ∈ Finset.range (T.M), ((T.Cp a b) * (T.Bw b j))))) - (((1 : ℝ) / (T.CC)) * (T.Bw a j))))

def F1 : Prop :=
  (∀ d : ℕ, d < (3 : ℕ) → (∀ i : ℕ, i < (T.gn d) → (∀ j : ℕ, j < (T.J) → (((Nat.cast (T.XL d i j) : ℝ) ≤ (T.vl d j i (i + (1 : ℕ)))) ∧ (((Nat.cast (T.XL d (i + (1 : ℕ)) j) : ℝ) ≤ (T.vl d j (i + (1 : ℕ)) i)) ∧ (((T.vu d j i (i + (1 : ℕ))) ≤ (Nat.cast (T.XU d i j) : ℝ)) ∧ ((T.vu d j (i + (1 : ℕ)) i) ≤ (Nat.cast (T.XU d (i + (1 : ℕ)) j) : ℝ)))))))) ∧
  (∀ d : ℕ, d < (3 : ℕ) → (∀ j : ℕ, j < (T.J) → (((T.lo d) ≤ (T.wo j d)) ∧ (((T.wo j d) ≤ (T.gx d (T.gn d))) ∧ (((T.lo d) ≤ (T.w2 j d)) ∧ (((T.w2 j d) ≤ (T.gx d (T.gn d))) ∧ (((T.XL d ((T.gn d) + (1 : ℕ)) j) = (0 : ℕ)) ∧ ((T.vo d j) ≤ (Nat.cast (T.XU d ((T.gn d) + (1 : ℕ)) j) : ℝ))))))))) ∧
  (∀ i : ℕ, i < ((T.gn (0 : ℕ)) + (2 : ℕ)) → (∀ k : ℕ, k < ((T.gn (1 : ℕ)) + (2 : ℕ)) → ((T.bad i k) = (0 : ℕ)))) ∧
  (((0 : ℝ) < (T.eta)) ∧ (((0 : ℝ) < (T.etb)) ∧ (((0 : ℝ) < (T.tau)) ∧ (((0 : ℝ) < (T.CC)) ∧ (((0 : ℝ) < T.ee) ∧ (((84 : ℕ) ≤ (T.J)) ∧ (((T.nn) ≤ (T.J)) ∧ (((T.gx (0 : ℕ) (0 : ℕ)) ≤ (0 : ℝ)) ∧ ((T.gx (1 : ℕ) (0 : ℕ)) ≤ (0 : ℝ)))))))))) ∧
  (((Nat.cast (T.Ka) : ℝ) ≤ ((((T.ka) - (T.etb)) - ((0.028 : ℝ) * ((1 : ℝ) + (T.eta)))) * (72057594037927936 : ℝ))) ∧ ((Nat.cast (T.Kb) : ℝ) ≤ ((T.eps) * (2305843009213693952 : ℝ)))) ∧
  (∀ j : ℕ, j < (T.J) → (((0 : ℝ) ≤ (T.oc j)) ∧ (((T.oc j) / (Numerics.gA (T.wo j (3 : ℕ)))) ≤ (((Nat.cast (T.wb j) : ℝ)) / (262144 : ℝ))))) ∧
  (Numerics.psd ((4 : ℕ) * (T.J)) fun i j : ℕ => (((if (i = j) then (T.wd i) else (0 : ℝ)) - (T.kk * (((T.wd i) * (Numerics.gC (Numerics.gA (T.wg i (3 : ℕ))) (Numerics.gA (T.wg j (3 : ℕ))) (Numerics.gD (T.wg i (0 : ℕ)) (T.wg i (1 : ℕ)) (T.wg i (2 : ℕ)) (T.wg j (0 : ℕ)) (T.wg j (1 : ℕ)) (T.wg j (2 : ℕ))))) * (T.wd j)))) + (∑ a ∈ Finset.range (T.M), ((T.Bw a i) * (T.Bv a j))))) ∧
  True
end
end T
end

-- Module G2
section
namespace T
class D2 where
  nx : ℕ
  ng : ℕ
  px («i» : ℕ) («d» : ℕ) : ℝ
  pg0 («i» : ℕ) («d» : ℕ) : ℝ
  sg0 («i» : ℕ) : ℕ
  Cx («i» : ℕ) («a» : ℕ) : ℝ
  Cg («i» : ℕ) («a» : ℕ) : ℝ
export D2 (nx ng px pg0 sg0 Cx Cg)
section
variable [D0] [D1] [D2]
noncomputable def pg (i : ℕ) (d : ℕ) : ℝ := ((if (i < (T.M)) then (T.ph i d) else (T.pg0 i d)))

noncomputable def sg (i : ℕ) : ℕ := ((if (i < (T.M)) then (6 : ℕ) else ((T.sg0 i) % (6 : ℕ))))

noncomputable def uu (l : ℕ) (k : ℕ) (d : ℕ) : ℝ := ((Numerics.gM (Numerics.gA (T.ug l (3 : ℕ))) (T.ug l d) (Numerics.gA (T.ug k (3 : ℕ))) (T.ug k d)))

noncomputable def uk (l : ℕ) (k : ℕ) : ℝ := ((((T.uc l) * (Numerics.gK (Numerics.gA (T.ug l (3 : ℕ))) (Numerics.gA (T.ug k (3 : ℕ))) (Numerics.gD (T.ug l (0 : ℕ)) (T.ug l (1 : ℕ)) (T.ug l (2 : ℕ)) (T.ug k (0 : ℕ)) (T.ug k (1 : ℕ)) (T.ug k (2 : ℕ))))) * (T.uc k)))

noncomputable def UI (p : ℝ) (x : ℝ) (y : ℝ) (z : ℝ) : ℝ := ((((T.ka) * (Numerics.gI p)) + (∑ l ∈ Finset.range (18 : ℕ), ((T.uc l) * (Numerics.gS p (Numerics.gA (T.ug l (3 : ℕ))) (Numerics.gD x y z (T.ug l (0 : ℕ)) (T.ug l (1 : ℕ)) (T.ug l (2 : ℕ))))))))

noncomputable def UU (p : ℝ) (x : ℝ) (y : ℝ) (z : ℝ) (l : ℕ) (k : ℕ) : ℝ := (((T.uk l k) * (Numerics.gS p ((Numerics.gA (T.ug l (3 : ℕ))) + (Numerics.gA (T.ug k (3 : ℕ)))) (Numerics.gD x y z (T.uu l k (0 : ℕ)) (T.uu l k (1 : ℕ)) (T.uu l k (2 : ℕ))))))

noncomputable def VV (p : ℝ) (x : ℝ) (y : ℝ) (z : ℝ) : ℝ := (((((((1 : ℝ) - (((2 : ℝ) * (T.ka)) / (T.etb))) * (T.UI p x y z)) + ((((T.ka) ^ (2 : ℕ)) / (T.etb)) * (Numerics.gI p))) - (((1 : ℝ) / (T.etb)) * (∑ l ∈ Finset.range (18 : ℕ), ((T.UU p x y z l l) + ((2 : ℝ) * (∑ k ∈ Finset.range l, (T.UU p x y z l k))))))) - (((1 : ℝ) + ((1 : ℝ) / (T.eta))) * (∑ s ∈ Finset.range (5 : ℕ), ((Numerics.nZ s) * (Numerics.gV p (Numerics.gD x y z (T.nu s (0 : ℕ)) (T.nu s (1 : ℕ)) (T.nu s (2 : ℕ)))))))))

noncomputable def aI (s : ℕ) (p : ℝ) (x : ℝ) (y : ℝ) (z : ℝ) : ℝ := ((if (s < (5 : ℕ)) then (((-(2 : ℝ)) / (T.eta)) * (Numerics.gI p)) else (if (s = (5 : ℕ)) then (((2 : ℝ) / (T.etb)) * (T.UI p x y z)) else (0 : ℝ))))

noncomputable def bI (s : ℕ) (p : ℝ) (x : ℝ) (y : ℝ) (z : ℝ) : ℝ := ((if (s < (5 : ℕ)) then (((-(1 : ℝ)) / ((T.eta) * (Numerics.nZ s))) * (Numerics.gR p (Numerics.gD x y z (T.nu s (0 : ℕ)) (T.nu s (1 : ℕ)) (T.nu s (2 : ℕ))))) else (if (s = (5 : ℕ)) then (((-(1 : ℝ)) / (T.etb)) * (Numerics.gI p)) else (0 : ℝ))))

noncomputable def kxx (i : ℕ) (j : ℕ) : ℝ := (((((1 : ℝ) - ((1 : ℝ) / (T.tau))) * ((Numerics.gTf (Numerics.gA (T.px i (3 : ℕ))) (Numerics.gA (T.px j (3 : ℕ))) (Numerics.gD (T.px i (0 : ℕ)) (T.px i (1 : ℕ)) (T.px i (2 : ℕ)) (T.px j (0 : ℕ)) (T.px j (1 : ℕ)) (T.px j (2 : ℕ)))) * (Numerics.gS (Numerics.gA (T.px i (3 : ℕ))) (Numerics.gA (T.px j (3 : ℕ))) (Numerics.gD (T.px i (0 : ℕ)) (T.px i (1 : ℕ)) (T.px i (2 : ℕ)) (T.px j (0 : ℕ)) (T.px j (1 : ℕ)) (T.px j (2 : ℕ)))))) + ((Numerics.gK (Numerics.gA (T.px i (3 : ℕ))) (Numerics.gA (T.px j (3 : ℕ))) (Numerics.gD (T.px i (0 : ℕ)) (T.px i (1 : ℕ)) (T.px i (2 : ℕ)) (T.px j (0 : ℕ)) (T.px j (1 : ℕ)) (T.px j (2 : ℕ)))) * (T.VV ((Numerics.gA (T.px i (3 : ℕ))) + (Numerics.gA (T.px j (3 : ℕ)))) (Numerics.gM (Numerics.gA (T.px i (3 : ℕ))) (T.px i (0 : ℕ)) (Numerics.gA (T.px j (3 : ℕ))) (T.px j (0 : ℕ))) (Numerics.gM (Numerics.gA (T.px i (3 : ℕ))) (T.px i (1 : ℕ)) (Numerics.gA (T.px j (3 : ℕ))) (T.px j (1 : ℕ))) (Numerics.gM (Numerics.gA (T.px i (3 : ℕ))) (T.px i (2 : ℕ)) (Numerics.gA (T.px j (3 : ℕ))) (T.px j (2 : ℕ)))))))

noncomputable def kgg (i : ℕ) (j : ℕ) : ℝ := (((if ((T.sg i) = (T.sg j)) then ((Numerics.gK (Numerics.gA (T.pg i (3 : ℕ))) (Numerics.gA (T.pg j (3 : ℕ))) (Numerics.gD (T.pg i (0 : ℕ)) (T.pg i (1 : ℕ)) (T.pg i (2 : ℕ)) (T.pg j (0 : ℕ)) (T.pg j (1 : ℕ)) (T.pg j (2 : ℕ)))) * (T.bI (T.sg j) ((Numerics.gA (T.pg i (3 : ℕ))) + (Numerics.gA (T.pg j (3 : ℕ)))) (Numerics.gM (Numerics.gA (T.pg i (3 : ℕ))) (T.pg i (0 : ℕ)) (Numerics.gA (T.pg j (3 : ℕ))) (T.pg j (0 : ℕ))) (Numerics.gM (Numerics.gA (T.pg i (3 : ℕ))) (T.pg i (1 : ℕ)) (Numerics.gA (T.pg j (3 : ℕ))) (T.pg j (1 : ℕ))) (Numerics.gM (Numerics.gA (T.pg i (3 : ℕ))) (T.pg i (2 : ℕ)) (Numerics.gA (T.pg j (3 : ℕ))) (T.pg j (2 : ℕ))))) else (0 : ℝ)) - (((1 : ℝ) / (((2 : ℝ) * Real.pi) * (T.tau))) * (Numerics.gC (Numerics.gA (T.pg i (3 : ℕ))) (Numerics.gA (T.pg j (3 : ℕ))) (Numerics.gD (T.pg i (0 : ℕ)) (T.pg i (1 : ℕ)) (T.pg i (2 : ℕ)) (T.pg j (0 : ℕ)) (T.pg j (1 : ℕ)) (T.pg j (2 : ℕ)))))))

noncomputable def Kxx (i : ℕ) (j : ℕ) : ℝ := ((if (j < i) then ((2 : ℝ) * (T.kxx i j)) else (if (i = j) then (T.kxx i j) else (0 : ℝ))))

noncomputable def Kgg (i : ℕ) (j : ℕ) : ℝ := ((if (j < i) then ((2 : ℝ) * (T.kgg i j)) else (if (i = j) then (T.kgg i j) else (0 : ℝ))))

noncomputable def Kxg (i : ℕ) (j : ℕ) : ℝ := ((((Numerics.gK (Numerics.gA (T.px i (3 : ℕ))) (Numerics.gA (T.pg j (3 : ℕ))) (Numerics.gD (T.px i (0 : ℕ)) (T.px i (1 : ℕ)) (T.px i (2 : ℕ)) (T.pg j (0 : ℕ)) (T.pg j (1 : ℕ)) (T.pg j (2 : ℕ)))) * (T.aI (T.sg j) ((Numerics.gA (T.px i (3 : ℕ))) + (Numerics.gA (T.pg j (3 : ℕ)))) (Numerics.gM (Numerics.gA (T.px i (3 : ℕ))) (T.px i (0 : ℕ)) (Numerics.gA (T.pg j (3 : ℕ))) (T.pg j (0 : ℕ))) (Numerics.gM (Numerics.gA (T.px i (3 : ℕ))) (T.px i (1 : ℕ)) (Numerics.gA (T.pg j (3 : ℕ))) (T.pg j (1 : ℕ))) (Numerics.gM (Numerics.gA (T.px i (3 : ℕ))) (T.px i (2 : ℕ)) (Numerics.gA (T.pg j (3 : ℕ))) (T.pg j (2 : ℕ))))) - (((2 : ℝ) / (T.tau)) * (Numerics.gS (Numerics.gA (T.px i (3 : ℕ))) (Numerics.gA (T.pg j (3 : ℕ))) (Numerics.gD (T.px i (0 : ℕ)) (T.px i (1 : ℕ)) (T.px i (2 : ℕ)) (T.pg j (0 : ℕ)) (T.pg j (1 : ℕ)) (T.pg j (2 : ℕ)))))))

noncomputable def Hxx (i : ℕ) (b : ℕ) : ℝ := ((∑ j ∈ Finset.range (T.nx), ((T.Kxx i j) * (T.Cx j b))))

noncomputable def Hxg (i : ℕ) (b : ℕ) : ℝ := ((∑ j ∈ Finset.range (T.ng), ((T.Kxg i j) * (T.Cg j b))))

noncomputable def Hgg (i : ℕ) (b : ℕ) : ℝ := ((∑ j ∈ Finset.range (T.ng), ((T.Kgg i j) * (T.Cg j b))))

noncomputable def Spx (a : ℕ) (i : ℕ) : ℝ := ((Numerics.gS (Numerics.gA (T.ph a (3 : ℕ))) (Numerics.gA (T.px i (3 : ℕ))) (Numerics.gD (T.ph a (0 : ℕ)) (T.ph a (1 : ℕ)) (T.ph a (2 : ℕ)) (T.px i (0 : ℕ)) (T.px i (1 : ℕ)) (T.px i (2 : ℕ)))))

noncomputable def Em (a : ℕ) (b : ℕ) : ℝ := (((if (a = b) then ((1 : ℝ)) else (0 : ℝ)) - (∑ i ∈ Finset.range (T.nx), ((T.Spx a i) * (T.Cx i b)))))

noncomputable def FF (a : ℕ) (b : ℕ) : ℝ := ((((((∑ i ∈ Finset.range (T.nx), ((T.Cx i a) * (T.Hxx i b))) + (∑ i ∈ Finset.range (T.nx), ((T.Cx i a) * (T.Hxg i b)))) + (∑ i ∈ Finset.range (T.ng), ((T.Cg i a) * (T.Hgg i b)))) - ((2 : ℝ) * (∑ k ∈ Finset.range (T.M), ((T.Cg k a) * (T.Em k b))))) - ((T.CC) * (∑ k ∈ Finset.range (T.M), ((T.Em k a) * (T.Em k b))))))

def F2 : Prop :=
  ((T.M) ≤ (T.ng)) ∧
  True
end
end T
end

-- Module Wi
section
open QM Finset Real Numerics
noncomputable section
def orb (b x y z : ℝ) (r : Space) : ℝ := gau b ⟨x, y, z⟩ r + gau b ⟨-x, y, z⟩ r + gau b ⟨x, -y, z⟩ r + gau b ⟨-x, -y, z⟩ r
namespace T
variable [D0]
def Wn (x : Space) : ℝ := ∑ A ∈ range 5, nZ A * (1 / ‖x - (ptf nu A).c‖)
def Uk (x : Space) : ℝ := ka + lc 18 (fam ug) uc x
@[fun_prop] lemma Wn_w : Weight₂ Wn := by unfold Wn; /-> ⊢ Weight₂ fun x => ∑ A ∈ range 5, nZ A * (1 / ‖x - (ptf nu A).c‖) -/ fun_prop
@[fun_prop] lemma Uk_w : Slow Uk := by unfold Uk; /-> ⊢ Slow fun x => ka + lc 18 (fam ug) uc x -/ fun_prop
variable [D1]
def Ob (j : ℕ) := orb (gA (wo j 3)) (wo j 0) (wo j 1) (wo j 2)
lemma blk (c : ℕ → ℝ) (x) : lc (4 * J) (fam wg) (fun i => c (i / 4)) x = ∑ j ∈ range J, c j * Ob j x := by
  rw [lc, sum_blk]
  --> ⊢ ∑ j ∈ range J, ∑ s ∈ range 4, c ((4 * j + s) / 4) * (fam wg (4 * j + s)).f x = ∑ j ∈ range J, c j * Ob j x
  refine sum_congr rfl fun j _ => ?_
  --> j : ℕ;  x✝ : j ∈ range J
  --> ⊢ ∑ s ∈ range 4, c ((4 * j + s) / 4) * (fam wg (4 * j + s)).f x = c j * Ob j x
  have a : ∀ s < 4, (4 * j + s) / 4 = j := by omega
  simp [sum_range_succ, a, Ob, orb, Pm.f, fam, ptf, wg, show 4*j%2 = 0 by omega, show (4*j+1)%2 = 1 by omega, show (4*j+3)%2 = 1 by omega]
  ring
def GG (d : ℕ) (y : ℝ) (j : ℕ) := 16384 * (exp (-gA (wo j 3) * (y - wo j d) ^ 2) + exp (-gA (wo j 3) * (y - w2 j d) ^ 2))
lemma GG_ax (h : F1) {d} (hd : d < 3) (y) : Ax (gn d + 2) J (XL d) (XU d) (GG d y) := by
  have H : ∀ y, gx d 0 ≤ y ∨ y ≤ lo d → Ax (gn d + 2) J (XL d) (XU d) (GG d y) :=
    axis (X := gx d) (b := fun j => gA (wo j 3)) (c := fun j => wo j d) (d := fun j => w2 j d) (fun j => (gA_pos _).le) (h.1 d hd) (h.2.1 d hd)
  by_cases e : d = 2
  --> e : d = 2
  · exact H y (by simpa [lo, e] using le_total _ _)
  --> e : ¬d = 2
  have g : gx d 0 ≤ 0 := by
    obtain ⟨_, _, _, _, _, _, _, a, b⟩ := h.2.2.2.1
    --> left✝⁶ : 0 < eta;  left✝⁵ : 0 < etb;  left✝⁴ : 0 < tau;  left✝³ : 0 < CC;  left✝² : 0 < ee
    --> left✝¹ : 84 ≤ J;  left✝ : nn ≤ J;  a : gx 0 0 ≤ 0;  b : gx 1 0 ≤ 0
    interval_cases d <;> trivial
  rcases le_total 0 y with p | p
  --> p : 0 ≤ y
  · exact H y (.inl (by linarith))
  --> p : y ≤ 0
  convert H (-y) (.inl (by linarith)) using 1
  --> ⊢ GG d y = GG d (-y)
  ext j
  --> j : ℕ  ⊢ GG d y j = GG d (-y) j
  simp only [GG, w2, if_neg e]
  --> ⊢ 16384 * (rexp (-gA (wo j 3) * (y - wo j d) ^ 2) + rexp (-gA (wo j 3) * (y - -wo j d) ^ 2)) = 16384 * (rexp (-gA (wo j 3) * (-y - wo j d) ^ 2) + rexp (-gA (wo j 3) * (-y - -wo j d) ^ 2))
  ring_nf
lemma GG_mul (x : Space) (c j) : c * GG 0 (x 0) j * GG 1 (x 1) j * GG 2 (x 2) j = 2 ^ 43 * (c * Ob j x) := by
  simp [GG, w2, Ob, orb, gau, Pt.nsq, mul_add (gA _), exp_add]
  ring
lemma grid (h : F1) (x : Space) : 2 ^ 43 * ∑ j ∈ range nn, wn j * Ob j x ≤ Ka + 2 ^ 43 * ∑ j ∈ range J, wp j * Ob j x ∧
    2 ^ 43 * ∑ j ∈ range J, wb j * Ob j x ≤ Kb := by
  have A := GG_ax h (d := 0) (by omega) (x 0)
  --> A : Ax (gn 0 + 2) J (XL 0) (XU 0) (GG 0 (x.ofLp 0))
  have B := GG_ax h (d := 1) (by omega) (x 1)
  --> B : Ax (gn 1 + 2) J (XL 1) (XU 1) (GG 1 (x.ofLp 1))
  have C := GG_ax h (d := 2) (by omega) (x 2)
  --> C : Ax (gn 2 + 2) J (XL 2) (XU 2) (GG 2 (x.ofLp 2))
  have H := h.2.2.1
  --> H : ∀ i < gn 0 + 2, ∀ k < gn 1 + 2, bad i k = 0
  simp only [bad, sum_eq_zero_iff, mem_range, ite_eq_left_iff, one_ne_zero, imp_false, not_not] at H
  --> H : ∀ i < gn 0 + 2, ∀ k < gn 1 + 2, ∀ i_1 < gn 2 + 2, ∑ x ∈ range nn, wn x * XU 0 i x * XU 1 k x * XU 2 i_1 x ≤ Ka + ∑ x ∈ range J, wp x * XL 0 i x * XL 1 k x * XL 2 i_1 x ∧ ∑ x ∈ range J, wb x * XU 0 i x * XU 1 k x * XU 2 i_1 x ≤ Kb
  constructor
  --> ⊢ 2 ^ 43 * ∑ j ∈ range nn, ↑(wn j) * Ob j x ≤ ↑Ka + 2 ^ 43 * ∑ j ∈ range J, ↑(wp j) * Ob j x
  · simpa only [GG_mul, ← mul_sum] using tensor3 A B C h.2.2.2.1.2.2.2.2.2.2.1 le_rfl fun i a k b l c => (H i a k b l c).1
  --> ⊢ 2 ^ 43 * ∑ j ∈ range J, ↑(wb j) * Ob j x ≤ ↑Kb
  · simpa [GG_mul, ← mul_sum] using tensor3 (p := wp) (q := wb) (K := Kb) A B C le_rfl (Nat.zero_le _) fun i a k b l c => by simpa using (H i a k b l c).2
lemma pot_sum (hJ : 84 ≤ J) (x : Space) : ∑ j ∈ range J, pot j * Ob j x =
    (1 + eta) * ∑ A ∈ range 5, nZ A * ∑ k ∈ range 18, rc k * gau (ra k) (ptf nu A) x - lc 18 (fam ug) uc x := by
  rw [← sum_subset (range_subset_range.2 hJ) fun j _ hj => by
    --> j : ℕ;  x✝ : j ∈ range J;  hj : j ∉ range 84  ⊢ pot j * Ob j x = 0
    have : ¬ j < 84 := by simpa using hj
    simp [pot, this, show ¬ j < 72 by omega]]
  --> ⊢ ∑ x_1 ∈ range 84, pot x_1 * Ob x_1 x = …
  rw [show 84 = 4 * 18 + 4 * 3 from rfl, sum_range_add, sub_eq_add_neg]
  --> ⊢ ∑ x_1 ∈ range (4 * 18), pot x_1 * Ob x_1 x + ∑ x_1 ∈ range (4 * 3), pot (4 * 18 + x_1) * Ob (4 * 18 + x_1) x = … + -lc 18 (fam ug) uc x
  congr 1
  --> ⊢ ∑ x_1 ∈ range (4 * 18), pot x_1 * Ob x_1 x = (1 + eta) * ∑ A ∈ range 5, nZ A * ∑ k ∈ range 18, rc k * gau (ra k) (ptf nu A) x
  · simp only [mul_sum]
    --> ⊢ … = ∑ x_1 ∈ range 5, ∑ i ∈ range 18, (1 + eta) * (nZ x_1 * (rc i * gau (ra i) (ptf nu x_1) x))
    rw [sum_blk, sum_comm (s := range 5)]
    --> ⊢ ∑ j ∈ range 18, ∑ s ∈ range 4, pot (4 * j + s) * Ob (4 * j + s) x = ∑ y ∈ range 18, ∑ x_1 ∈ range 5, (1 + eta) * (nZ x_1 * (rc y * gau (ra y) (ptf nu x_1) x))
    refine sum_congr rfl fun k hk => ?_
    --> k : ℕ;  hk : k ∈ range 18
    --> ⊢ ∑ s ∈ range 4, pot (4 * k + s) * Ob (4 * k + s) x = ∑ x_1 ∈ range 5, (1 + eta) * (nZ x_1 * (rc k * gau (ra k) (ptf nu x_1) x))
    rw [mem_range] at hk
    --> hk : k < 18
    have a : ∀ s ∈ range 4, pot (4 * k + s) * Ob (4 * k + s) x = (1 + eta) * rc k * nZ s * (if s = 3 then 0.5 else 0.25) * orb (ra k) (nu s 0) (nu s 1) (nu s 2) x := by
      intro s hs
      --> s : ℕ;  hs : s ∈ range 4
      rw [mem_range] at hs
      --> hs : s < 4
      have : ra k = gA (ra0 k) := rfl
      simp only [pot, Ob, wo, show (4 * k + s) / 4 = k by omega, show (4 * k + s) % 4 = s by omega, show 4 * k + s < 72 by omega, this]
      norm_num
    rw [sum_congr rfl a]
    --> ⊢ ∑ x_1 ∈ range 4, ((1 + eta) * rc k * nZ x_1 * if x_1 = 3 then 0.5 else 0.25) * orb (ra k) (nu x_1 0) (nu x_1 1) (nu x_1 2) x = …
    norm_num [sum_range_succ, orb, ptf, nu, nX, nZ]
    ring
  --> ⊢ ∑ x_1 ∈ range (4 * 3), pot (4 * 18 + x_1) * Ob (4 * 18 + x_1) x = -lc 18 (fam ug) uc x
  · norm_num [lc, sum_range_succ, orb, ptf, Ob, pot, wo, fam, Pm.f, ug, uc, qq, qp]
    ring
lemma window (g : Gr.Facts) (h : F1) {v : Space → ℝ} (hv : Trial v) :
    0 ≤ (1 - tau) * Kin v v + (∫ x, (Uk x - etb - (1 + eta) * Wn x) * v x ^ 2) + CC * ∑ a ∈ range M, (∫ x, (fam ph a).f x * v x) ^ 2 := by
  have G := grid h
  --> G : ∀ (x : Space), 2 ^ 43 * ∑ j ∈ range nn, ↑(wn j) * Ob j x ≤ ↑Ka + 2 ^ 43 * ∑ j ∈ range J, ↑(wp j) * Ob j x ∧ 2 ^ 43 * ∑ j ∈ range J, ↑(wb j) * Ob j x ≤ ↑Kb
  obtain ⟨-, -, -, ⟨p1, p2, p3, p4, p5, p6, p7, -⟩, ⟨k1, k2⟩, h6, h7, -⟩ := h
  --> p1 : 0 < eta;  p2 : 0 < etb;  p3 : 0 < tau;  p4 : 0 < CC;  p5 : 0 < ee;  p6 : 84 ≤ J;  p7 : nn ≤ J
  --> k1 : ↑Ka ≤ (ka - etb - 28e-3 * (1 + eta)) * 72057594037927936;  k2 : ↑Kb ≤ eps * 2305843009213693952
  --> h6 : ∀ j < J, 0 ≤ oc j ∧ oc j / gA (wo j 3) ≤ ↑(wb j) / 262144
  --> h7 : psd (4 * J) fun i j => (if i = j then wd i else 0) - kk * (wd i * gC (gA (wg i 3)) (gA (wg j 3)) (gD (wg i 0) (wg i 1) (wg i 2) (wg j 0) (wg j 1) (wg j 2)) * wd j) + ∑ a ∈ range M, Bw a i * Bv a j
  have H := coarse (J := 4 * J) (M := M) (G := fam wg) (P := fam ph) (c := fun i => oc (i / 4)) (d := wd) (ε := eps) (k := kk) (B := Bw) p5 p4 rfl (fun _ => rfl)
    (fun j hj => (h6 _ (by omega)).1) (fun x => by
      --> x : Space  ⊢ lc (4 * J) (fam wg) (fun j => oc (j / 4) / (fam wg j).a) x ≤ eps
      have e : (fun j => oc (j / 4) / (fam wg j).a) = fun j => (fun j => oc j / gA (wo j 3)) (j / 4) := by simp [fam, wg]
      rw [e, blk fun j => oc j / gA (wo j 3)]
      --> ⊢ ∑ j ∈ range J, oc j / gA (wo j 3) * Ob j x ≤ eps
      have : ∑ j ∈ range J, oc j / gA (wo j 3) * Ob j x ≤ (∑ j ∈ range J, wb j * Ob j x) / 262144 := by
        rw [sum_div]
        --> ⊢ ∑ j ∈ range J, oc j / gA (wo j 3) * Ob j x ≤ ∑ i ∈ range J, ↑(wb i) * Ob i x / 262144
        refine sum_le_sum fun j hj => ?_
        --> j : ℕ;  hj : j ∈ range J  ⊢ oc j / gA (wo j 3) * Ob j x ≤ ↑(wb j) * Ob j x / 262144
        rw [mul_div_right_comm]
        --> ⊢ oc j / gA (wo j 3) * Ob j x ≤ ↑(wb j) / 262144 * Ob j x
        exact mul_le_mul_of_nonneg_right (h6 j (mem_range.1 hj)).2 (by unfold Ob orb gau; /-> ⊢ 0 ≤ rexp (-gA (wo j 3) * ‖x - { x := wo j 0, y := wo j 1, z := wo j 2 }.c‖ ^ 2) + rexp (-gA (wo j 3) * ‖x - { x := -wo j 0, y := wo j 1, z := wo j 2 }.c‖ ^ 2) + rexp (-gA (wo j 3) * ‖x - { x := wo j 0, y := -wo j 1, z := wo j 2 }.c‖ ^ 2) + rexp (-gA (wo j 3) * ‖x - { x := -wo j 0, y := -wo j 1, z := wo j 2 }.c‖ ^ 2) -/ positivity)
      linarith [(G x).2]) h7 hv
  --> H : ∫ (x : Space), lc (4 * J) (fam wg) (fun i => oc (i / 4)) x * v x ^ 2 ≤ (eps + ee) * Kin v v + CC * ∑ a ∈ range M, (∫ (x : Space), (fam ph a).f x * v x) ^ 2
  have P (x) : (1 + eta) * Wn x + etb - Uk x ≤ lc (4 * J) (fam wg) (fun i => oc (i / 4)) x + (1 + eta) * 0.000125 * ∑ A ∈ range 5, nZ A * (1 / ‖x - (ptf nu A).c‖ ^ 2) := by
    have a : ∑ j ∈ range nn, wn j * Ob j x = ∑ j ∈ range J, (if j < nn then (wn j : ℝ) else 0) * Ob j x := by
      rw [← sum_subset (range_subset_range.2 p7) (by simp +contextual [-not_lt])]
      --> ⊢ ∑ j ∈ range nn, ↑(wn j) * Ob j x = ∑ x_1 ∈ range nn, (if x_1 < nn then ↑(wn x_1) else 0) * Ob x_1 x
      exact sum_congr rfl (by simp +contextual)
    have b : ∑ j ∈ range J, oc j * Ob j x = ∑ j ∈ range J, pot j * Ob j x + (∑ j ∈ range J, wp j * Ob j x - ∑ j ∈ range nn, wn j * Ob j x) / 8192 := by
      rw [a, ← sum_sub_distrib, sum_div, ← sum_add_distrib]
      --> ⊢ ∑ j ∈ range J, oc j * Ob j x = ∑ x_1 ∈ range J, (pot x_1 * Ob x_1 x + (↑(wp x_1) * Ob x_1 x - (if x_1 < nn then ↑(wn x_1) else 0) * Ob x_1 x) / 8192)
      exact sum_congr rfl fun j _ => by unfold oc; /-> j : ℕ;  x✝ : j ∈ range J  ⊢ (pot j + (↑(wp j) - if j < nn then ↑(wn j) else 0) / 8192) * Ob j x = pot j * Ob j x + (↑(wp j) * Ob j x - (if j < nn then ↑(wn j) else 0) * Ob j x) / 8192 -/ ring
    have c : Wn x ≤ 0.000125 * ∑ A ∈ range 5, nZ A * (1 / ‖x - (ptf nu A).c‖ ^ 2) + ∑ A ∈ range 5, nZ A * ∑ k ∈ range 18, rc k * gau (ra k) (ptf nu A) x + 0.002 * ∑ A ∈ range 5, nZ A := by
      rw [mul_sum, mul_sum, ← sum_add_distrib, ← sum_add_distrib]
      --> ⊢ Wn x ≤ ∑ x_1 ∈ range 5, (125e-6 * (nZ x_1 * (1 / ‖x - (ptf nu x_1).c‖ ^ 2)) + nZ x_1 * ∑ k ∈ range 18, rc k * gau (ra k) (ptf nu x_1) x + 2e-3 * nZ x_1)
      exact sum_le_sum fun A _ => (mul_le_mul_of_nonneg_left (inv_fit g (norm_nonneg _)) (nZ_pos A).le).trans_eq (by unfold gau; /-> A : ℕ;  x✝ : A ∈ range 5  ⊢ nZ A * (125e-6 * (1 / ‖x - (ptf nu A).c‖ ^ 2) + ∑ k ∈ range 18, rc k * rexp (-ra k * ‖x - (ptf nu A).c‖ ^ 2) + 2e-3) = 125e-6 * (nZ A * (1 / ‖x - (ptf nu A).c‖ ^ 2)) + nZ A * ∑ k ∈ range 18, rc k * rexp (-ra k * ‖x - (ptf nu A).c‖ ^ 2) + 2e-3 * nZ A -/ ring)
    rw [nZ_sum] at c
    --> c : Wn x ≤ … + 2e-3 * 14
    rw [blk, b, pot_sum p6, Uk]
    --> ⊢ (1 + eta) * Wn x + etb - (ka + lc 18 (fam ug) uc x) ≤ (1 + eta) * ∑ A ∈ range 5, nZ A * ∑ k ∈ range 18, rc k * gau (ra k) (ptf nu A) x - lc 18 (fam ug) uc x + (∑ j ∈ range J, ↑(wp j) * Ob j x - ∑ j ∈ range nn, ↑(wn j) * Ob j x) / 8192 + …
    linarith [(G x).1, mul_le_mul_of_nonneg_left c (show 0 ≤ 1 + eta by linarith)]
  have w (A) := (Hardy.weight (ptf nu A).c).2
  --> w : ∀ (A : ℕ), Weight fun x => 1 / ‖x - (ptf nu A).c‖ ^ 2
  have i (A) : Integrable fun x => 1 / ‖x - (ptf nu A).c‖ ^ 2 * v x ^ 2 := by
    have := w A
    --> this : Weight fun x => 1 / ‖x - (ptf nu A).c‖ ^ 2
    have k (V : Space → ℝ) (hV : Weight V) : Integrable fun x => V x * v x ^ 2 := by fun_prop
    exact k _ this
  have j := integrable_finsetSum (range 5) fun A _ => (i A).const_mul (nZ A)
  --> j : Integrable (fun a => ∑ i ∈ range 5, nZ i * (1 / ‖a - (ptf nu i).c‖ ^ 2 * v a ^ 2)) volume
  have Y : ∫ x, ∑ A ∈ range 5, nZ A * (1 / ‖x - (ptf nu A).c‖ ^ 2 * v x ^ 2) ≤ 14 * (8 * Kin v v) := by
    rw [integral_finsetSum _ fun A _ => (i A).const_mul (nZ A), ← nZ_sum, sum_mul]
    --> ⊢ ∑ i ∈ range 5, ∫ (a : Space), nZ i * (1 / ‖a - (ptf nu i).c‖ ^ 2 * v a ^ 2) ≤ ∑ i ∈ range 5, nZ i * (8 * Kin v v)
    exact sum_le_sum fun A _ => by rw [integral_const_mul]; /-> A : ℕ;  x✝ : A ∈ range 5  ⊢ nZ A * ∫ (a : Space), 1 / ‖a - (ptf nu A).c‖ ^ 2 * v a ^ 2 ≤ nZ A * (8 * Kin v v) -/ exact mul_le_mul_of_nonneg_left (hardy' hv _) (nZ_pos A).le
  have Q : 0 ≤ ∫ x, ((Uk x - etb - (1 + eta) * Wn x) * v x ^ 2 + lc (4 * J) (fam wg) (fun i => oc (i / 4)) x * v x ^ 2 + (1 + eta) * 0.000125 * ∑ A ∈ range 5, nZ A * (1 / ‖x - (ptf nu A).c‖ ^ 2 * v x ^ 2)) :=
    integral_nonneg fun x => by
      --> x : Space
      --> ⊢ 0 x ≤ … + lc (4 * J) (fam wg) (fun i => oc (i / 4)) x * v x ^ 2 + (1 + eta) * 125e-6 * ∑ A ∈ range 5, nZ A * (1 / ‖x - (ptf nu A).c‖ ^ 2 * v x ^ 2)
      simp only [← mul_assoc (nZ _), ← sum_mul, Pi.zero_apply]
      --> ⊢ 0 ≤ … + (1 + eta) * 125e-6 * ((∑ i ∈ range 5, nZ i * (1 / ‖x - (ptf nu i).c‖ ^ 2)) * v x ^ 2)
      linarith [mul_le_mul_of_nonneg_right (P x) (sq_nonneg (v x))]
  rw [integral_add (by fun_prop) (j.const_mul _), integral_add (by fun_prop) (by fun_prop), integral_const_mul] at Q
  --> Q : 0 ≤ ((∫ (a : Space), (Uk a - etb - (1 + eta) * Wn a) * v a ^ 2) + ∫ (a : Space), lc (4 * J) (fam wg) (fun i => oc (i / 4)) a * v a ^ 2) + (1 + eta) * 125e-6 * ∫ (a : Space), ∑ i ∈ range 5, nZ i * (1 / ‖a - (ptf nu i).c‖ ^ 2 * v a ^ 2)
  unfold ee at H
  --> H : … ≤ (eps + (1 - tau - 14e-3 * (1 + eta) - eps)) * Kin v v + …
  linarith [mul_le_mul_of_nonneg_left Y (show 0 ≤ 1 + eta by linarith)]
end T
end
end

-- Module On
section
open QM Finset Real Numerics
noncomputable section
lemma lc_mask (n P) (c : ℕ → ℝ) (g : ℕ → ℕ) (K) (h : ∀ i, g i < K) (x) :
    ∑ s ∈ range K, lc n P (fun i => if g i = s then c i else 0) x = lc n P c x := by
  simp only [lc]; rw [sum_comm]; /-> ⊢ ∑ y ∈ range n, ∑ x_1 ∈ range K, (if g y = x_1 then c y else 0) * (P y).f x = ∑ i ∈ range n, c i * (P i).f x -/ simp [h]
lemma bil_mask1 (n m) (B : ℕ → ℕ → ℕ → ℝ) (c d : ℕ → ℝ) (g : ℕ → ℕ) (K) (h : ∀ i, g i < K) :
    ∑ s ∈ range K, bil n m (B s) c (fun i => if g i = s then d i else 0) = bil n m (fun i j => B (g j) i j) c d := by
  simp only [bil]; rw [sum_comm]; refine sum_congr rfl fun i _ => ?_
  --> i : ℕ;  x✝ : i ∈ range n
  --> ⊢ (∑ x ∈ range K, ∑ x_1 ∈ range m, c i * B x i x_1 * if g x_1 = x then d x_1 else 0) = ∑ x ∈ range m, c i * B (g x) i x * d x
  rw [sum_comm]; /-> ⊢ (∑ y ∈ range m, ∑ x ∈ range K, c i * B x i y * if g y = x then d y else 0) = … -/ simp [h]
lemma bil_mask2 (n m) (B : ℕ → ℕ → ℕ → ℝ) (c d : ℕ → ℝ) (g : ℕ → ℕ) (K) (h : ∀ i, g i < K) :
    ∑ s ∈ range K, bil n m (B s) (fun i => if g i = s then c i else 0) (fun i => if g i = s then d i else 0) = bil n m (fun i j => if g i = g j then B (g j) i j else 0) c d := by
  simp only [bil]; rw [sum_comm]; refine sum_congr rfl fun i _ => ?_
  --> i : ℕ;  x✝ : i ∈ range n
  --> ⊢ (∑ x ∈ range K, ∑ x_1 ∈ range m, (if g i = x then c i else 0) * B x i x_1 * if g x_1 = x then d x_1 else 0) = ∑ x ∈ range m, (c i * if g i = g x then B (g x) i x else 0) * d x
  rw [sum_comm]; /-> ⊢ (∑ y ∈ range m, ∑ x ∈ range K, (if g i = x then c i else 0) * B x i y * if g y = x then d y else 0) = … -/ simp [h]
lemma amgm (e a v : ℝ) (h : 0 < e) : -e * v ^ 2 - a ^ 2 / e ≤ 2 * a * v := by
  have : 0 ≤ (e * v + a) ^ 2 / e := by positivity
  have h2 : (e * v + a) ^ 2 / e = e * v ^ 2 + 2 * a * v + a ^ 2 / e := by field_simp; /-> ⊢ (e * v + a) ^ 2 = e * v * (e * v + a * 2) + a ^ 2 -/ ring
  linarith
namespace T
variable [D0] [D1] [D2]
lemma sg_lt (i) : sg i < 7 := by unfold sg; /-> ⊢ (if i < M then 6 else sg0 i % 6) < 7 -/ split <;> omega
def aw (s : ℕ) (x : Space) : ℝ := if s < 5 then -2 / eta else if s = 5 then 2 / etb * Uk x else 0
def bw (s : ℕ) (x : Space) : ℝ := if s < 5 then -1 / (eta * nZ s) * ‖x - (ptf nu s).c‖ else if s = 5 then -1 / etb else 0
def vw (x : Space) : ℝ := (1 - 2 * ka / etb) * Uk x + ka ^ 2 / etb - 1 / etb * (lc 18 (fam ug) uc x * lc 18 (fam ug) uc x) - (1 + 1 / eta) * Wn x
@[fun_prop] lemma aw_w (s) : Weight (aw s) := by unfold aw; /-> ⊢ Weight fun x => if s < 5 then -2 / eta else if s = 5 then 2 / etb * Uk x else 0 -/ split_ifs <;> fun_prop
@[fun_prop] lemma bw_w (s) : Weight (bw s) := by unfold bw; /-> ⊢ Weight fun x => if s < 5 then -1 / (eta * nZ s) * ‖x - (ptf nu s).c‖ else if s = 5 then -1 / etb else 0 -/ split_ifs <;> fun_prop
@[fun_prop] lemma vw_w : Weight vw := by unfold vw; /-> ⊢ Weight fun x => (1 - 2 * ka / etb) * Uk x + ka ^ 2 / etb - 1 / etb * (lc 18 (fam ug) uc x * lc 18 (fam ug) uc x) - (1 + 1 / eta) * Wn x -/ fun_prop
lemma UI_eq (A : Pm) : ∫ x, Uk x * A.f x = UI A.a A.p.x A.p.y A.p.z := by
  simp only [Uk, add_mul]
  --> ⊢ ∫ (x : Space), ka * A.f x + lc 18 (fam ug) uc x * A.f x = UI A.a A.p.x A.p.y A.p.z
  rw [integral_add (by fun_prop) (by fun_prop), integral_const_mul, A.int_I, lc_mom _ _ _ (by intro B; fun_prop), UI]
  --> ⊢ ka * gI A.a + ∑ i ∈ range 18, uc i * ∫ (x : Space), (fam ug i).f x * A.f x = ka * gI A.a + ∑ l ∈ range 18, uc l * gS A.a (gA (ug l 3)) (gD A.p.x A.p.y A.p.z (ug l 0) (ug l 1) (ug l 2))
  congr 1; refine sum_congr rfl fun l _ => ?_
  --> l : ℕ;  x✝ : l ∈ range 18  ⊢ uc l * ∫ (x : Space), (fam ug l).f x * A.f x = …
  congr 1; /-> ⊢ ∫ (x : Space), (fam ug l).f x * A.f x = gS A.a (gA (ug l 3)) (gD A.p.x A.p.y A.p.z (ug l 0) (ug l 1) (ug l 2)) -/ exact A.int_gau (gA_pos _).le _
lemma aw_eq (s) (A : Pm) : ∫ x, aw s x * A.f x = aI s A.a A.p.x A.p.y A.p.z := by
  unfold aw aI; /-> ⊢ ∫ (x : Space), (if s < 5 then -2 / eta else if s = 5 then 2 / etb * Uk x else 0) * A.f x = if s < 5 then -2 / eta * gI A.a else if s = 5 then 2 / etb * UI A.a A.p.x A.p.y A.p.z else 0 -/ split_ifs <;> simp only [mul_assoc, integral_const_mul, A.int_I, UI_eq, zero_mul, integral_zero]
lemma bw_eq (s) (A : Pm) : ∫ x, bw s x * A.f x = bI s A.a A.p.x A.p.y A.p.z := by
  unfold bw bI; split_ifs <;> simp only [mul_assoc, integral_const_mul, A.int_I, A.int_R, zero_mul, integral_zero]
  --> h✝ : s < 5
  --> ⊢ -1 / (eta * nZ s) * gR A.a (A.p.d (ptf nu s)) = -1 / (eta * nZ s) * gR A.a (gD A.p.x A.p.y A.p.z (nu s 0) (nu s 1) (nu s 2))
  rfl
lemma vw_eq (A : Pm) : ∫ x, vw x * A.f x = VV A.a A.p.x A.p.y A.p.z := by
  have e (x) : vw x * A.f x = (1 - 2 * ka / etb) * (Uk x * A.f x) + ka ^ 2 / etb * A.f x - 1 / etb * (A.f x * (lc 18 (fam ug) uc x * lc 18 (fam ug) uc x)) - (1 + 1 / eta) * (Wn x * A.f x) := by unfold vw; /-> ⊢ ((1 - 2 * ka / etb) * Uk x + ka ^ 2 / etb - 1 / etb * … - (1 + 1 / eta) * Wn x) * A.f x = (1 - 2 * ka / etb) * (Uk x * A.f x) + ka ^ 2 / etb * A.f x - 1 / etb * (A.f x * (lc 18 (fam ug) uc x * lc 18 (fam ug) uc x)) - (1 + 1 / eta) * (Wn x * A.f x) -/ ring
  have u (l k) : UU A.a A.p.x A.p.y A.p.z l k = uc l * ((fam ug l).k (fam ug k) * ∫ x, A.f x * ((fam ug l).mul (fam ug k)).f x) * uc k := by
    simp only [mul_comm (A.f _)]
    --> ⊢ UU A.a A.p.x A.p.y A.p.z l k = uc l * ((fam ug l).k (fam ug k) * ∫ (x : Space), ((fam ug l).mul (fam ug k)).f x * A.f x) * uc k
    erw [A.int_gau (Pm.pos _).le]
    --> ⊢ UU A.a A.p.x A.p.y A.p.z l k = uc l * ((fam ug l).k (fam ug k) * gS A.a ((fam ug l).mul (fam ug k)).a (A.p.d ((fam ug l).mul (fam ug k)).p)) * uc k
    rw [← mul_assoc, mul_right_comm]; /-> ⊢ UU A.a A.p.x A.p.y A.p.z l k = uc l * (fam ug l).k (fam ug k) * uc k * … -/ rfl
  simp (disch := fun_prop) only [e, integral_add, integral_sub, integral_const_mul, UI_eq, A.int_I]
  --> ⊢ ((1 - 2 * ka / etb) * UI A.a A.p.x A.p.y A.p.z + ka ^ 2 / etb * gI A.a - 1 / etb * ∫ (a : Space), A.f a * (lc 18 (fam ug) uc a * lc 18 (fam ug) uc a)) - (1 + 1 / eta) * ∫ (a : Space), Wn a * A.f a = VV A.a A.p.x A.p.y A.p.z
  rw [VV, ← tri_eq _ (fun l k => by rw [u, u, Pm.k_comm, Pm.mul_comm']; ring), lc_int (by fun_prop)]
  --> ⊢ … - 1 / etb * bil 18 18 (fun i j => (fam ug i).k (fam ug j) * ∫ (x : Space), A.f x * ((fam ug i).mul (fam ug j)).f x) uc uc - … = (1 - 2 * ka / etb) * UI A.a A.p.x A.p.y A.p.z + ka ^ 2 / etb * gI A.a - 1 / etb * ∑ i ∈ range 18, ∑ j ∈ range 18, UU A.a A.p.x A.p.y A.p.z i j - (1 + 1 / eta) * ∑ s ∈ range 5, nZ s * gV A.a (gD A.p.x A.p.y A.p.z (nu s 0) (nu s 1) (nu s 2))
  congr 2
  --> ⊢ 1 / etb * bil 18 18 (fun i j => (fam ug i).k (fam ug j) * ∫ (x : Space), A.f x * ((fam ug i).mul (fam ug j)).f x) uc uc = 1 / etb * ∑ i ∈ range 18, ∑ j ∈ range 18, UU A.a A.p.x A.p.y A.p.z i j
  · simp only [u, bil]
  --> ⊢ ∫ (a : Space), Wn a * A.f a = ∑ s ∈ range 5, nZ s * gV A.a (gD A.p.x A.p.y A.p.z (nu s 0) (nu s 1) (nu s 2))
  · simp only [Wn, sum_mul, mul_assoc]
    --> ⊢ ∫ (a : Space), ∑ x ∈ range 5, nZ x * (1 / ‖a - (ptf nu x).c‖ * A.f a) = …
    rw [integral_finsetSum _ (by intro i _; /-> i : ℕ;  a✝ : i ∈ range 5  ⊢ Integrable (fun a => nZ i * (1 / ‖a - (ptf nu i).c‖ * A.f a)) volume -/ fun_prop)]
    --> ⊢ ∑ i ∈ range 5, ∫ (a : Space), nZ i * (1 / ‖a - (ptf nu i).c‖ * A.f a) = …
    simp only [integral_const_mul, A.int_V]; /-> ⊢ ∑ x ∈ range 5, nZ x * gV A.a (A.p.d (ptf nu x)) = … -/ rfl
lemma pw (he : 0 < eta) (hb : 0 < etb) (x : Space) (hx : ∀ s, x ≠ (ptf nu s).c) (c v : ℝ) (p : ℕ → ℝ) :
    vw x * (c * c) + ∑ s ∈ range 7, aw s x * (c * p s) + ∑ s ∈ range 7, bw s x * (p s * p s) + 2 * ((∑ s ∈ range 7, p s) * v) - 2 * (p 6 * v) + (Uk x - etb - (1 + eta) * Wn x) * v ^ 2 ≤ (Uk x - Wn x) * (c + v) ^ 2 := by
  have a : ∀ s ∈ range 5, aw s x * (c * p s) + bw s x * (p s * p s) + p s * (2 * v) ≤ nZ s * (1 / ‖x - (ptf nu s).c‖) * (eta * v ^ 2 + c ^ 2 / eta - 2 * c * v) := by
    intro s hs
    --> s : ℕ;  hs : s ∈ range 5
    have r := norm_pos_iff.2 (sub_ne_zero.2 (hx s))
    --> r : 0 < ‖x - (ptf nu s).c‖
    have z := nZ_pos s
    --> z : 0 < nZ s
    simp only [aw, bw, if_pos (mem_range.1 hs)]
    --> ⊢ -2 / eta * (c * p s) + -1 / (eta * nZ s) * ‖x - (ptf nu s).c‖ * (p s * p s) + p s * (2 * v) ≤ …
    generalize ‖x - (ptf nu s).c‖ = R at r
    --> R : ℝ;  r : 0 < R
    --> ⊢ -2 / eta * (c * p s) + -1 / (eta * nZ s) * R * (p s * p s) + p s * (2 * v) ≤ nZ s * (1 / R) * …
    rw [← sub_nonneg]
    --> ⊢ 0 ≤ … - (-2 / eta * (c * p s) + -1 / (eta * nZ s) * R * (p s * p s) + p s * (2 * v))
    refine le_of_le_of_eq (b := (nZ s * c + p s * R - eta * nZ s * v) ^ 2 / (eta * nZ s * R)) (by positivity) ?_
    --> ⊢ (nZ s * c + p s * R - eta * nZ s * v) ^ 2 / (eta * nZ s * R) = …
    field_simp; /-> ⊢ (nZ s * c + p s * R - nZ s * eta * v) ^ 2 = nZ s ^ 2 * (eta ^ 2 * v ^ 2 + c ^ 2 - c * eta * v * 2) - p s * R * (-(nZ s * c * 2) + -(p s * R) + nZ s * eta * v * 2) -/ ring
  have b := sum_le_sum a
  --> b : ∑ i ∈ range 5, (aw i x * (c * p i) + bw i x * (p i * p i) + p i * (2 * v)) ≤ ∑ i ∈ range 5, nZ i * (1 / ‖x - (ptf nu i).c‖) * (eta * v ^ 2 + c ^ 2 / eta - 2 * c * v)
  simp only [sum_add_distrib, ← sum_mul] at b
  --> b : ∑ x_1 ∈ range 5, aw x_1 x * (c * p x_1) + ∑ x_1 ∈ range 5, bw x_1 x * (p x_1 * p x_1) + (∑ i ∈ range 5, p i) * (2 * v) ≤ (∑ i ∈ range 5, nZ i * (1 / ‖x - (ptf nu i).c‖)) * …
  rw [← Wn] at b
  --> b : ∑ x_1 ∈ range 5, aw x_1 x * (c * p x_1) + ∑ x_1 ∈ range 5, bw x_1 x * (p x_1 * p x_1) + (∑ i ∈ range 5, p i) * (2 * v) ≤ Wn x * (eta * v ^ 2 + c ^ 2 / eta - 2 * c * v)
  have d := amgm etb (Uk x * c - p 5) v hb
  --> d : -etb * v ^ 2 - (Uk x * c - p 5) ^ 2 / etb ≤ 2 * (Uk x * c - p 5) * v
  have l : lc 18 (fam ug) uc x = Uk x - ka := by rw [Uk]; /-> ⊢ lc 18 (fam ug) uc x = ka + lc 18 (fam ug) uc x - ka -/ ring
  simp only [sum_range_succ _ 6, sum_range_succ _ 5]
  --> ⊢ vw x * (c * c) + (∑ s ∈ range 5, aw s x * (c * p s) + aw 5 x * (c * p 5) + aw 6 x * (c * p 6)) + (∑ s ∈ range 5, bw s x * (p s * p s) + bw 5 x * (p 5 * p 5) + bw 6 x * (p 6 * p 6)) + 2 * ((∑ s ∈ range 5, p s + p 5 + p 6) * v) - 2 * (p 6 * v) + … ≤ (Uk x - Wn x) * (c + v) ^ 2
  rw [show aw 6 x = 0 from rfl, show bw 6 x = 0 from rfl, show aw 5 x = 2 / etb * Uk x from rfl, show bw 5 x = -1 / etb from rfl, vw, l]
  --> ⊢ ((1 - 2 * ka / etb) * Uk x + ka ^ 2 / etb - 1 / etb * ((Uk x - ka) * (Uk x - ka)) - (1 + 1 / eta) * Wn x) * (c * c) + (∑ s ∈ range 5, aw s x * (c * p s) + 2 / etb * Uk x * (c * p 5) + 0 * (c * p 6)) + (∑ s ∈ range 5, bw s x * (p s * p s) + -1 / etb * (p 5 * p 5) + 0 * (p 6 * p 6)) + … - 2 * (p 6 * v) + … ≤ (Uk x - Wn x) * (c + v) ^ 2
  linear_combination b + d
lemma one (g : Gr.Facts) (h : F1) (h2 : F2) {u : Space → ℝ} (hu : Trial u) :
    bil M M FF (fun a => ∫ x, (fam ph a).f x * u x) (fun a => ∫ x, (fam ph a).f x * u x) ≤ form₁ (fun x => Uk x - Wn x) u u := by
  obtain ⟨he, hb, ht, -⟩ := h.2.2.2.1
  --> he : 0 < eta;  hb : 0 < etb;  ht : 0 < tau
  set m := fun a => ∫ x, (fam ph a).f x * u x with hm
  --> ⊢ bil M M FF m m ≤ form₁ (fun x => Uk x - Wn x) u u
  obtain ⟨cx, ex⟩ : ∃ c, mv M Cx m = c := ⟨_, rfl⟩
  obtain ⟨cg, eg⟩ : ∃ c, mv M Cg m = c := ⟨_, rfl⟩
  obtain ⟨v, hv, ev⟩ : ∃ v, Trial v ∧ u = fun x => lc nx (fam px) cx x + v x := ⟨fun x => u x - lc nx (fam px) cx x, by fun_prop, by simp⟩
  have em : ∀ a ∈ range M, mv M Em m a = ∫ x, (fam ph a).f x * v x := by
    intro a ha
    --> a : ℕ;  ha : a ∈ range M
    have : mv M Em m a = m a - mv nx Spx cx a := by
      rw [← ex, ← mv_mul]; /-> ⊢ mv M Em m a = m a - mv M (fun a j => ∑ b ∈ range nx, Spx a b * Cx b j) m a -/ simp [mv, Em, sub_mul, mem_range.1 ha]
    rw [this, hm, ev]
    --> ⊢ (fun a => ∫ (x : Space), (fam ph a).f x * (fun x => lc nx (fam px) cx x + v x) x) a - mv nx Spx cx a = ∫ (x : Space), (fam ph a).f x * v x
    simp (disch := fun_prop) only [mul_add, integral_add]
    --> ⊢ ((∫ (a_1 : Space), (fam ph a).f a_1 * lc nx (fam px) cx a_1) + ∫ (a_1 : Space), (fam ph a).f a_1 * v a_1) - mv nx Spx cx a = ∫ (a_1 : Space), (fam ph a).f a_1 * v a_1
    simp only [mul_comm ((fam ph a).f _) (lc _ _ _ _)]
    --> ⊢ ((∫ (a_1 : Space), lc nx (fam px) cx a_1 * (fam ph a).f a_1) + …) - mv nx Spx cx a = …
    rw [lc_mom _ _ _ (by intro B; /-> B : Pm  ⊢ Integrable (fun x => B.f x * (fam ph a).f x) volume -/ fun_prop)]
    --> ⊢ ((∑ i ∈ range nx, cx i * ∫ (x : Space), (fam px i).f x * (fam ph a).f x) + …) - mv nx Spx cx a = …
    simp only [mul_comm ((fam px _).f _), Pm.int_S, mv, mul_comm (cx _)]
    --> ⊢ (∑ x ∈ range nx, (fam ph a).S (fam px x) * cx x + …) - ∑ i ∈ range nx, Spx a i * cx i = …
    exact add_sub_cancel_left _ _
  have w := window g h hv
  --> w : 0 ≤ ((1 - tau) * Kin v v + ∫ (x : Space), (Uk x - etb - (1 + eta) * Wn x) * v x ^ 2) + CC * ∑ a ∈ range M, (∫ (x : Space), (fam ph a).f x * v x) ^ 2
  have ck := coul_kin (u := fun x => lc nx (fam px) cx x + tau * v x) (g := lc ng (fam pg) cg) (by fun_prop) (by fun_prop)
  --> ck : 0 ≤ ((Kin (fun x => lc nx (fam px) cx x + tau * v x) fun x => lc nx (fam px) cx x + tau * v x) + 2 * ∫ (x : Space), lc ng (fam pg) cg x * (lc nx (fam px) cx x + tau * v x)) + Coul (lc ng (fam pg) cg) (lc ng (fam pg) cg) / (2 * π)
  rw [Kin_lin (by fun_prop) hv] at ck
  --> ck : 0 ≤ (Kin (lc nx (fam px) cx) (lc nx (fam px) cx) + 2 * tau * Kin (lc nx (fam px) cx) v + tau ^ 2 * Kin v v + …) + …
  simp (disch := fun_prop) only [mul_add, integral_add] at ck
  --> ck : 0 ≤ … + ((2 * ∫ (a : Space), lc ng (fam pg) cg a * lc nx (fam px) cx a) + 2 * ∫ (a : Space), lc ng (fam pg) cg a * (tau * v a)) + …
  simp only [mul_left_comm _ tau, integral_const_mul, mul_comm (lc ng _ _ _) (lc nx _ _ _)] at ck
  --> ck : 0 ≤ … + ((2 * ∫ (a : Space), lc nx (fam px) cx a * lc ng (fam pg) cg a) + tau * (2 * ∫ (a : Space), lc ng (fam pg) cg a * v a)) + …
  have k1 := Kin_lin (u := lc nx (fam px) cx) (by fun_prop) hv 1
  --> k1 : (Kin (fun x => lc nx (fam px) cx x + 1 * v x) fun x => lc nx (fam px) cx x + 1 * v x) = Kin (lc nx (fam px) cx) (lc nx (fam px) cx) + 2 * 1 * Kin (lc nx (fam px) cx) v + 1 ^ 2 * Kin v v
  simp only [one_mul, ← ev] at k1
  --> k1 : Kin u u = Kin (lc nx (fam px) cx) (lc nx (fam px) cx) + 2 * 1 * Kin (lc nx (fam px) cx) v + 1 ^ 2 * Kin v v
  have ae : ∀ᵐ x : Space, ∀ s, x ≠ (ptf nu s).c := ae_all_iff.2 fun s => volume.ae_ne _
  have p := integral_mono_ae (by fun_prop) (by fun_prop) (ae.mono fun x hx => pw he hb x hx (lc nx (fam px) cx x) (v x) fun s => lc ng (fam pg) (fun i => if sg i = s then cg i else 0) x)
  simp only [lc_mask _ _ _ _ _ sg_lt] at p
  simp (disch := first | fun_prop | (intro _ _; fun_prop)) only [integral_add, integral_sub, integral_finsetSum, integral_const_mul] at p
  simp only [lc_int (aw_w _), lc_int (bw_w _), lc_int vw_w, aw_eq, bw_eq, vw_eq] at p
  rw [bil_mask2 _ _ _ _ _ _ _ sg_lt, bil_mask1 _ _ _ _ _ _ _ sg_lt] at p
  have l6 : ∫ x, lc ng (fam pg) (fun i => if sg i = 6 then cg i else 0) x * v x = ∑ k ∈ range M, cg k * mv M Em m k := by
    rw [lc_mom _ _ _ (by intro B; fun_prop), ← sum_subset (range_subset_range.2 h2.1)]
    --> ⊢ ∑ x ∈ range M, (if sg x = 6 then cg x else 0) * ∫ (x_1 : Space), (fam pg x).f x_1 * v x_1 = ∑ k ∈ range M, cg k * mv M Em m k
    · refine sum_congr rfl fun k hk => ?_
      --> k : ℕ;  hk : k ∈ range M
      --> ⊢ (if sg k = 6 then cg k else 0) * ∫ (x : Space), (fam pg k).f x * v x = cg k * mv M Em m k
      rw [em k hk]; /-> ⊢ … = cg k * ∫ (x : Space), (fam ph k).f x * v x -/ simp [sg, fam, ptf, pg, mem_range.1 hk]
    --> ⊢ ∀ x ∈ range ng, x ∉ range M → (if sg x = 6 then cg x else 0) * ∫ (x_1 : Space), (fam pg x).f x_1 * v x_1 = 0
    · intro k _ hk
      --> k : ℕ;  a✝ : k ∈ range ng;  hk : k ∉ range M
      --> ⊢ (if sg k = 6 then cg k else 0) * ∫ (x : Space), (fam pg k).f x * v x = 0
      rw [if_neg, zero_mul]; rw [sg, if_neg (by simpa using hk)]; /-> ⊢ ¬sg0 k % 6 = 6 -/ omega
  have l7 : ∑ a ∈ range M, (∫ x, (fam ph a).f x * v x) ^ 2 = ∑ k ∈ range M, mv M Em m k * mv M Em m k := sum_congr rfl fun k hk => by rw [em k hk, sq]
  rw [l6] at p; rw [l7] at w
  --> w : 0 ≤ … + CC * ∑ k ∈ range M, mv M Em m k * mv M Em m k
  have x1 : kxx = fun i j => (1 - 1 / tau) * (gTf (fam px i).a (fam px j).a ((fam px i).p.d (fam px j).p) * (fam px i).S (fam px j)) + (fam px i).k (fam px j) * (fun A : Pm => VV A.a A.p.x A.p.y A.p.z) ((fam px i).mul (fam px j)) := rfl
  have x2 : kgg = fun i j => (if sg i = sg j then (fam pg i).k (fam pg j) * (fun A : Pm => bI (sg j) A.a A.p.x A.p.y A.p.z) ((fam pg i).mul (fam pg j)) else 0) - 1 / (2 * π * tau) * (fam pg i).C (fam pg j) := rfl
  have x3 : Kxg = fun i j => (fam px i).k (fam pg j) * (fun A : Pm => aI (sg j) A.a A.p.x A.p.y A.p.z) ((fam px i).mul (fam pg j)) - 2 / tau * (fam px i).S (fam pg j) := rfl
  have y1 : bil nx nx Kxx cx cx = _ := bil_tri nx kxx (fun i j => by
    --> i j : ℕ  ⊢ kxx i j = kxx j i
    simp only [x1]; rw [Pm.k_comm, Pm.mul_comm', Pm.S_comm, Pt.d_comm]; simp only [gTf]; ring) cx
  --> y1 : bil nx nx Kxx cx cx = bil nx nx kxx cx cx
  have y2 : bil ng ng Kgg cg cg = _ := bil_tri ng kgg (fun i j => by
    --> i j : ℕ  ⊢ kgg i j = kgg j i
    simp only [x2]; rw [Pm.k_comm, Pm.mul_comm', Pm.C_comm]
    by_cases e : sg i = sg j
    --> e : sg i = sg j  ⊢ (long)
    · rw [e]
    --> e : ¬sg i = sg j  ⊢ (long)
    · rw [if_neg e, if_neg (Ne.symm e)]) cg
  --> y2 : bil ng ng Kgg cg cg = bil ng ng kgg cg cg
  unfold FF
  --> ⊢ bil M M (fun a b => ∑ i ∈ range nx, Cx i a * Hxx i b + ∑ i ∈ range nx, Cx i a * Hxg i b + ∑ i ∈ range ng, Cg i a * Hgg i b - 2 * ∑ k ∈ range M, Cg k a * Em k b - CC * ∑ k ∈ range M, Em k a * Em k b) m m ≤ form₁ (fun x => Uk x - Wn x) u u
  simp only [bil_add, bil_sub, bil_smul, Hxx, Hxg, Hgg]
  rw [bil_cong, bil_cong, bil_cong, bil_mul, bil_mul, ex, eg, y1, y2, x1, x2, x3]
  simp only [bil_add, bil_sub, bil_smul]
  rw [← lc_kin, ← lc_S, ← lc_coul, form₁_self (V := fun x => Uk x - Wn x) (by fun_prop) hu, ← Kin_self hu, k1]
  have ck2 := div_nonneg ck ht.le
  --> ck2 : 0 ≤ (Kin (lc nx (fam px) cx) (lc nx (fam px) cx) + 2 * tau * Kin (lc nx (fam px) cx) v + tau ^ 2 * Kin v v + ((2 * ∫ (a : Space), lc nx (fam px) cx a * lc ng (fam pg) cg a) + tau * (2 * ∫ (a : Space), lc ng (fam pg) cg a * v a)) + Coul (lc ng (fam pg) cg) (lc ng (fam pg) cg) / (2 * π)) / tau
  --> ⊢ (long)
  simp only [add_div, mul_div_cancel_left₀ _ ht.ne'] at ck2
  --> ck2 : 0 ≤ … / tau + 2 * tau * Kin (lc nx (fam px) cx) v / tau + tau ^ 2 * Kin v v / tau + (… / tau + 2 * …) + … / tau
  --> ⊢ (long)
  have t2 (y : ℝ) : tau ^ 2 * y / tau = tau * y := by field_simp
  have t3 (y : ℝ) : 2 * tau * y / tau = 2 * y := by field_simp
  simp only [t2, t3] at ck2
  --> ck2 : 0 ≤ … + 2 * Kin (lc nx (fam px) cx) v + tau * Kin v v + … + …  ⊢ (long)
  simp only [← congrFun ev] at p
  linear_combination p + w + ck2
end T
end
end

-- Module Nu
section
open QM Finset Real Numerics
noncomputable section
def nP (t : ℝ) (A : ℕ) : Pt := ⟨t * nX A 0, t * nX A 1, t * nX A 2⟩
def Wt (t : ℝ) (x : Space) : ℝ := ∑ A ∈ range 5, nZ A * (1 / ‖x - (nP t A).c‖)
@[fun_prop] lemma Wt_w (t) : Weight₂ (Wt t) := by unfold Wt; /-> ⊢ Weight₂ fun x => ∑ A ∈ range 5, nZ A * (1 / ‖x - (nP t A).c‖) -/ fun_prop
lemma dil_eq (t : ℝ) : dilated t nuclei = [(nZ 0, (nP t 0).c), (nZ 1, (nP t 1).c), (nZ 2, (nP t 2).c), (nZ 3, (nP t 3).c), (nZ 4, (nP t 4).c)] := by
  have e (x y z : ℝ) : t • (!₂[x, y, z] : Space) = !₂[t * x, t * y, t * z] := by
    ext i; /-> i : Fin 3  ⊢ (t • !₂[x, y, z]).ofLp i = !₂[t * x, t * y, t * z].ofLp i -/ fin_cases i <;> simp
  simp only [dilated, nuclei, List.map, e, nP, Pt.c]
  norm_num [nZ, nX]
lemma rep_eq (t : ℝ) : nuclearRepulsion (dilated t nuclei) = Vn t := by
  have e (A B : Pt) : ‖A.c - B.c‖ = √(A.d B) := by rw [← Pt.dd, sqrt_sq (norm_nonneg _)]
  have f : Vn t = ∑ A ∈ range 5, ∑ B ∈ range A, nZ B * nZ A / √((nP t B).d (nP t A)) := rfl
  rw [dil_eq, f]
  --> ⊢ nuclearRepulsion [(nZ 0, (nP t 0).c), (nZ 1, (nP t 1).c), (nZ 2, (nP t 2).c), (nZ 3, (nP t 3).c), (nZ 4, (nP t 4).c)] = ∑ A ∈ range 5, ∑ B ∈ range A, nZ B * nZ A / √((nP t B).d (nP t A))
  simp only [nuclearRepulsion, List.map, List.sum_cons, List.sum_nil, e, sum_range_succ, sum_range_zero]
  ring
lemma pot_eq (t : ℝ) (x : Config 14) : (molecule 14 7 (dilated t nuclei)).potential x =
    ∑ i, ∑ j ∈ Iio i, 1 / ‖x i - x j‖ - ∑ i, Wt t (x i) + Vn t := by
  show coulomb _ x + nuclearRepulsion _ = _
  --> ⊢ coulomb (dilated t nuclei) x + nuclearRepulsion (dilated t nuclei) = …
  rw [rep_eq, coulomb, sum_sub_distrib, dil_eq]
  --> ⊢ ∑ x_1, ∑ j < x_1, 1 / ‖x x_1 - x j‖ - ∑ x_1, (List.map (fun n => n.1 / ‖x x_1 - n.2‖) [(nZ 0, (nP t 0).c), (nZ 1, (nP t 1).c), (nZ 2, (nP t 2).c), (nZ 3, (nP t 3).c), (nZ 4, (nP t 4).c)]).sum + Vn t = …
  congr 2
  --> ⊢ … = ∑ i, Wt t (x i)
  refine sum_congr rfl fun i _ => ?_
  --> i : Fin 14;  x✝ : i ∈ univ  ⊢ (List.map (fun n => n.1 / ‖x i - n.2‖) …).sum = Wt t (x i)
  simp only [Wt, List.map, List.sum_cons, List.sum_nil, sum_range_succ, sum_range_zero]
  --> ⊢ nZ 0 / ‖x i - (nP t 0).c‖ + (nZ 1 / ‖x i - (nP t 1).c‖ + (nZ 2 / ‖x i - (nP t 2).c‖ + (nZ 3 / ‖x i - (nP t 3).c‖ + (nZ 4 / ‖x i - (nP t 4).c‖ + 0)))) = 0 + nZ 0 * (1 / ‖x i - (nP t 0).c‖) + nZ 1 * (1 / ‖x i - (nP t 1).c‖) + nZ 2 * (1 / ‖x i - (nP t 2).c‖) + nZ 3 * (1 / ‖x i - (nP t 3).c‖) + nZ 4 * (1 / ‖x i - (nP t 4).c‖)
  ring
end
end

-- Module G5
section
namespace T
class D5 where
  cc : ℝ
  L : ℝ
export D5 (cc L)
section
variable [D0] [D1] [D2] [D3] [D4] [D5]
noncomputable def wL (s : ℝ) : ℝ := ((∑ k ∈ Finset.range (3 : ℕ), ((T.wc k) * (Real.exp ((-(Numerics.gA (T.wa k))) * s)))))

noncomputable def ol (a : ℝ) (b : ℝ) : ℝ := ((((∑ k ∈ Finset.range (T.no), ((T.om k) * (Real.exp ((-(T.oa k)) * a)))) - ((|(∑ k ∈ Finset.range (T.no), (((T.om k) * (T.oa k)) * (Real.exp ((-(T.oa k)) * a))))|) * (b - a))) - ((∑ k ∈ Finset.range (T.no), (((|(T.om k)|) * ((T.oa k) ^ (2 : ℕ))) * (Real.exp ((-(T.oa k)) * a)))) * ((b - a) ^ (2 : ℕ)))))

noncomputable def ot (a : ℝ) : ℝ := ((∑ k ∈ Finset.range (T.no), (if ((T.oa k) ≤ (0 : ℝ)) then (T.om k) else ((-(|(T.om k)|)) * (Real.exp ((-(T.oa k)) * a))))))

noncomputable def K0 : ℝ := ((((Numerics.Vn (T.t)) - ((91 : ℝ) * (T.cc))) - ((7 : ℝ) * (T.wL (0 : ℝ)))) - ((∑ a ∈ Finset.range (6 : ℕ), (∑ b ∈ Finset.range (6 : ℕ), (((T.qq a) * (T.wL (Numerics.gD (T.qp a (0 : ℕ)) (T.qp a (1 : ℕ)) (T.qp a (2 : ℕ)) (T.qp b (0 : ℕ)) (T.qp b (1 : ℕ)) (T.qp b (2 : ℕ))))) * (T.qq b)))) / (2 : ℝ)))

noncomputable def HA (p : ℕ) (j : ℕ) : ℝ := ((∑ q ∈ Finset.range (T.N), ((T.h1 p q) * (T.AA q j))))

def F5 : Prop :=
  ((0 : ℕ) < (T.md)) ∧
  (∀ k : ℕ, k < (T.no) → ((0 : ℝ) ≤ (T.oa k))) ∧
  (∀ i : ℕ, i < (310000 : ℕ) → ((1 : ℝ) ≤ ((max (T.ol ((Numerics.ogr i) ^ (2 : ℕ)) ((Numerics.ogr (i + (1 : ℕ))) ^ (2 : ℕ))) (0 : ℝ)) * ((((1 : ℝ) / (Numerics.ogr (i + (1 : ℕ)))) + (T.cc)) - (T.wL ((Numerics.ogr i) ^ (2 : ℕ))))))) ∧
  ((1 : ℝ) ≤ ((max (T.ot ((Numerics.ogr (310000 : ℕ)) ^ (2 : ℕ))) (0 : ℝ)) * ((T.cc) - (T.wL ((Numerics.ogr (310000 : ℕ)) ^ (2 : ℕ)))))) ∧
  ((T.L) ≤ (((T.K0 - ((14 : ℝ) * (T.ka))) - T.c0))) ∧
  (Numerics.psd (T.N) fun i j : ℕ => ((if (i = j) then ((1 : ℝ)) else ((0 : ℝ))) - (T.SS i j))) ∧
  (Numerics.psd (T.M) fun i j : ℕ => ((T.FF i j) - (∑ p ∈ Finset.range (T.N), ((T.AA p i) * (T.HA p j))))) ∧
  True
end
end T
end

-- Module Lo
section
open QM Finset Real Numerics
noncomputable section
namespace T
variable [D0] [D1] [D2] [D3] [D4] [D5]
def Om (x : Space) : ℝ := ∑ k ∈ range no, om k * exp (-oa k * ‖x‖ ^ 2)
def WL (x : Space) : ℝ := wL (‖x‖ ^ 2)
@[fun_prop] lemma WL_slow : Slow WL := by
  refine Slow.of_bounded (by unfold WL wL; fun_prop) (∑ k ∈ range 3, |wc k|) fun x => ?_
  --> x : Space  ⊢ |WL x| ≤ ∑ k ∈ range 3, |wc k|
  unfold WL wL
  --> ⊢ |∑ k ∈ range 3, wc k * rexp (-gA (wa k) * ‖x‖ ^ 2)| ≤ ∑ k ∈ range 3, |wc k|
  refine (abs_sum_le_sum_abs _ _).trans (sum_le_sum fun k _ => ?_)
  --> k : ℕ;  x✝ : k ∈ range 3  ⊢ |wc k * rexp (-gA (wa k) * ‖x‖ ^ 2)| ≤ |wc k|
  rw [abs_mul, abs_exp]
  --> ⊢ |wc k| * rexp (-gA (wa k) * ‖x‖ ^ 2) ≤ |wc k|
  exact mul_le_of_le_one_right (abs_nonneg _) (exp_le_one_iff.2 (by have := gA_pos (wa k); /-> this : 0 < gA (wa k)  ⊢ -gA (wa k) * ‖x‖ ^ 2 ≤ 0 -/ nlinarith [sq_nonneg ‖x‖]))
lemma Om_slow (h : F5) : Slow Om := by
  refine Slow.of_bounded (by unfold Om; fun_prop) (∑ k ∈ range no, |om k|) fun x => ?_
  --> x : Space  ⊢ |Om x| ≤ ∑ k ∈ range no, |om k|
  refine (abs_sum_le_sum_abs _ _).trans (sum_le_sum fun k hk => ?_)
  --> k : ℕ;  hk : k ∈ range no  ⊢ |om k * rexp (-oa k * ‖x‖ ^ 2)| ≤ |om k|
  rw [abs_mul, abs_exp]
  --> ⊢ |om k| * rexp (-oa k * ‖x‖ ^ 2) ≤ |om k|
  exact mul_le_of_le_one_right (abs_nonneg _) (exp_le_one_iff.2 (by have := h.2.1 k (mem_range.1 hk); /-> this : 0 ≤ oa k  ⊢ -oa k * ‖x‖ ^ 2 ≤ 0 -/ nlinarith [sq_nonneg ‖x‖]))
lemma wL_anti (h : F0) {a b : ℝ} (hab : a ≤ b) : wL b ≤ wL a :=
  sum_le_sum fun k hk => mul_le_mul_of_nonneg_left (exp_le_exp.2 (by have := gA_pos (wa k); nlinarith)) (h.1 k (mem_range.1 hk))
lemma Om_v (h0 : F0) (h : F5) {x : Space} (hx : x ≠ 0) : 0 < Om x ∧ 1 ≤ Om x * (1 / ‖x‖ + cc - WL x) := by
  obtain ⟨-, ha, hg, ht, -⟩ := h
  --> ha : ∀ k < no, 0 ≤ oa k
  --> hg : ∀ i < 310000, 1 ≤ max (ol (ogr i ^ 2) (ogr (i + 1) ^ 2)) 0 * (1 / ogr (i + 1) + cc - wL (ogr i ^ 2))
  --> ht : 1 ≤ max (ot (ogr 310000 ^ 2)) 0 * (cc - wL (ogr 310000 ^ 2))
  have r0 := norm_pos_iff.2 hx
  --> r0 : 0 < ‖x‖
  have g0 (i : ℕ) : 0 ≤ ogr i := div_nonneg (sub_nonneg.2 (one_le_exp (by positivity))) (by norm_num)
  have key {a b A B : ℝ} (h : 1 ≤ max a 0 * b) (h1 : a ≤ A) (h2 : b ≤ B) : 0 < A ∧ 1 ≤ A * B := by
    rcases le_or_gt a 0 with p | p
    --> p : a ≤ 0
    · rw [max_eq_right p] at h; /-> h : 1 ≤ 0 * b -/ linarith
    --> p : 0 < a
    · rw [max_eq_left p.le] at h
      --> h : 1 ≤ a * b
      have : 0 < b := by by_contra! c; /-> c : b ≤ 0  ⊢ False -/ nlinarith
      exact ⟨by linarith, by nlinarith⟩
  generalize 310000 = n at hg ht
  --> n : ℕ
  --> hg : ∀ i < n, 1 ≤ max (ol (ogr i ^ 2) (ogr (i + 1) ^ 2)) 0 * (1 / ogr (i + 1) + cc - wL (ogr i ^ 2))
  --> ht : 1 ≤ max (ot (ogr n ^ 2)) 0 * (cc - wL (ogr n ^ 2))
  rcases lt_or_ge ‖x‖ (ogr n) with c | c
  --> c : ‖x‖ < ogr n
  · obtain ⟨i, hi, l, u⟩ := cell ogr (x := ‖x‖) (by simp [ogr]) n c
    --> i : ℕ;  hi : i < n;  l : ogr i ≤ ‖x‖;  u : ‖x‖ < ogr (i + 1)
    have l2 := pow_le_pow_left₀ (g0 i) l 2
    --> l2 : ogr i ^ 2 ≤ ‖x‖ ^ 2
    refine key (hg i hi) (lowb no om oa ha l2 (pow_le_pow_left₀ r0.le u.le 2)) ?_
    --> ⊢ 1 / ogr (i + 1) + cc - wL (ogr i ^ 2) ≤ 1 / ‖x‖ + cc - WL x
    have := wL_anti h0 l2
    --> this : wL (‖x‖ ^ 2) ≤ wL (ogr i ^ 2)
    have := one_div_le_one_div_of_le r0 u.le
    --> this : 1 / ogr (i + 1) ≤ 1 / ‖x‖
    unfold WL; /-> ⊢ 1 / ogr (i + 1) + cc - wL (ogr i ^ 2) ≤ 1 / ‖x‖ + cc - wL (‖x‖ ^ 2) -/ linarith
  --> c : ogr n ≤ ‖x‖
  · have l2 := pow_le_pow_left₀ (g0 n) c 2
    --> l2 : ogr n ^ 2 ≤ ‖x‖ ^ 2
    refine key ht (sum_le_sum fun k hk => ?_) ?_
    --> k : ℕ;  hk : k ∈ range no
    --> ⊢ (if oa k ≤ 0 then om k else -|om k| * rexp (-oa k * ogr n ^ 2)) ≤ om k * rexp (-oa k * ‖x‖ ^ 2)
    · have p := ha k (mem_range.1 hk)
      --> p : 0 ≤ oa k
      split_ifs with q
      --> q : oa k ≤ 0  ⊢ om k ≤ om k * rexp (-oa k * ‖x‖ ^ 2)
      · simp [le_antisymm q p]
      --> q : ¬oa k ≤ 0  ⊢ -|om k| * rexp (-oa k * ogr n ^ 2) ≤ om k * rexp (-oa k * ‖x‖ ^ 2)
      · have e : exp (-oa k * ‖x‖ ^ 2) ≤ exp (-oa k * ogr n ^ 2) := exp_le_exp.2 (by nlinarith)
        nlinarith [neg_abs_le (om k), abs_nonneg (om k), exp_pos (-oa k * ‖x‖ ^ 2)]
    --> ⊢ cc - wL (ogr n ^ 2) ≤ 1 / ‖x‖ + cc - WL x
    · have := wL_anti h0 l2
      --> this : wL (‖x‖ ^ 2) ≤ wL (ogr n ^ 2)
      have : 0 < 1 / ‖x‖ := by positivity
      unfold WL; /-> ⊢ cc - wL (ogr n ^ 2) ≤ 1 / ‖x‖ + cc - wL (‖x‖ ^ 2) -/ linarith
def v2 (y : Config 2) : ℝ := 1 / ‖y 0 - y 1‖ + cc - WL (y 0 - y 1)
@[fun_prop] lemma v2_w : Weight v2 := by unfold v2; fun_prop
lemma pair (h0 : F0) (h3 : F3) (h4 : F4) (h : F5) {u : Config 2 → ℝ} (hu : Test u) :
    s4 N (fun p q r s => (∫ y : Config 2, mof p (y 0) * mof q (y 1) * u y) * Y4 p q r s * ∫ y : Config 2, mof r (y 0) * mof s (y 1) * u y) ≤ ∫ y, v2 y * u y ^ 2 := by
  obtain ⟨z, hz⟩ := good_full h3 h4 fun p q => ∫ y : Config 2, mof p (y 0) * mof q (y 1) * u y
  --> z : ℕ → ℕ → ℝ
  --> hz : (s4 N fun p q r s => (∫ (y : Config 2), mof p (y 0) * mof q (y 1) * u y) * Y4 p q r s * ∫ (y : Config 2), mof r (y 0) * mof s (y 1) * u y) ≤ (2 * s2 N fun p q => z p q * ∫ (y : Config 2), mof p (y 0) * mof q (y 1) * u y) - s4 N fun p q r s => z p q * RR p r q s * z r s
  refine hz.trans ?_
  --> ⊢ ((2 * s2 N fun p q => z p q * ∫ (y : Config 2), mof p (y 0) * mof q (y 1) * u y) - s4 N fun p q r s => z p q * RR p r q s * z r s) ≤ ∫ (y : Config 2), v2 y * u y ^ 2
  have hO := Om_slow h
  --> hO : Slow Om
  have hw : Weight fun y : Config 2 => Om (y 0 - y 1) := by fun_prop
  obtain ⟨F, hF⟩ : ∃ F : ℕ → ℕ → Config 2 → ℝ, F = fun p q y => mof p (y 0) * mof q (y 1) := ⟨_, rfl⟩
  have rF (p q) : Rapid (F p q) := by subst hF; /-> ⊢ Rapid ((fun p q y => mof p (y 0) * mof q (y 1)) p q) -/ fun_prop
  have iF (p q r s) : Integrable fun y : Config 2 => Om (y 0 - y 1) * (F p q y * F r s y) := by fun_prop
  have e1 : s2 N (fun p q => z p q * ∫ y : Config 2, mof p (y 0) * mof q (y 1) * u y) = ∫ y, s2 N fun p q => z p q * (F p q y * u y) := by
    simp (disch := first | fun_prop | (intro _ _; fun_prop)) only [s2, integral_finsetSum, integral_const_mul]
    --> ⊢ ∑ x ∈ range N, ∑ x_1 ∈ range N, z x x_1 * ∫ (y : Config 2), mof x (y 0) * mof x_1 (y 1) * u y = ∑ x ∈ range N, ∑ x_1 ∈ range N, z x x_1 * ∫ (a : Config 2), F x x_1 a * u a
    rw [hF]
  have e2 : s4 N (fun p q r s => z p q * RR p r q s * z r s) = ∫ y : Config 2, s4 N fun p q r s => z p q * z r s * (Om (y 0 - y 1) * (F p q y * F r s y)) := by
    simp (disch := first | fun_prop | (intro _ _; fun_prop)) only [s4, integral_finsetSum, integral_const_mul]
    --> ⊢ ∑ x ∈ range N, ∑ x_1 ∈ range N, ∑ x_2 ∈ range N, ∑ x_3 ∈ range N, z x x_1 * RR x x_2 x_1 x_3 * z x_2 x_3 = ∑ x ∈ range N, ∑ x_1 ∈ range N, ∑ x_2 ∈ range N, ∑ x_3 ∈ range N, z x x_1 * z x_2 x_3 * ∫ (a : Config 2), Om (a 0 - a 1) * (F x x_1 a * F x_2 x_3 a)
    refine scg fun p hp => scg fun q hq => scg fun r hr => scg fun s hs => ?_
    --> p : ℕ;  hp : p < N;  q : ℕ;  hq : q < N;  r : ℕ;  hr : r < N;  s : ℕ;  hs : s < N
    --> ⊢ z p q * RR p r q s * z r s = z p q * z r s * ∫ (a : Config 2), Om (a 0 - a 1) * (F p q a * F r s a)
    rw [mul_right_comm]; congr 1
    --> ⊢ RR p r q s = ∫ (a : Config 2), Om (a 0 - a 1) * (F p q a * F r s a)
    have m := (volume_preserving_finTwoArrow Space).symm
    --> m : MeasurePreserving (⇑MeasurableEquiv.finTwoArrow.symm) volume volume
    have i2 := (m.integrable_comp_emb (MeasurableEquiv.measurableEmbedding _)).2 (iF p q r s)
    --> i2 : Integrable ((fun y => Om (y 0 - y 1) * (F p q y * F r s y)) ∘ ⇑MeasurableEquiv.finTwoArrow.symm) volume
    rw [← m.integral_comp', ← RR_int h3 (K := Om) (by fun_prop) ?_ hp hr hq hs]
    --> ⊢ ∫ (x : Space) (y : Space), mof p x * mof r x * (mof q y * mof s y) * Om (x - y) = ∫ (x : Space × Space), Om (MeasurableEquiv.finTwoArrow.symm x 0 - MeasurableEquiv.finTwoArrow.symm x 1) * (F p q (MeasurableEquiv.finTwoArrow.symm x) * F r s (MeasurableEquiv.finTwoArrow.symm x))
    · refine Eq.trans ?_ (integral_prod _ i2).symm
      --> ⊢ … = ∫ (x : Space) (y : Space), ((fun y => Om (y 0 - y 1) * (F p q y * F r s y)) ∘ ⇑MeasurableEquiv.finTwoArrow.symm) (x, y)
      congr 1; ext a; congr 1; ext b
      --> a b : Space  ⊢ mof p a * mof r a * (mof q b * mof s b) * Om (a - b) = … (a, b)
      simp [hF]; /-> ⊢ mof p a * mof r a * (mof q b * mof s b) * Om (a - b) = Om (a - b) * (mof p a * mof q b * (mof r a * mof s b)) -/ ring
    --> ⊢ ∀ (A B : Pm), ∫ (x : Space) (y : Space), A.f x * B.f y * Om (x - y) = kern A.a B.a (A.p.d B.p)
    · intro A B
      --> A B : Pm
      have ha := h.2.1
      --> ha : ∀ k < no, 0 ≤ oa k
      have i1 (k) (hk : k ∈ range no) : Integrable (fun w : Space × Space => om k * (A.f w.1 * B.f w.2 * exp (-oa k * ‖w.1 - w.2‖ ^ 2))) (volume.prod volume) := by
        refine ((A.rapid.integrable.mul_prod B.rapid.integrable).mul_bdd (c := 1) (by fun_prop) (.of_forall fun w => ?_)).const_mul _
        --> w : Space × Space  ⊢ ‖rexp (-oa k * ‖w.1 - w.2‖ ^ 2)‖ ≤ 1
        rw [norm_eq_abs, abs_exp]
        --> ⊢ rexp (-oa k * ‖w.1 - w.2‖ ^ 2) ≤ 1
        exact exp_le_one_iff.2 (by have := ha k (mem_range.1 hk); /-> this : 0 ≤ oa k  ⊢ -oa k * ‖w.1 - w.2‖ ^ 2 ≤ 0 -/ nlinarith [sq_nonneg ‖w.1 - w.2‖])
      have e (a b : Space) : A.f a * B.f b * Om (a - b) = ∑ k ∈ range no, om k * (A.f a * B.f b * exp (-oa k * ‖a - b‖ ^ 2)) := by
        rw [Om, mul_sum]; /-> ⊢ ∑ i ∈ range no, A.f a * B.f b * (om i * rexp (-oa i * ‖a - b‖ ^ 2)) = … -/ exact scg fun _ _ => by ring
      simp only [e]
      --> ⊢ ∫ (x : Space) (y : Space), ∑ k ∈ range no, om k * (A.f x * B.f y * rexp (-oa k * ‖x - y‖ ^ 2)) = kern A.a B.a (A.p.d B.p)
      rw [← integral_prod _ (integrable_finsetSum _ i1), integral_finsetSum _ i1, kern, if_neg h.1.ne', kw, mul_sum]
      --> ⊢ ∑ i ∈ range no, ∫ (a : Space × Space), om i * (A.f a.1 * B.f a.2 * rexp (-oa i * ‖a.1 - a.2‖ ^ 2)) ∂volume.prod volume = ∑ i ∈ range no, gI (A.a + B.a) * (om i * gS (A.a * B.a / (A.a + B.a)) (oa i) (A.p.d B.p))
      refine sum_congr rfl fun k hk => ?_
      --> k : ℕ;  hk : k ∈ range no
      --> ⊢ ∫ (a : Space × Space), om k * (A.f a.1 * B.f a.2 * rexp (-oa k * ‖a.1 - a.2‖ ^ 2)) ∂volume.prod volume = gI (A.a + B.a) * (om k * gS (A.a * B.a / (A.a + B.a)) (oa k) (A.p.d B.p))
      rw [integral_prod _ (i1 k hk)]
      --> ⊢ ∫ (x : Space) (y : Space), om k * (A.f (x, y).1 * B.f (x, y).2 * rexp (-oa k * ‖(x, y).1 - (x, y).2‖ ^ 2)) = …
      simp only [integral_const_mul]
      --> ⊢ om k * ∫ (a : Space) (a_1 : Space), A.f a * B.f a_1 * rexp (-oa k * ‖a - a_1‖ ^ 2) = …
      rw [Pm.int_G A B (ha k (mem_range.1 hk))]; /-> ⊢ om k * (gI (A.a + B.a) * …) = gI (A.a + B.a) * (om k * gS (A.a * B.a / (A.a + B.a)) (oa k) (A.p.d B.p)) -/ ring
  have j1 : Integrable fun y => s2 N fun p q => z p q * (F p q y * u y) := by unfold s2; /-> ⊢ Integrable (fun y => ∑ p ∈ range N, ∑ q ∈ range N, (fun p q => z p q * (F p q y * u y)) p q) volume -/ fun_prop
  have j2 : Integrable fun y : Config 2 => s4 N fun p q r s => z p q * z r s * (Om (y 0 - y 1) * (F p q y * F r s y)) := by unfold s4; /-> ⊢ Integrable (fun y => ∑ p ∈ range N, ∑ q ∈ range N, ∑ r ∈ range N, ∑ s ∈ range N, (fun p q r s => …) p q r s) volume -/ fun_prop
  rw [e1, e2, ← integral_const_mul, ← integral_sub (j1.const_mul 2) j2]
  --> ⊢ (∫ (a : Config 2), (2 * s2 N fun p q => z p q * (F p q a * u a)) - s4 N fun p q r s => z p q * z r s * (Om (a 0 - a 1) * (F p q a * F r s a))) ≤ ∫ (y : Config 2), v2 y * u y ^ 2
  refine integral_mono_ae ((j1.const_mul 2).sub j2) (by fun_prop) ?_
  --> ⊢ (fun a => …) ≤ᵐ[volume] fun y => v2 y * u y ^ 2
  filter_upwards [ae_distinct (N := 2)] with y hy
  --> y : Config 2;  hy : ∀ (i j : Fin 2), i ≠ j → y i ≠ y j
  --> ⊢ ((2 * s2 N fun p q => z p q * (F p q y * u y)) - s4 N fun p q r s => z p q * z r s * (Om (y 0 - y 1) * (F p q y * F r s y))) ≤ v2 y * u y ^ 2
  obtain ⟨a, b⟩ := Om_v h0 h (sub_ne_zero.2 (hy 0 1 (by decide)))
  --> a : 0 < Om (y 0 - y 1);  b : 1 ≤ Om (y 0 - y 1) * (1 / ‖y 0 - y 1‖ + cc - WL (y 0 - y 1))
  have f1 : (s2 N fun p q => z p q * (F p q y * u y)) = u y * s2 N fun p q => z p q * F p q y := by
    rw [← s2_mul]; /-> ⊢ (s2 N fun p q => z p q * (F p q y * u y)) = s2 N fun p q => u y * (z p q * F p q y) -/ exact s2_congr fun _ _ _ _ => by ring
  have f2 : (s4 N fun p q r s => z p q * z r s * (Om (y 0 - y 1) * (F p q y * F r s y))) = (Om (y 0 - y 1) * s2 N fun p q => z p q * F p q y) * s2 N fun p q => z p q * F p q y := by
    rw [← s2_mul N (_ * _)]
    --> ⊢ … = s2 N fun p q => … * (z p q * F p q y)
    refine scg fun p _ => scg fun q _ => ?_
    --> p : ℕ;  x✝¹ : p < N;  q : ℕ;  x✝ : q < N
    --> ⊢ ∑ r ∈ range N, ∑ s ∈ range N, (fun p q r s => …) p q r s = (fun p q => …) p q
    dsimp only
    --> ⊢ ∑ r ∈ range N, ∑ s ∈ range N, … = …
    rw [mul_right_comm, ← s2_mul]; /-> ⊢ … = s2 N fun p_1 q_1 => Om (y 0 - y 1) * (z p q * F p q y) * (z p_1 q_1 * F p_1 q_1 y) -/ exact s2_congr fun _ _ _ _ => by ring
  rw [f1, f2]
  --> ⊢ (2 * (u y * s2 N fun p q => z p q * F p q y) - (Om (y 0 - y 1) * s2 N fun p q => z p q * F p q y) * s2 N fun p q => z p q * F p q y) ≤ v2 y * u y ^ 2
  generalize (s2 N fun p q => z p q * F p q y) = Z
  --> Z : ℝ  ⊢ 2 * (u y * Z) - Om (y 0 - y 1) * Z * Z ≤ v2 y * u y ^ 2
  change 1 ≤ _ * v2 y at b
  --> b : 1 ≤ Om (y 0 - y 1) * v2 y
  refine le_of_mul_le_mul_left ?_ a
  --> ⊢ Om (y 0 - y 1) * (2 * (u y * Z) - Om (y 0 - y 1) * Z * Z) ≤ Om (y 0 - y 1) * (v2 y * u y ^ 2)
  nlinarith [sq_nonneg (Om (y 0 - y 1) * Z - u y), mul_le_mul_of_nonneg_right b (sq_nonneg (u y))]
lemma Uk_eq (x : Space) : Uk x = ka + ∑ a ∈ range 6, qq a * WL (x - (ptf qp a).c) := by
  rw [Uk, lc, sum_blk 6 3, sum_comm]
  --> ⊢ ka + ∑ y ∈ range 6, ∑ x_1 ∈ range 3, uc (6 * x_1 + y) * (fam ug (6 * x_1 + y)).f x = …
  congr 1
  --> ⊢ ∑ y ∈ range 6, ∑ x_1 ∈ range 3, uc (6 * x_1 + y) * (fam ug (6 * x_1 + y)).f x = ∑ a ∈ range 6, qq a * WL (x - (ptf qp a).c)
  refine scg fun a ha => ?_
  --> a : ℕ;  ha : a < 6
  --> ⊢ ∑ x_1 ∈ range 3, uc (6 * x_1 + a) * (fam ug (6 * x_1 + a)).f x = qq a * WL (x - (ptf qp a).c)
  rw [WL, wL, mul_sum]
  --> ⊢ … = ∑ i ∈ range 3, qq a * (wc i * rexp (-gA (wa i) * ‖x - (ptf qp a).c‖ ^ 2))
  refine scg fun k hk => ?_
  --> k : ℕ;  hk : k < 3
  --> ⊢ uc (6 * k + a) * (fam ug (6 * k + a)).f x = qq a * (wc k * rexp (-gA (wa k) * ‖x - (ptf qp a).c‖ ^ 2))
  have e1 : (6 * k + a) % 6 = a := by omega
  have e2 : (6 * k + a) / 6 = k := by omega
  simp only [uc, Pm.f, gau, fam, ptf, ug, e1, e2]
  --> ⊢ qq a * wc k * rexp (-gA (if True then wa k else qp a 3) * ‖x - { x := if 0 = 3 then wa k else qp a 0, y := if 1 = 3 then wa k else qp a 1, z := if 2 = 3 then wa k else qp a 2 }.c‖ ^ 2) = qq a * (wc k * rexp (-gA (wa k) * ‖x - { x := qp a 0, y := qp a 1, z := qp a 2 }.c‖ ^ 2))
  norm_num; /-> ⊢ qq a * wc k * rexp (-(gA (wa k) * …)) = qq a * (wc k * rexp (-(gA (wa k) * ‖x - { x := qp a 0, y := qp a 1, z := qp a 2 }.c‖ ^ 2))) -/ ring
lemma pot_ge (h0 : F0) (x : Config 14) : ∑ i, (Uk (x i) - Wn (x i)) + ∑ i, ∑ j ∈ Iio i, v2 ![x i, x j] + (K0 - 14 * ka) ≤ (molecule 14 7 (dilated t nuclei)).potential x := by
  have hK : PosKernel fun x y : Space => WL (x - y) :=
    PosKernel.sum fun k hk => (posKernel_gaussian (gA_pos (wa k)).le).const_mul (h0.1 k (mem_range.1 hk))
  have o := hK.onsager x (range 6) qq fun a => (ptf qp a).c
  --> o : ∑ i, (∑ a ∈ range 6, qq a * WL (x i - (ptf qp a).c) - WL (x i - x i) / 2) - (∑ a ∈ range 6, ∑ b ∈ range 6, qq a * WL ((ptf qp a).c - (ptf qp b).c) * qq b) / 2 ≤ ∑ i, ∑ j < i, WL (x i - x j)
  have e (y : Space) : WL (y - y) = wL 0 := by simp [WL]
  have e2 (a b) : WL ((ptf qp a).c - (ptf qp b).c) = wL ((ptf qp a).d (ptf qp b)) := by rw [WL, Pt.dd]
  have e3 : ∑ i : Fin 14, ∑ j ∈ Iio i, cc = 91 * cc := by simp [Fin.sum_univ_succ]; ring
  have e4 : K0 = Vn t - 91 * cc - 7 * wL 0 - (∑ a ∈ range 6, ∑ b ∈ range 6, qq a * wL ((ptf qp a).d (ptf qp b)) * qq b) / 2 := rfl
  have e5 : Wn = Wt t := rfl
  have e6 (c : ℝ) : ∑ i : Fin 14, c = 14 * c := by simp
  have e7 (a b : Space) : v2 ![a, b] = 1 / ‖a - b‖ + cc - WL (a - b) := rfl
  simp only [e, e2, sum_sub_distrib, e6] at o
  --> o : ∑ x_1, ∑ a ∈ range 6, qq a * WL (x x_1 - (ptf qp a).c) - 14 * (wL 0 / 2) - (∑ x ∈ range 6, ∑ x_1 ∈ range 6, qq x * wL ((ptf qp x).d (ptf qp x_1)) * qq x_1) / 2 ≤ ∑ i, ∑ j < i, WL (x i - x j)
  simp only [pot_eq, Uk_eq, e7, sum_add_distrib, sum_sub_distrib, e3, e4, e5, e6]
  --> ⊢ 14 * ka + ∑ x_1, ∑ a ∈ range 6, qq a * WL (x x_1 - (ptf qp a).c) - ∑ x_1, Wt t (x x_1) + (∑ x_1, ∑ x_2 < x_1, 1 / ‖x x_1 - x x_2‖ + 91 * cc - ∑ x_1, ∑ x_2 < x_1, WL (x x_1 - x x_2)) + (Vn t - 91 * cc - 7 * wL 0 - (∑ a ∈ range 6, ∑ b ∈ range 6, qq a * wL ((ptf qp a).d (ptf qp b)) * qq b) / 2 - 14 * ka) ≤ ∑ i, ∑ j < i, 1 / ‖x i - x j‖ - ∑ x_1, Wt t (x x_1) + Vn t
  linarith
open Fock FockSpace RealInnerProductSpace in
lemma low (g : Gr.Facts) (h0 : F0) (f1 : F1) (h2 : F2) (h3 : F3) (h4 : F4) (h : F5) : L ≤ curve t := by
  refine (regular_molecule _ _ _).le_groundEnergy_iff_states.2 fun ψ ⟨s1, s2', hP, hn⟩ => ?_
  --> ψ : (Fin 14 → Space) → ℝ;  x✝ : (molecule 14 7 (dilated t nuclei)).IsState ψ;  s1 : ContDiff ℝ (↑⊤) ψ
  --> s2' : HasCompactSupport ψ;  hP : (molecule 14 7 (dilated t nuclei)).Allowed ψ
  --> hn : ∫ (x : Fin 14 → Space), ψ x ^ 2 = 1  ⊢ L ≤ (molecule 14 7 (dilated t nuclei)).energy ψ
  have hψ : Test ψ := ⟨s1, s2'⟩
  change Pauli 7 ψ at hP
  have hup : 7 ≤ 14 := by norm_num
  have o : Orb := ⟨mof, mof_rapid⟩
  clear o
  let o : Orb := ⟨mof, mof_rapid⟩
  have hS : o.S = SS := by ext p q; /-> p q : ℕ  ⊢ o.S p q = SS p q -/ exact SS_eq p q
  obtain ⟨-, -, -, -, hL, p1, p2, -⟩ := id h
  --> hL : L ≤ K0 - 14 * ka - c0;  p1 : psd N fun i j => (if i = j then 1 else 0) - SS i j
  --> p2 : psd M fun i j => FF i j - ∑ p ∈ range N, AA p i * HA p j
  have hb : o.Sub N := fun x => by
    --> x : ℕ → ℝ  ⊢ ∑ i ∈ range N, ∑ j ∈ range N, x i * o.S i j * x j ≤ ∑ i ∈ range N, x i ^ 2
    have := psd_bil p1 x
    --> this : 0 ≤ bil N N (fun i j => (if i = j then 1 else 0) - SS i j) x x
    rw [bil_sub, bil_diag] at this
    --> this : 0 ≤ ∑ i ∈ range N, x i * 1 * x i - bil N N SS x x
    rw [hS]; /-> ⊢ ∑ i ∈ range N, ∑ j ∈ range N, x i * SS i j * x j ≤ ∑ i ∈ range N, x i ^ 2 -/ simpa [bil, sq] using this
  have hΦ : ⟪embed 7 ψ, embed 7 ψ⟫ = 1 := by rw [inner_embed hP hψ.rapid hψ.rapid, ← hn]; /-> ⊢ ∫ (x : Config 14), ψ x * ψ x = ∫ (x : Fin 14 → Space), ψ x ^ 2 -/ simp only [sq]
  have hnum (s) : number s (fun _ => 1) (embed 7 ψ) = (spinCount 14 7 s : ℝ) • embed 7 ψ := by
    simp [number_embed s hψ.rapid measurable_const fun _ => le_refl |(1:ℝ)|, card_spin hup, embed_smul hψ.rapid]
  --> hnum : ∀ (s : ℕ), (number s fun x => 1) (embed 7 ψ) = ↑(spinCount 14 7 s) • embed 7 ψ
  have S := sos h4 o hS hb hΦ (by rw [Nop, LinearMap.add_apply, hnum, hnum, ← add_smul]; /-> ⊢ (↑(spinCount 14 7 0) + ↑(spinCount 14 7 1)) • embed 7 ψ = 14 • embed 7 ψ -/ norm_num [spinCount])
  --> S : 0 ≤ (c0 + s2 N fun p q => h1 p q * o.g (embed 7 ψ) p q) + s4 N fun p q r s => W4 p q r s * o.G (embed 7 ψ) p q r s
  have eg (p q) : o.g (embed 7 ψ) p q = ∑ s ∈ range 2, spinRdm₁ 7 ψ s (mof p) (mof q) :=
    scg fun s _ => inner_destroy₁ s hP hψ.rapid (mof_rapid p) (mof_rapid q)
  have eG (p q r u) : o.G (embed 7 ψ) p q r u = ∑ s ∈ range 2, ∑ t ∈ range 2, spinRdm₂ 7 ψ s t (mof p) (mof q) (mof r) (mof u) :=
    scg fun s _ => scg fun t _ => inner_destroy₂ s t hP hψ.rapid (mof_rapid p) (mof_rapid q) (mof_rapid r) (mof_rapid u)
  have B1 : s2 N (fun p q => h1 p q * o.g (embed 7 ψ) p q) ≤ ∑ i, ((∫ x, gradSqOf i ψ x) / 2 + ∫ x, (Uk (x i) - Wn (x i)) * ψ x ^ 2) := by
    rw [sum_by_spin 7]
    --> ⊢ … ≤ ∑ s ∈ range 2, ∑ i with spin 7 i = s, …
    simp only [eg, mul_sum]
    --> ⊢ (s2 N fun p q => ∑ i ∈ range 2, h1 p q * spinRdm₁ 7 ψ i (mof p) (mof q)) ≤ …
    rw [s2_sum]
    --> ⊢ (∑ k ∈ range 2, s2 N fun p q => h1 p q * spinRdm₁ 7 ψ k (mof p) (mof q)) ≤ …
    refine sum_le_sum fun s _ => ?_
    --> s : ℕ;  x✝ : s ∈ range 2  ⊢ (s2 N fun p q => h1 p q * spinRdm₁ 7 ψ s (mof p) (mof q)) ≤ …
    have := lift_spin (t := range N) (M := fun p q => -h1 p q) (f := mof) (e := 0) (v := fun x => Uk x - Wn x) s hup hψ (by fun_prop) (fun a _ => mof_rapid a) fun u hu => by
      --> u : Space → ℝ;  hu : Test u
      --> ⊢ 0 * ∫ (y : Space), u y ^ 2 ≤ form₁ (fun x => Uk x - Wn x) u u + ∑ a ∈ range N, ∑ b ∈ range N, -h1 a b * ((∫ (y : Space), mof a y * u y) * ∫ (y : Space), mof b y * u y)
      have a := one g f1 h2 hu.trial
      --> a : (bil M M FF (fun a => ∫ (x : Space), (fam ph a).f x * u x) fun a => ∫ (x : Space), (fam ph a).f x * u x) ≤ form₁ (fun x => Uk x - Wn x) u u
      have b := psd_bil p2 fun a => ∫ x, (fam ph a).f x * u x
      --> b : 0 ≤ bil M M (fun i j => FF i j - ∑ p ∈ range N, AA p i * HA p j) (fun a => ∫ (x : Space), (fam ph a).f x * u x) fun a => ∫ (x : Space), (fam ph a).f x * u x
      rw [bil_sub] at b
      --> b : 0 ≤ (bil M M FF … …) - bil M M (fun i j => ∑ p ∈ range N, AA p i * HA p j) (fun a => ∫ (x : Space), (fam ph a).f x * u x) fun a => ∫ (x : Space), (fam ph a).f x * u x
      simp only [HA] at b
      --> b : 0 ≤ … - bil M M (fun i j => ∑ p ∈ range N, AA p i * ∑ q ∈ range N, h1 p q * AA q j) … …
      rw [bil_cong] at b
      --> b : 0 ≤ … - bil N N h1 (mv M AA …) (mv M AA fun a => ∫ (x : Space), (fam ph a).f x * u x)
      have e (p) : mv M AA (fun a => ∫ x, (fam ph a).f x * u x) p = ∫ y, mof p y * u y := (lc_mom _ _ _ fun A => by fun_prop).symm
      have e2 (c : ℕ → ℝ) : bil N N h1 c c = ∑ a ∈ range N, ∑ b ∈ range N, h1 a b * (c a * c b) := scg fun _ _ => scg fun _ _ => by ring
      simp only [e2, e] at b
      --> b : 0 ≤ … - ∑ x ∈ range N, ∑ x_1 ∈ range N, h1 x x_1 * ((∫ (y : Space), mof x y * u y) * ∫ (y : Space), mof x_1 y * u y)
      simp only [neg_mul, sum_neg_distrib]
      --> ⊢ 0 * ∫ (y : Space), u y ^ 2 ≤ form₁ (fun x => Uk x - Wn x) u u + -∑ x ∈ range N, ∑ x_1 ∈ range N, h1 x x_1 * ((∫ (y : Space), mof x y * u y) * ∫ (y : Space), mof x_1 y * u y)
      linarith
    --> this : (↑(spinCount 14 7 s) * 0 * ∫ (x : Config 14), ψ x ^ 2) - ∑ a ∈ range N, ∑ b ∈ range N, -h1 a b * spinRdm₁ 7 ψ s (mof a) (mof b) ≤ ∑ i with spin 7 i = s, ((∫ (x : Config 14), gradSqOf i ψ x) / 2 + ∫ (x : Config 14), (Uk (x i) - Wn (x i)) * ψ x ^ 2)
    simpa [s2] using this
  have B2 : s4 N (fun p q r s => Y4 p q r s * o.G (embed 7 ψ) p q r s) ≤ ∑ i, ∑ j ∈ Iio i, ((∫ x, v2 ![x i, x j] * ψ x ^ 2) + ∫ x, v2 ![x j, x i] * ψ x ^ 2) := by
    rw [sum_pairs_by_spin 7 fun i j => ∫ x, v2 ![x i, x j] * ψ x ^ 2]
    --> ⊢ … ≤ ∑ s ∈ range 2, ∑ t ∈ range 2, ∑ i with spin 7 i = s, ∑ j with spin 7 j = t ∧ j ≠ i, ∫ (x : Fin 14 → Space), v2 ![x i, x j] * ψ x ^ 2
    simp only [eG, mul_sum]
    --> ⊢ (s4 N fun p q r s => ∑ x ∈ range 2, ∑ i ∈ range 2, Y4 p q r s * spinRdm₂ 7 ψ x i (mof p) (mof q) (mof r) (mof s)) ≤ …
    rw [s4_sum]
    --> ⊢ (∑ k ∈ range 2, s4 N fun p q r s => ∑ i ∈ range 2, Y4 p q r s * spinRdm₂ 7 ψ k i (mof p) (mof q) (mof r) (mof s)) ≤ …
    refine sum_le_sum fun s _ => ?_
    --> s : ℕ;  x✝ : s ∈ range 2
    --> ⊢ (s4 N fun p q r s_1 => ∑ i ∈ range 2, Y4 p q r s_1 * spinRdm₂ 7 ψ s i (mof p) (mof q) (mof r) (mof s_1)) ≤ …
    rw [s4_sum]
    --> ⊢ (∑ k ∈ range 2, s4 N fun p q r s_1 => Y4 p q r s_1 * spinRdm₂ 7 ψ s k (mof p) (mof q) (mof r) (mof s_1)) ≤ …
    refine sum_le_sum fun t _ => ?_
    --> t : ℕ;  x✝ : t ∈ range 2
    --> ⊢ (s4 N fun p q r s_1 => Y4 p q r s_1 * spinRdm₂ 7 ψ s t (mof p) (mof q) (mof r) (mof s_1)) ≤ …
    have := lift_pairs (I := range N ×ˢ range N) (M := fun a b => Y4 a.1 a.2 b.1 b.2) (f := fun a => mof a.1) (g := fun a => mof a.2) s t hP hψ v2_w (fun a _ => ⟨mof_rapid _, mof_rapid _⟩) fun u hu _ => by
      --> u : (Fin 2 → Space) → ℝ;  hu : Test u;  x✝ : s = t → Pauli 2 u
      --> ⊢ ∑ a ∈ range N ×ˢ range N, ∑ b ∈ range N ×ˢ range N, Y4 a.1 a.2 b.1 b.2 * ((∫ (y : Fin 2 → Space), mof a.1 (y 0) * mof a.2 (y 1) * u y) * ∫ (y : Fin 2 → Space), mof b.1 (y 0) * mof b.2 (y 1) * u y) ≤ ∫ (y : Config 2), v2 y * u y ^ 2
      refine le_of_eq_of_le ?_ (pair h0 h3 h4 h hu)
      --> ⊢ … = s4 N fun p q r s => (∫ (y : Config 2), mof p (y 0) * mof q (y 1) * u y) * Y4 p q r s * ∫ (y : Config 2), mof r (y 0) * mof s (y 1) * u y
      simp only [sum_product]
      --> ⊢ ∑ x ∈ range N, ∑ x_1 ∈ range N, ∑ x_2 ∈ range N, ∑ x_3 ∈ range N, Y4 x x_1 x_2 x_3 * ((∫ (y : Fin 2 → Space), mof x (y 0) * mof x_1 (y 1) * u y) * ∫ (y : Fin 2 → Space), mof x_2 (y 0) * mof x_3 (y 1) * u y) = …
      exact s4_congr fun _ _ _ _ _ _ _ _ => by ring
    --> this : ∑ a ∈ range N ×ˢ range N, ∑ b ∈ range N ×ˢ range N, Y4 a.1 a.2 b.1 b.2 * spinRdm₂ 7 ψ s t (mof a.1) (mof a.2) (mof b.1) (mof b.2) ≤ ∑ i with spin 7 i = s, ∑ j with spin 7 j = t ∧ j ≠ i, ∫ (x : Config 14), v2 ![x i, x j] * ψ x ^ 2
    simpa only [sum_product, s4] using this
  have sy (a b : Space) : v2 ![a, b] = v2 ![b, a] := by simp [v2, WL, norm_sub_rev a b]
  have B3 : s4 N (fun p q r s => Y4 p q r s * o.G (embed 7 ψ) p q r s) = 2 * s4 N (fun p q r s => W4 p q r s * o.G (embed 7 ψ) p q r s) := by
    rw [two_mul]; nth_rw 3 [s4_X]
    --> ⊢ … = (s4 N …) + s4 N fun p q r s => W4 q p s r * o.G (embed 7 ψ) q p s r
    rw [← s4_add]
    --> ⊢ … = s4 N fun p q r s => … + …
    exact s4_congr fun p _ q _ r _ s _ => by rw [o.G_X p q r s, Y4]; /-> p : ℕ;  x✝³ : p < N;  q : ℕ;  x✝² : q < N;  r : ℕ;  x✝¹ : r < N;  s : ℕ;  x✝ : s < N  ⊢ (W4 p q r s + W4 q p s r) * o.G (embed 7 ψ) p q r s = … + W4 q p s r * o.G (embed 7 ψ) p q r s -/ ring
  have B4 (i j : Fin 14) : (∫ x, v2 ![x i, x j] * ψ x ^ 2) + ∫ x, v2 ![x j, x i] * ψ x ^ 2 = 2 * ∫ x, v2 ![x i, x j] * ψ x ^ 2 := by
    rw [two_mul]; congr 2; ext x; /-> x : Fin 14 → Space  ⊢ v2 ![x j, x i] * ψ x ^ 2 = v2 ![x i, x j] * ψ x ^ 2 -/ rw [sy]
  simp only [B3, B4, ← mul_sum] at B2
  --> B2 : (2 * s4 N fun p q r s => W4 p q r s * o.G (embed 7 ψ) p q r s) ≤ 2 * ∑ i, ∑ i_1 < i, ∫ (x : Fin 14 → Space), v2 ![x i, x i_1] * ψ x ^ 2
  have iv (i j : Fin 14) : Integrable fun x : Config 14 => v2 ![x i, x j] * ψ x ^ 2 := by
    show Integrable fun x : Config 14 => (1 / ‖x i - x j‖ + cc - WL (x i - x j)) * ψ x ^ 2
    fun_prop
  have iu (i : Fin 14) : Integrable fun x : Config 14 => (Uk (x i) - Wn (x i)) * ψ x ^ 2 := by fun_prop
  have i1 := integrable_finsetSum univ fun i _ => iu i
  --> i1 : Integrable (fun a => ∑ i, (Uk (a i) - Wn (a i)) * ψ a ^ 2) volume
  have i3 (i) := integrable_finsetSum (Iio i) fun j _ => iv i j
  --> i3 : ∀ (i : Fin 14), Integrable (fun a => ∑ i_1 < i, v2 ![a i, a i_1] * ψ a ^ 2) volume
  have i2 := integrable_finsetSum univ fun i _ => i3 i
  --> i2 : Integrable (fun a => ∑ i, ∑ i_1 < i, v2 ![a i, a i_1] * ψ a ^ 2) volume
  have i4 : Integrable fun x => (K0 - 14 * ka) * ψ x ^ 2 := by fun_prop
  have P : ∫ x, (∑ i, (Uk (x i) - Wn (x i)) * ψ x ^ 2 + ∑ i, ∑ j ∈ Iio i, v2 ![x i, x j] * ψ x ^ 2 + (K0 - 14 * ka) * ψ x ^ 2) ≤ ∫ x, (molecule 14 7 (dilated t nuclei)).potential x * ψ x ^ 2 := by
    refine integral_mono ((i1.add i2).add i4) (by fun_prop) fun x => ?_
    --> x : Fin 14 → Space
    --> ⊢ ∑ i, (Uk (x i) - Wn (x i)) * ψ x ^ 2 + ∑ i, ∑ j < i, v2 ![x i, x j] * ψ x ^ 2 + (K0 - 14 * ka) * ψ x ^ 2 ≤ (molecule 14 7 (dilated t nuclei)).potential x * ψ x ^ 2
    simp only [← sum_mul, ← add_mul]
    --> ⊢ (∑ i, (Uk (x i) - Wn (x i)) + ∑ i, ∑ i_1 < i, v2 ![x i, x i_1] + (K0 - 14 * ka)) * ψ x ^ 2 ≤ …
    exact mul_le_mul_of_nonneg_right (pot_ge h0 x) (sq_nonneg _)
  rw [integral_add (by exact i1.add i2) i4, integral_add i1 i2, integral_finsetSum _ fun i _ => iu i, integral_finsetSum _ fun i _ => i3 i, integral_const_mul, hn] at P
  --> P : ((∑ i, ∫ (a : Config 14), (Uk (a i) - Wn (a i)) * ψ a ^ 2) + ∑ i, ∫ (a : Config 14), ∑ i_1 < i, v2 ![a i, a i_1] * ψ a ^ 2) + (K0 - 14 * ka) * 1 ≤ …
  simp only [fun i => integral_finsetSum (Iio i) fun j _ => iv i j] at P
  --> P : (… + ∑ x, ∑ i < x, ∫ (a : Config 14), v2 ![a x, a i] * ψ a ^ 2) + (K0 - 14 * ka) * 1 ≤ …
  rw [energy_eq (Weight.molecule _ _) hψ.trial]
  --> ⊢ L ≤ ∑ i, (∫ (x : Config 14), gradSqOf i ψ x) / (2 * (molecule 14 7 (dilated t nuclei)).mass i) + ∫ (x : Fin 14 → Space), (molecule 14 7 (dilated t nuclei)).potential x * ψ x ^ 2
  have m (i) : 2 * (molecule 14 7 (dilated t nuclei)).mass i = 2 := mul_one _
  simp only [m]
  --> ⊢ L ≤ ∑ x, (∫ (x_1 : Config 14), gradSqOf x ψ x_1) / 2 + …
  rw [sum_add_distrib] at B1
  --> B1 : … ≤ ∑ x, (∫ (x_1 : Config 14), gradSqOf x ψ x_1) / 2 + ∑ x, ∫ (x_1 : Fin 14 → Space), (Uk (x_1 x) - Wn (x_1 x)) * ψ x_1 ^ 2
  linarith
end T
end
end

-- Module Ia
def Ia.Facts : Prop :=
  (∀ «k» : ℕ, «k» < (3 : ℕ) → ((0 : ℝ) ≤ (Numerics.«a_wc» «k»))) ∧
  (∀ «d» : ℕ, «d» < (3 : ℕ) → (∀ «i» : ℕ, «i» < (Numerics.«a_gn» «d») → (∀ «j» : ℕ, «j» < (Numerics.«a_J») → (((Nat.cast (Numerics.«a_XL» «d» «i» «j») : ℝ) ≤ (Numerics.«a_vl» «d» «j» «i» («i» + (1 : ℕ)))) ∧ … (the rest restates the numerics in Lean)
section
noncomputable section
local instance a_D0 : T.D0 := ⟨Numerics.a_t, Numerics.a_M, Numerics.a_ph, Numerics.a_wc, Numerics.a_wa, Numerics.a_q0, Numerics.a_qz, Numerics.a_qx, Numerics.a_qy, Numerics.a_ka⟩
local instance a_D1 : T.D1 := ⟨Numerics.a_eta, Numerics.a_etb, Numerics.a_tau, Numerics.a_eps, Numerics.a_CC, Numerics.a_J, Numerics.a_nn, Numerics.a_Ka, Numerics.a_Kb, Numerics.a_w0, Numerics.a_wp, Numerics.a_wn, Numerics.a_wb, Numerics.a_gn, Numerics.a_gx, Numerics.a_Bi⟩
local instance a_D2 : T.D2 := ⟨Numerics.a_nx, Numerics.a_ng, Numerics.a_px, Numerics.a_pg0, Numerics.a_sg0, Numerics.a_Cx, Numerics.a_Cg⟩
local instance a_D3 : T.D3 := ⟨Numerics.a_N, Numerics.a_md, Numerics.a_no, Numerics.a_om, Numerics.a_oa, Numerics.a_p1, Numerics.a_p2, Numerics.a_sm, Numerics.a_ob, Numerics.a_c1, Numerics.a_c2, Numerics.a_nc, Numerics.a_fx, Numerics.a_ir, Numerics.a_bn, Numerics.a_bm, Numerics.a_bp, Numerics.a_bq, Numerics.a_ix, Numerics.a_sc, Numerics.a_si, Numerics.a_sv, Numerics.a_mc, Numerics.a_mi, Numerics.a_mo⟩
local instance a_D4 : T.D4 := ⟨Numerics.a_rk, Numerics.a_Xh, Numerics.a_Xl, Numerics.a_rm, Numerics.a_xs, Numerics.a_x0, Numerics.a_jx, Numerics.a_jp, Numerics.a_jq, Numerics.a_jn, Numerics.a_LL, Numerics.a_sR, Numerics.a_sY, Numerics.a_sP⟩
local instance a_D5 : T.D5 := ⟨Numerics.a_cc, Numerics.a_L⟩
theorem a_e_t : Numerics.a_t = T.t := rfl
theorem a_e_M : Numerics.a_M = T.M := rfl
theorem a_e_ph : Numerics.a_ph = T.ph := rfl
theorem a_e_wc : Numerics.a_wc = T.wc := rfl
theorem a_e_wa : Numerics.a_wa = T.wa := rfl
theorem a_e_q0 : Numerics.a_q0 = T.q0 := rfl
theorem a_e_qz : Numerics.a_qz = T.qz := rfl
theorem a_e_qx : Numerics.a_qx = T.qx := rfl
theorem a_e_qy : Numerics.a_qy = T.qy := rfl
theorem a_e_ka : Numerics.a_ka = T.ka := rfl
theorem a_e_nu : Numerics.a_nu = T.nu := by
  delta Numerics.a_nu T.nu
  --> ⊢ (fun A d => Numerics.a_t * Numerics.nX A d) = fun A d => T.t * Numerics.nX A d
  rewrite [a_e_t]
  --> ⊢ (fun A d => T.t * Numerics.nX A d) = fun A d => T.t * Numerics.nX A d
  with_reducible rfl
theorem a_e_qq : Numerics.a_qq = T.qq := by
  delta Numerics.a_qq T.qq
  --> ⊢ (fun a => Numerics.a_q0 (if a < 4 then a else a - 2)) = fun a => T.q0 (if a < 4 then a else a - 2)
  rewrite [a_e_q0]
  --> ⊢ (fun a => T.q0 (if a < 4 then a else a - 2)) = fun a => T.q0 (if a < 4 then a else a - 2)
  with_reducible rfl
theorem a_e_qp : Numerics.a_qp = T.qp := by
  delta Numerics.a_qp T.qp
  --> ⊢ (fun a d => if d = 2 then Numerics.a_qz (if a < 4 then a else a - 2) else if d = 0 then if a = 2 then Numerics.a_qx else if a = 4 then -Numerics.a_qx else 0 else if a = 3 then Numerics.a_qy else if a = 5 then -Numerics.a_qy else 0) = fun a d => if d = 2 then T.qz (if a < 4 then a else a - 2) else if d = 0 then if a = 2 then T.qx else if a = 4 then -T.qx else 0 else if a = 3 then T.qy else if a = 5 then -T.qy else 0
  rewrite [a_e_qx, a_e_qy, a_e_qz]
  --> ⊢ (fun a d => …) = fun a d => if d = 2 then T.qz (if a < 4 then a else a - 2) else if d = 0 then if a = 2 then T.qx else if a = 4 then -T.qx else 0 else if a = 3 then T.qy else if a = 5 then -T.qy else 0
  with_reducible rfl
theorem a_e_ug : Numerics.a_ug = T.ug := by
  delta Numerics.a_ug T.ug
  --> ⊢ (fun l d => if d = 3 then Numerics.a_wa (l / 6) else Numerics.a_qp (l % 6) d) = fun l d => if d = 3 then T.wa (l / 6) else T.qp (l % 6) d
  rewrite [a_e_qp, a_e_wa]
  --> ⊢ (fun l d => …) = fun l d => if d = 3 then T.wa (l / 6) else T.qp (l % 6) d
  with_reducible rfl
theorem a_e_uc : Numerics.a_uc = T.uc := by
  delta Numerics.a_uc T.uc
  --> ⊢ (fun l => Numerics.a_qq (l % 6) * Numerics.a_wc (l / 6)) = fun l => T.qq (l % 6) * T.wc (l / 6)
  rewrite [a_e_qq, a_e_wc]
  --> ⊢ (fun l => T.qq (l % 6) * T.wc (l / 6)) = fun l => T.qq (l % 6) * T.wc (l / 6)
  with_reducible rfl
theorem a_e_eta : Numerics.a_eta = T.eta := rfl
theorem a_e_etb : Numerics.a_etb = T.etb := rfl
theorem a_e_tau : Numerics.a_tau = T.tau := rfl
theorem a_e_eps : Numerics.a_eps = T.eps := rfl
theorem a_e_CC : Numerics.a_CC = T.CC := rfl
theorem a_e_J : Numerics.a_J = T.J := rfl
theorem a_e_nn : Numerics.a_nn = T.nn := rfl
theorem a_e_Ka : Numerics.a_Ka = T.Ka := rfl
theorem a_e_Kb : Numerics.a_Kb = T.Kb := rfl
theorem a_e_w0 : Numerics.a_w0 = T.w0 := rfl
theorem a_e_wp : Numerics.a_wp = T.wp := rfl
theorem a_e_wn : Numerics.a_wn = T.wn := rfl
theorem a_e_wb : Numerics.a_wb = T.wb := rfl
theorem a_e_gn : Numerics.a_gn = T.gn := rfl
theorem a_e_gx : Numerics.a_gx = T.gx := rfl
theorem a_e_Bi : Numerics.a_Bi = T.Bi := rfl
theorem a_e_wo : Numerics.a_wo = T.wo := by
  delta Numerics.a_wo T.wo
  --> ⊢ (fun j d => if j < 72 then if d = 3 then Numerics.ra0 (j / 4) else Numerics.a_nu (j % 4) d else if j < 84 then if d = 3 then Numerics.a_wa ((j - 72) / 4) else Numerics.a_qp (j % 4) d else Numerics.a_w0 j d) = fun j d => if j < 72 then if d = 3 then Numerics.ra0 (j / 4) else T.nu (j % 4) d else if j < 84 then if d = 3 then T.wa ((j - 72) / 4) else T.qp (j % 4) d else T.w0 j d
  rewrite [a_e_nu, a_e_qp, a_e_w0, a_e_wa]
  --> ⊢ (fun j d => …) = fun j d => if j < 72 then if d = 3 then Numerics.ra0 (j / 4) else T.nu (j % 4) d else if j < 84 then if d = 3 then T.wa ((j - 72) / 4) else T.qp (j % 4) d else T.w0 j d
  with_reducible rfl
theorem a_e_pot : Numerics.a_pot = T.pot := by
  delta Numerics.a_pot T.pot
  rewrite [a_e_eta, a_e_qq, a_e_wc]
  with_reducible rfl
theorem a_e_oc : Numerics.a_oc = T.oc := by
  delta Numerics.a_oc T.oc
  --> ⊢ (fun j => Numerics.a_pot j + (↑(Numerics.a_wp j) - if j < Numerics.a_nn then ↑(Numerics.a_wn j) else 0) / 8192) = fun j => T.pot j + (↑(T.wp j) - if j < T.nn then ↑(T.wn j) else 0) / 8192
  rewrite [a_e_nn, a_e_pot, a_e_wn, a_e_wp]
  --> ⊢ (fun j => …) = fun j => T.pot j + (↑(T.wp j) - if j < T.nn then ↑(T.wn j) else 0) / 8192
  with_reducible rfl
theorem a_e_w2 : Numerics.a_w2 = T.w2 := by
  delta Numerics.a_w2 T.w2
  --> ⊢ (fun j d => if d = 2 then Numerics.a_wo j d else -Numerics.a_wo j d) = fun j d => if d = 2 then T.wo j d else -T.wo j d
  rewrite [a_e_wo]
  --> ⊢ (fun j d => if d = 2 then T.wo j d else -T.wo j d) = fun j d => if d = 2 then T.wo j d else -T.wo j d
  with_reducible rfl
theorem a_e_lo : Numerics.a_lo = T.lo := by
  delta Numerics.a_lo T.lo
  --> ⊢ (fun d => if d = 2 then Numerics.a_gx d 0 else -Numerics.a_gx d (Numerics.a_gn d)) = fun d => if d = 2 then T.gx d 0 else -T.gx d (T.gn d)
  rewrite [a_e_gn, a_e_gx]
  --> ⊢ (fun d => …) = fun d => if d = 2 then T.gx d 0 else -T.gx d (T.gn d)
  with_reducible rfl
theorem a_e_vl : Numerics.a_vl = T.vl := by
  delta Numerics.a_vl T.vl
  --> ⊢ (fun d j i k => 16384 * (Numerics.gL (Numerics.gA (Numerics.a_wo j 3)) (Numerics.a_wo j d) (Numerics.a_gx d i) (Numerics.a_gx d k) + Numerics.gL (Numerics.gA (Numerics.a_wo j 3)) (Numerics.a_w2 j d) (Numerics.a_gx d i) (Numerics.a_gx d k))) = fun d j i k => 16384 * (Numerics.gL (Numerics.gA (T.wo j 3)) (T.wo j d) (T.gx d i) (T.gx d k) + Numerics.gL (Numerics.gA (T.wo j 3)) (T.w2 j d) (T.gx d i) (T.gx d k))
  rewrite [a_e_gx, a_e_w2, a_e_wo]
  --> ⊢ (fun d j i k => …) = fun d j i k => 16384 * (Numerics.gL (Numerics.gA (T.wo j 3)) (T.wo j d) (T.gx d i) (T.gx d k) + Numerics.gL (Numerics.gA (T.wo j 3)) (T.w2 j d) (T.gx d i) (T.gx d k))
  with_reducible rfl
theorem a_e_vu : Numerics.a_vu = T.vu := by
  delta Numerics.a_vu T.vu
  --> ⊢ (fun d j i k => 16384 * (Numerics.gU (Numerics.gA (Numerics.a_wo j 3)) (Numerics.a_wo j d) (Numerics.a_gx d i) (Numerics.a_gx d k) + Numerics.gU (Numerics.gA (Numerics.a_wo j 3)) (Numerics.a_w2 j d) (Numerics.a_gx d i) (Numerics.a_gx d k))) = fun d j i k => 16384 * (Numerics.gU (Numerics.gA (T.wo j 3)) (T.wo j d) (T.gx d i) (T.gx d k) + Numerics.gU (Numerics.gA (T.wo j 3)) (T.w2 j d) (T.gx d i) (T.gx d k))
  rewrite [a_e_gx, a_e_w2, a_e_wo]
  --> ⊢ (fun d j i k => …) = fun d j i k => 16384 * (Numerics.gU (Numerics.gA (T.wo j 3)) (T.wo j d) (T.gx d i) (T.gx d k) + Numerics.gU (Numerics.gA (T.wo j 3)) (T.w2 j d) (T.gx d i) (T.gx d k))
  with_reducible rfl
theorem a_e_vo : Numerics.a_vo = T.vo := by
  delta Numerics.a_vo T.vo
  rewrite [a_e_gn, a_e_gx, a_e_lo, a_e_w2, a_e_wo]
  --> ⊢ (fun d j => 16384 * (Numerics.gO (Numerics.gA (T.wo j 3)) (T.wo j d) (T.lo d) (T.gx d (T.gn d)) + Numerics.gO (Numerics.gA (T.wo j 3)) (T.w2 j d) (T.lo d) (T.gx d (T.gn d)))) = fun d j => 16384 * (Numerics.gO (Numerics.gA (T.wo j 3)) (T.wo j d) (T.lo d) (T.gx d (T.gn d)) + Numerics.gO (Numerics.gA (T.wo j 3)) (T.w2 j d) (T.lo d) (T.gx d (T.gn d)))
  with_reducible rfl
theorem a_e_XL : Numerics.a_XL = T.XL := by
  delta Numerics.a_XL T.XL
  --> ⊢ (fun d i j => if Numerics.a_gn d < i then 0 else Numerics.gfl (min (Numerics.a_vl d j i (min (i + 1) (Numerics.a_gn d))) (Numerics.a_vl d j i (i - 1)) - 1e-9)) = fun d i j => if T.gn d < i then 0 else Numerics.gfl (min (T.vl d j i (min (i + 1) (T.gn d))) (T.vl d j i (i - 1)) - 1e-9)
  rewrite [a_e_gn, a_e_vl]
  --> ⊢ (fun d i j => …) = fun d i j => if T.gn d < i then 0 else Numerics.gfl (min (T.vl d j i (min (i + 1) (T.gn d))) (T.vl d j i (i - 1)) - 1e-9)
  with_reducible rfl
theorem a_e_XU : Numerics.a_XU = T.XU := by
  delta Numerics.a_XU T.XU
  --> ⊢ (fun d i j => if Numerics.a_gn d + 1 < i then 0 else Numerics.gfl ((if Numerics.a_gn d < i then Numerics.a_vo d j else max (Numerics.a_vu d j i (min (i + 1) (Numerics.a_gn d))) (Numerics.a_vu d j i (i - 1))) + 1e-9) + 1) = fun d i j => if T.gn d + 1 < i then 0 else Numerics.gfl ((if T.gn d < i then T.vo d j else max (T.vu d j i (min (i + 1) (T.gn d))) (T.vu d j i (i - 1))) + 1e-9) + 1
  rewrite [a_e_gn, a_e_vo, a_e_vu]
  --> ⊢ (fun d i j => …) = fun d i j => if T.gn d + 1 < i then 0 else Numerics.gfl ((if T.gn d < i then T.vo d j else max (T.vu d j i (min (i + 1) (T.gn d))) (T.vu d j i (i - 1))) + 1e-9) + 1
  with_reducible rfl
theorem a_e_bad : Numerics.a_bad = T.bad := by
  delta Numerics.a_bad T.bad
  rewrite [a_e_J, a_e_Ka, a_e_Kb, a_e_XL, a_e_XU, a_e_gn, a_e_nn, a_e_wb, a_e_wn, a_e_wp]
  with_reducible rfl
theorem a_e_ee : Numerics.a_ee = T.ee := by
  delta Numerics.a_ee T.ee
  --> ⊢ 1 - Numerics.a_tau - 14e-3 * (1 + Numerics.a_eta) - Numerics.a_eps = 1 - T.tau - 14e-3 * (1 + T.eta) - T.eps
  rewrite [a_e_eps, a_e_eta, a_e_tau]
  --> ⊢ 1 - T.tau - 14e-3 * (1 + T.eta) - T.eps = 1 - T.tau - 14e-3 * (1 + T.eta) - T.eps
  with_reducible rfl
theorem a_e_kk : Numerics.a_kk = T.kk := by
  delta Numerics.a_kk T.kk
  --> ⊢ 1 / (2 * Real.pi * Numerics.a_ee) = 1 / (2 * Real.pi * T.ee)
  rewrite [a_e_ee]
  --> ⊢ 1 / (2 * Real.pi * T.ee) = 1 / (2 * Real.pi * T.ee)
  with_reducible rfl
theorem a_e_wg : Numerics.a_wg = T.wg := by
  delta Numerics.a_wg T.wg
  --> ⊢ (fun i d => if d = 0 ∧ i % 2 = 1 ∨ d = 1 ∧ 2 ≤ i % 4 then -Numerics.a_wo (i / 4) d else Numerics.a_wo (i / 4) d) = fun i d => if d = 0 ∧ i % 2 = 1 ∨ d = 1 ∧ 2 ≤ i % 4 then -T.wo (i / 4) d else T.wo (i / 4) d
  rewrite [a_e_wo]
  --> ⊢ (fun i d => …) = fun i d => if d = 0 ∧ i % 2 = 1 ∨ d = 1 ∧ 2 ≤ i % 4 then -T.wo (i / 4) d else T.wo (i / 4) d
  with_reducible rfl
theorem a_e_wd : Numerics.a_wd = T.wd := by
  delta Numerics.a_wd T.wd
  --> ⊢ (fun i => Numerics.a_oc (i / 4) / Numerics.gI (Numerics.gA (Numerics.a_wg i 3))) = fun i => T.oc (i / 4) / Numerics.gI (Numerics.gA (T.wg i 3))
  rewrite [a_e_oc, a_e_wg]
  --> ⊢ (fun i => …) = fun i => T.oc (i / 4) / Numerics.gI (Numerics.gA (T.wg i 3))
  with_reducible rfl
theorem a_e_Cw : Numerics.a_Cw = T.Cw := by
  delta Numerics.a_Cw T.Cw
  --> ⊢ (fun a j => Numerics.gC (Numerics.gA (Numerics.a_ph a 3)) (Numerics.gA (Numerics.a_wg j 3)) (Numerics.gD (Numerics.a_ph a 0) (Numerics.a_ph a 1) (Numerics.a_ph a 2) (Numerics.a_wg j 0) (Numerics.a_wg j 1) (Numerics.a_wg j 2)) * Numerics.a_wd j) = fun a j => Numerics.gC (Numerics.gA (T.ph a 3)) (Numerics.gA (T.wg j 3)) (Numerics.gD (T.ph a 0) (T.ph a 1) (T.ph a 2) (T.wg j 0) (T.wg j 1) (T.wg j 2)) * T.wd j
  rewrite [a_e_ph, a_e_wd, a_e_wg]
  --> ⊢ (fun a j => …) = fun a j => Numerics.gC (Numerics.gA (T.ph a 3)) (Numerics.gA (T.wg j 3)) (Numerics.gD (T.ph a 0) (T.ph a 1) (T.ph a 2) (T.wg j 0) (T.wg j 1) (T.wg j 2)) * T.wd j
  with_reducible rfl
theorem a_e_Cp : Numerics.a_Cp = T.Cp := by
  delta Numerics.a_Cp T.Cp
  --> ⊢ (fun a b => Numerics.gC (Numerics.gA (Numerics.a_ph a 3)) (Numerics.gA (Numerics.a_ph b 3)) (Numerics.gD (Numerics.a_ph a 0) (Numerics.a_ph a 1) (Numerics.a_ph a 2) (Numerics.a_ph b 0) (Numerics.a_ph b 1) (Numerics.a_ph b 2))) = fun a b => Numerics.gC (Numerics.gA (T.ph a 3)) (Numerics.gA (T.ph b 3)) (Numerics.gD (T.ph a 0) (T.ph a 1) (T.ph a 2) (T.ph b 0) (T.ph b 1) (T.ph b 2))
  rewrite [a_e_ph]
  --> ⊢ (fun a b => …) = fun a b => Numerics.gC (Numerics.gA (T.ph a 3)) (Numerics.gA (T.ph b 3)) (Numerics.gD (T.ph a 0) (T.ph a 1) (T.ph a 2) (T.ph b 0) (T.ph b 1) (T.ph b 2))
  with_reducible rfl
theorem a_e_Bw : Numerics.a_Bw = T.Bw := by
  delta Numerics.a_Bw T.Bw
  --> ⊢ (fun a j => ∑ b ∈ Finset.range Numerics.a_M, Numerics.a_Bi a b * Numerics.a_Cw b j) = fun a j => ∑ b ∈ Finset.range T.M, T.Bi a b * T.Cw b j
  rewrite [a_e_Bi, a_e_Cw, a_e_M]
  --> ⊢ (fun a j => …) = fun a j => ∑ b ∈ Finset.range T.M, T.Bi a b * T.Cw b j
  with_reducible rfl
theorem a_e_Bv : Numerics.a_Bv = T.Bv := by
  delta Numerics.a_Bv T.Bv
  --> ⊢ (fun a j => 2 * Numerics.a_kk * Numerics.a_Cw a j - Numerics.a_kk * ∑ b ∈ Finset.range Numerics.a_M, Numerics.a_Cp a b * Numerics.a_Bw b j - 1 / Numerics.a_CC * Numerics.a_Bw a j) = fun a j => 2 * T.kk * T.Cw a j - T.kk * ∑ b ∈ Finset.range T.M, T.Cp a b * T.Bw b j - 1 / T.CC * T.Bw a j
  rewrite [a_e_Bw, a_e_CC, a_e_Cp, a_e_Cw, a_e_M, a_e_kk]
  --> ⊢ (fun a j => …) = fun a j => 2 * T.kk * T.Cw a j - T.kk * ∑ b ∈ Finset.range T.M, T.Cp a b * T.Bw b j - 1 / T.CC * T.Bw a j
  with_reducible rfl
theorem a_e_nx : Numerics.a_nx = T.nx := rfl
theorem a_e_ng : Numerics.a_ng = T.ng := rfl
theorem a_e_px : Numerics.a_px = T.px := rfl
theorem a_e_pg0 : Numerics.a_pg0 = T.pg0 := rfl
theorem a_e_sg0 : Numerics.a_sg0 = T.sg0 := rfl
theorem a_e_Cx : Numerics.a_Cx = T.Cx := rfl
theorem a_e_Cg : Numerics.a_Cg = T.Cg := rfl
theorem a_e_pg : Numerics.a_pg = T.pg := by
  delta Numerics.a_pg T.pg
  rewrite [a_e_M, a_e_pg0, a_e_ph]
  with_reducible rfl
theorem a_e_sg : Numerics.a_sg = T.sg := by
  delta Numerics.a_sg T.sg
  --> ⊢ (fun i => if i < Numerics.a_M then 6 else Numerics.a_sg0 i % 6) = fun i => if i < T.M then 6 else T.sg0 i % 6
  rewrite [a_e_M, a_e_sg0]
  --> ⊢ (fun i => if i < T.M then 6 else T.sg0 i % 6) = fun i => if i < T.M then 6 else T.sg0 i % 6
  with_reducible rfl
theorem a_e_uu : Numerics.a_uu = T.uu := by
  delta Numerics.a_uu T.uu
  --> ⊢ (fun l k d => Numerics.gM (Numerics.gA (Numerics.a_ug l 3)) (Numerics.a_ug l d) (Numerics.gA (Numerics.a_ug k 3)) (Numerics.a_ug k d)) = fun l k d => Numerics.gM (Numerics.gA (T.ug l 3)) (T.ug l d) (Numerics.gA (T.ug k 3)) (T.ug k d)
  rewrite [a_e_ug]
  --> ⊢ (fun l k d => …) = fun l k d => Numerics.gM (Numerics.gA (T.ug l 3)) (T.ug l d) (Numerics.gA (T.ug k 3)) (T.ug k d)
  with_reducible rfl
theorem a_e_uk : Numerics.a_uk = T.uk := by
  delta Numerics.a_uk T.uk
  rewrite [a_e_uc, a_e_ug]
  --> ⊢ (fun l k => T.uc l * Numerics.gK (Numerics.gA (T.ug l 3)) (Numerics.gA (T.ug k 3)) (Numerics.gD (T.ug l 0) (T.ug l 1) (T.ug l 2) (T.ug k 0) (T.ug k 1) (T.ug k 2)) * T.uc k) = fun l k => T.uc l * Numerics.gK (Numerics.gA (T.ug l 3)) (Numerics.gA (T.ug k 3)) (Numerics.gD (T.ug l 0) (T.ug l 1) (T.ug l 2) (T.ug k 0) (T.ug k 1) (T.ug k 2)) * T.uc k
  with_reducible rfl
theorem a_e_UI : Numerics.a_UI = T.UI := by
  delta Numerics.a_UI T.UI
  rewrite [a_e_ka, a_e_uc, a_e_ug]
  with_reducible rfl
theorem a_e_UU : Numerics.a_UU = T.UU := by
  delta Numerics.a_UU T.UU
  rewrite [a_e_ug, a_e_uk, a_e_uu]
  with_reducible rfl
theorem a_e_VV : Numerics.a_VV = T.VV := by
  delta Numerics.a_VV T.VV
  rewrite [a_e_UI, a_e_UU, a_e_eta, a_e_etb, a_e_ka, a_e_nu]
  with_reducible rfl
theorem a_e_aI : Numerics.a_aI = T.aI := by
  delta Numerics.a_aI T.aI
  rewrite [a_e_UI, a_e_eta, a_e_etb]
  with_reducible rfl
theorem a_e_bI : Numerics.a_bI = T.bI := by
  delta Numerics.a_bI T.bI
  rewrite [a_e_eta, a_e_etb, a_e_nu]
  with_reducible rfl
theorem a_e_kxx : Numerics.a_kxx = T.kxx := by
  delta Numerics.a_kxx T.kxx
  rewrite [a_e_VV, a_e_px, a_e_tau]
  with_reducible rfl
theorem a_e_kgg : Numerics.a_kgg = T.kgg := by
  delta Numerics.a_kgg T.kgg
  rewrite [a_e_bI, a_e_pg, a_e_sg, a_e_tau]
  with_reducible rfl
theorem a_e_Kxx : Numerics.a_Kxx = T.Kxx := by
  delta Numerics.a_Kxx T.Kxx
  --> ⊢ (fun i j => if j < i then 2 * Numerics.a_kxx i j else if i = j then Numerics.a_kxx i j else 0) = fun i j => if j < i then 2 * T.kxx i j else if i = j then T.kxx i j else 0
  rewrite [a_e_kxx]
  --> ⊢ (fun i j => …) = fun i j => if j < i then 2 * T.kxx i j else if i = j then T.kxx i j else 0
  with_reducible rfl
theorem a_e_Kgg : Numerics.a_Kgg = T.Kgg := by
  delta Numerics.a_Kgg T.Kgg
  rewrite [a_e_kgg]
  with_reducible rfl
theorem a_e_Kxg : Numerics.a_Kxg = T.Kxg := by
  delta Numerics.a_Kxg T.Kxg
  rewrite [a_e_aI, a_e_pg, a_e_px, a_e_sg, a_e_tau]
  with_reducible rfl
theorem a_e_Hxx : Numerics.a_Hxx = T.Hxx := by
  delta Numerics.a_Hxx T.Hxx
  rewrite [a_e_Cx, a_e_Kxx, a_e_nx]
  with_reducible rfl
theorem a_e_Hxg : Numerics.a_Hxg = T.Hxg := by
  delta Numerics.a_Hxg T.Hxg
  rewrite [a_e_Cg, a_e_Kxg, a_e_ng]
  with_reducible rfl
theorem a_e_Hgg : Numerics.a_Hgg = T.Hgg := by
  delta Numerics.a_Hgg T.Hgg
  rewrite [a_e_Cg, a_e_Kgg, a_e_ng]
  with_reducible rfl
theorem a_e_Spx : Numerics.a_Spx = T.Spx := by
  delta Numerics.a_Spx T.Spx
  --> ⊢ (fun a i => Numerics.gS (Numerics.gA (Numerics.a_ph a 3)) (Numerics.gA (Numerics.a_px i 3)) (Numerics.gD (Numerics.a_ph a 0) (Numerics.a_ph a 1) (Numerics.a_ph a 2) (Numerics.a_px i 0) (Numerics.a_px i 1) (Numerics.a_px i 2))) = fun a i => Numerics.gS (Numerics.gA (T.ph a 3)) (Numerics.gA (T.px i 3)) (Numerics.gD (T.ph a 0) (T.ph a 1) (T.ph a 2) (T.px i 0) (T.px i 1) (T.px i 2))
  rewrite [a_e_ph, a_e_px]
  --> ⊢ (fun a i => …) = fun a i => Numerics.gS (Numerics.gA (T.ph a 3)) (Numerics.gA (T.px i 3)) (Numerics.gD (T.ph a 0) (T.ph a 1) (T.ph a 2) (T.px i 0) (T.px i 1) (T.px i 2))
  with_reducible rfl
theorem a_e_Em : Numerics.a_Em = T.Em := by
  delta Numerics.a_Em T.Em
  rewrite [a_e_Cx, a_e_Spx, a_e_nx]
  with_reducible rfl
theorem a_e_FF : Numerics.a_FF = T.FF := by
  delta Numerics.a_FF T.FF
  rewrite [a_e_CC, a_e_Cg, a_e_Cx, a_e_Em, a_e_Hgg, a_e_Hxg, a_e_Hxx, a_e_M, a_e_ng, a_e_nx]
  with_reducible rfl
theorem a_e_N : Numerics.a_N = T.N := rfl
theorem a_e_md : Numerics.a_md = T.md := rfl
theorem a_e_no : Numerics.a_no = T.no := rfl
theorem a_e_om : Numerics.a_om = T.om := rfl
theorem a_e_oa : Numerics.a_oa = T.oa := rfl
theorem a_e_p1 : Numerics.a_p1 = T.p1 := rfl
theorem a_e_p2 : Numerics.a_p2 = T.p2 := rfl
theorem a_e_sm : Numerics.a_sm = T.sm := rfl
theorem a_e_ob : Numerics.a_ob = T.ob := rfl
theorem a_e_c1 : Numerics.a_c1 = T.c1 := rfl
theorem a_e_c2 : Numerics.a_c2 = T.c2 := rfl
theorem a_e_nc : Numerics.a_nc = T.nc := rfl
theorem a_e_fx : Numerics.a_fx = T.fx := rfl
theorem a_e_ir : Numerics.a_ir = T.ir := rfl
theorem a_e_bn : Numerics.a_bn = T.bn := rfl
theorem a_e_bm : Numerics.a_bm = T.bm := rfl
theorem a_e_bp : Numerics.a_bp = T.bp := rfl
theorem a_e_bq : Numerics.a_bq = T.bq := rfl
theorem a_e_ix : Numerics.a_ix = T.ix := rfl
theorem a_e_sc : Numerics.a_sc = T.sc := rfl
theorem a_e_si : Numerics.a_si = T.si := rfl
theorem a_e_sv : Numerics.a_sv = T.sv := rfl
theorem a_e_mc : Numerics.a_mc = T.mc := rfl
theorem a_e_mi : Numerics.a_mi = T.mi := rfl
theorem a_e_mo : Numerics.a_mo = T.mo := rfl
theorem a_e_tr : Numerics.a_tr = T.tr := by
  delta Numerics.a_tr T.tr
  --> ⊢ (fun i j => max i j * (max i j + 1) / 2 + min i j) = fun i j => max i j * (max i j + 1) / 2 + min i j
  with_reducible rfl
theorem a_e_hh : Numerics.a_hh = T.hh := by
  delta Numerics.a_hh T.hh
  rewrite [a_e_ir]
  with_reducible rfl
theorem a_e_sa : Numerics.a_sa = T.sa := by
  delta Numerics.a_sa T.sa
  rewrite [a_e_sc, a_e_si, a_e_sv]
  with_reducible rfl
theorem a_e_AA : Numerics.a_AA = T.AA := by
  delta Numerics.a_AA T.AA
  --> ⊢ (fun p i => ∑ k ∈ Finset.range (Numerics.a_mc p), Numerics.a_mo p k * Numerics.a_sa (Numerics.a_mi p k) i) = fun p i => ∑ k ∈ Finset.range (T.mc p), T.mo p k * T.sa (T.mi p k) i
  rewrite [a_e_mc, a_e_mi, a_e_mo, a_e_sa]
  --> ⊢ (fun p i => …) = fun p i => ∑ k ∈ Finset.range (T.mc p), T.mo p k * T.sa (T.mi p k) i
  with_reducible rfl
theorem a_e_Sp : Numerics.a_Sp = T.Sp := by
  delta Numerics.a_Sp T.Sp
  rewrite [a_e_ph]
  with_reducible rfl
theorem a_e_SA : Numerics.a_SA = T.SA := by
  delta Numerics.a_SA T.SA
  rewrite [a_e_AA, a_e_M, a_e_Sp]
  with_reducible rfl
theorem a_e_SS : Numerics.a_SS = T.SS := by
  delta Numerics.a_SS T.SS
  rewrite [a_e_AA, a_e_M, a_e_SA]
  with_reducible rfl
theorem a_e_kw : Numerics.a_kw = T.kw := by
  delta Numerics.a_kw T.kw
  rewrite [a_e_no, a_e_oa, a_e_om]
  with_reducible rfl
theorem a_e_kern : Numerics.a_kern = T.kern := by
  delta Numerics.a_kern T.kern
  rewrite [a_e_kw, a_e_md]
  with_reducible rfl
theorem a_e_Pc : Numerics.a_Pc = T.Pc := by
  delta Numerics.a_Pc T.Pc
  rewrite [a_e_ph]
  with_reducible rfl
theorem a_e_Pa : Numerics.a_Pa = T.Pa := by
  delta Numerics.a_Pa T.Pa
  rewrite [a_e_ph]
  with_reducible rfl
theorem a_e_Pk : Numerics.a_Pk = T.Pk := by
  delta Numerics.a_Pk T.Pk
  rewrite [a_e_ph]
  with_reducible rfl
theorem a_e_I4 : Numerics.a_I4 = T.I4 := by
  delta Numerics.a_I4 T.I4
  --> ⊢ (fun i j k l => Numerics.a_Pk i j * Numerics.a_Pk k l * Numerics.a_kern (Numerics.a_Pa i j) (Numerics.a_Pa k l) (Numerics.gD (Numerics.a_Pc i j 0) (Numerics.a_Pc i j 1) (Numerics.a_Pc i j 2) (Numerics.a_Pc k l 0) (Numerics.a_Pc k l 1) (Numerics.a_Pc k l 2))) = fun i j k l => T.Pk i j * T.Pk k l * T.kern (T.Pa i j) (T.Pa k l) (Numerics.gD (T.Pc i j 0) (T.Pc i j 1) (T.Pc i j 2) (T.Pc k l 0) (T.Pc k l 1) (T.Pc k l 2))
  rewrite [a_e_Pa, a_e_Pc, a_e_Pk, a_e_kern]
  --> ⊢ (fun i j k l => …) = fun i j k l => T.Pk i j * T.Pk k l * T.kern (T.Pa i j) (T.Pa k l) (Numerics.gD (T.Pc i j 0) (T.Pc i j 1) (T.Pc i j 2) (T.Pc k l 0) (T.Pc k l 1) (T.Pc k l 2))
  with_reducible rfl
theorem a_e_J0 : Numerics.a_J0 = T.J0 := by
  delta Numerics.a_J0 T.J0
  --> ⊢ (fun c Q => if Numerics.a_ob (Numerics.a_p1 Q) (Numerics.a_p2 Q) ≤ c then Numerics.a_I4 (Numerics.a_c1 c) (Numerics.a_c2 c) (Numerics.a_p1 Q) (Numerics.a_p2 Q) else 0) = fun c Q => if T.ob (T.p1 Q) (T.p2 Q) ≤ c then T.I4 (T.c1 c) (T.c2 c) (T.p1 Q) (T.p2 Q) else 0
  rewrite [a_e_I4, a_e_c1, a_e_c2, a_e_ob, a_e_p1, a_e_p2]
  --> ⊢ (fun c Q => …) = fun c Q => if T.ob (T.p1 Q) (T.p2 Q) ≤ c then T.I4 (T.c1 c) (T.c2 c) (T.p1 Q) (T.p2 Q) else 0
  with_reducible rfl
theorem a_e_J1 : Numerics.a_J1 = T.J1 := by
  delta Numerics.a_J1 T.J1
  --> ⊢ (fun i j k l c Q => if Numerics.a_c1 c = i ∧ Numerics.a_c2 c = j ∧ Numerics.a_p1 Q = k ∧ Numerics.a_p2 Q = l ∧ Numerics.a_ob k l ≤ c then Numerics.a_J0 c Q else Numerics.a_I4 i j k l) = fun i j k l c Q => if T.c1 c = i ∧ T.c2 c = j ∧ T.p1 Q = k ∧ T.p2 Q = l ∧ T.ob k l ≤ c then T.J0 c Q else T.I4 i j k l
  rewrite [a_e_I4, a_e_J0, a_e_c1, a_e_c2, a_e_ob, a_e_p1, a_e_p2]
  --> ⊢ (fun i j k l c Q => …) = fun i j k l c Q => if T.c1 c = i ∧ T.c2 c = j ∧ T.p1 Q = k ∧ T.p2 Q = l ∧ T.ob k l ≤ c then T.J0 c Q else T.I4 i j k l
  with_reducible rfl
theorem a_e_J2 : Numerics.a_J2 = T.J2 := by
  delta Numerics.a_J2 T.J2
  rewrite [a_e_J1, a_e_ob, a_e_tr]
  with_reducible rfl
theorem a_e_J3 : Numerics.a_J3 = T.J3 := by
  delta Numerics.a_J3 T.J3
  rewrite [a_e_J2, a_e_fx, a_e_sm]
  with_reducible rfl
theorem a_e_J4 : Numerics.a_J4 = T.J4 := by
  delta Numerics.a_J4 T.J4
  rewrite [a_e_J3, a_e_fx, a_e_sm]
  with_reducible rfl
theorem a_e_J5 : Numerics.a_J5 = T.J5 := by
  delta Numerics.a_J5 T.J5
  rewrite [a_e_J4, a_e_ob]
  with_reducible rfl
theorem a_e_J6 : Numerics.a_J6 = T.J6 := by
  delta Numerics.a_J6 T.J6
  rewrite [a_e_J5, a_e_sc, a_e_si, a_e_sv]
  with_reducible rfl
theorem a_e_hP : Numerics.a_hP = T.hP := by
  delta Numerics.a_hP T.hP
  rewrite [a_e_hh, a_e_p1, a_e_p2]
  with_reducible rfl
theorem a_e_E0 : Numerics.a_E0 = T.E0 := by
  delta Numerics.a_E0 T.E0
  --> ⊢ (fun P i => if i < Numerics.a_bn (Numerics.a_hP P) then Numerics.a_J6 (Numerics.a_p1 P) (Numerics.a_p2 P) (Numerics.a_bp (Numerics.a_hP P) i) (Numerics.a_bq (Numerics.a_hP P) i) else 0) = fun P i => if i < T.bn (T.hP P) then T.J6 (T.p1 P) (T.p2 P) (T.bp (T.hP P) i) (T.bq (T.hP P) i) else 0
  rewrite [a_e_J6, a_e_bn, a_e_bp, a_e_bq, a_e_hP, a_e_p1, a_e_p2]
  --> ⊢ (fun P i => …) = fun P i => if i < T.bn (T.hP P) then T.J6 (T.p1 P) (T.p2 P) (T.bp (T.hP P) i) (T.bq (T.hP P) i) else 0
  with_reducible rfl
theorem a_e_E1 : Numerics.a_E1 = T.E1 := by
  delta Numerics.a_E1 T.E1
  rewrite [a_e_E0, a_e_bn, a_e_hh, a_e_ir, a_e_mc, a_e_mi, a_e_mo, a_e_tr]
  --> ⊢ (fun b p i => if i < T.bn (T.hh p b) ∧ T.ir 0 b + 2 * T.ir 1 b ≤ T.ir 0 p + 2 * T.ir 1 p then ∑ k ∈ Finset.range (T.mc p), T.mo p k * T.E0 (T.tr (T.mi p k) b) i else 0) = fun b p i => if i < T.bn (T.hh p b) ∧ T.ir 0 b + 2 * T.ir 1 b ≤ T.ir 0 p + 2 * T.ir 1 p then ∑ k ∈ Finset.range (T.mc p), T.mo p k * T.E0 (T.tr (T.mi p k) b) i else 0
  with_reducible rfl
theorem a_e_H2 : Numerics.a_H2 = T.H2 := by
  delta Numerics.a_H2 T.H2
  --> ⊢ (fun p q j => ∑ k ∈ Finset.range (Numerics.a_mc q), Numerics.a_mo q k * Numerics.a_E1 (Numerics.a_mi q k) p j) = fun p q j => ∑ k ∈ Finset.range (T.mc q), T.mo q k * T.E1 (T.mi q k) p j
  rewrite [a_e_E1, a_e_mc, a_e_mi, a_e_mo]
  --> ⊢ (fun p q j => …) = fun p q j => ∑ k ∈ Finset.range (T.mc q), T.mo q k * T.E1 (T.mi q k) p j
  with_reducible rfl
theorem a_e_E2 : Numerics.a_E2 = T.E2 := by
  delta Numerics.a_E2 T.E2
  --> ⊢ (fun P i => if i < Numerics.a_bn (Numerics.a_hP P) then Numerics.a_H2 (Numerics.a_bp (Numerics.a_hP P) i) (Numerics.a_bq (Numerics.a_hP P) i) (Numerics.a_ix (Numerics.a_p1 P) (Numerics.a_p2 P)) else 0) = fun P i => if i < T.bn (T.hP P) then T.H2 (T.bp (T.hP P) i) (T.bq (T.hP P) i) (T.ix (T.p1 P) (T.p2 P)) else 0
  rewrite [a_e_H2, a_e_bn, a_e_bp, a_e_bq, a_e_hP, a_e_ix, a_e_p1, a_e_p2]
  --> ⊢ (fun P i => …) = fun P i => if i < T.bn (T.hP P) then T.H2 (T.bp (T.hP P) i) (T.bq (T.hP P) i) (T.ix (T.p1 P) (T.p2 P)) else 0
  with_reducible rfl
theorem a_e_E3 : Numerics.a_E3 = T.E3 := …  -- left out, as it's much like another proof
theorem a_e_H4 : Numerics.a_H4 = T.H4 := by
  delta Numerics.a_H4 T.H4
  rewrite [a_e_E3, a_e_mc, a_e_mi, a_e_mo]
  with_reducible rfl
theorem a_e_E4 : Numerics.a_E4 = T.E4 := …  -- left out, as it's much like another proof
theorem a_e_RR : Numerics.a_RR = T.RR := by
  delta Numerics.a_RR T.RR
  rewrite [a_e_E4, a_e_hh, a_e_ix, a_e_tr]
  with_reducible rfl
theorem a_e_rk : Numerics.a_rk = T.rk := rfl
theorem a_e_Xh : Numerics.a_Xh = T.Xh := rfl
theorem a_e_Xl : Numerics.a_Xl = T.Xl := rfl
theorem a_e_rm : Numerics.a_rm = T.rm := rfl
theorem a_e_xs : Numerics.a_xs = T.xs := rfl
theorem a_e_x0 : Numerics.a_x0 = T.x0 := rfl
theorem a_e_jx : Numerics.a_jx = T.jx := rfl
theorem a_e_jp : Numerics.a_jp = T.jp := rfl
theorem a_e_jq : Numerics.a_jq = T.jq := rfl
theorem a_e_jn : Numerics.a_jn = T.jn := rfl
theorem a_e_LL : Numerics.a_LL = T.LL := rfl
theorem a_e_sR : Numerics.a_sR = T.sR := rfl
theorem a_e_sY : Numerics.a_sY = T.sY := rfl
theorem a_e_sP : Numerics.a_sP = T.sP := rfl
theorem a_e_XN : Numerics.a_XN = T.XN := by
  delta Numerics.a_XN T.XN
  rewrite [a_e_Xh, a_e_Xl]
  with_reducible rfl
theorem a_e_Xs : Numerics.a_Xs = T.Xs := by
  delta Numerics.a_Xs T.Xs
  rewrite [a_e_XN, a_e_hh, a_e_rk]
  with_reducible rfl
theorem a_e_Xd : Numerics.a_Xd = T.Xd := by
  delta Numerics.a_Xd T.Xd
  rewrite [a_e_XN, a_e_hh, a_e_rk]
  with_reducible rfl
theorem a_e_DD : Numerics.a_DD = T.DD := by
  delta Numerics.a_DD T.DD
  --> ⊢ (fun p q g j => if j < Numerics.a_jn (Numerics.a_hh p q) then Numerics.a_Xd g p q (Numerics.a_jp (Numerics.a_hh p q) j) (Numerics.a_jq (Numerics.a_hh p q) j) else 0) = fun p q g j => if j < T.jn (T.hh p q) then T.Xd g p q (T.jp (T.hh p q) j) (T.jq (T.hh p q) j) else 0
  rewrite [a_e_Xd, a_e_hh, a_e_jn, a_e_jp, a_e_jq]
  --> ⊢ (fun p q g j => …) = fun p q g j => if j < T.jn (T.hh p q) then T.Xd g p q (T.jp (T.hh p q) j) (T.jq (T.hh p q) j) else 0
  with_reducible rfl
theorem a_e_GR : Numerics.a_GR = T.GR := by
  delta Numerics.a_GR T.GR
  rewrite [a_e_DD, a_e_Xs, a_e_hh, a_e_jx]
  with_reducible rfl
theorem a_e_La : Numerics.a_La = T.La := by
  delta Numerics.a_La T.La
  rewrite [a_e_LL, a_e_N, a_e_hh]
  with_reducible rfl
theorem a_e_x2 : Numerics.a_x2 = T.x2 := by
  delta Numerics.a_x2 T.x2
  rewrite [a_e_xs]
  with_reducible rfl
theorem a_e_W4 : Numerics.a_W4 = T.W4 := by
  delta Numerics.a_W4 T.W4
  rewrite [a_e_GR, a_e_La, a_e_x2]
  with_reducible rfl
theorem a_e_hG : Numerics.a_hG = T.hG := by
  delta Numerics.a_hG T.hG
  rewrite [a_e_GR, a_e_N, a_e_SS, a_e_hh]
  with_reducible rfl
theorem a_e_hQ : Numerics.a_hQ = T.hQ := by
  delta Numerics.a_hQ T.hQ
  rewrite [a_e_GR, a_e_N, a_e_SS, a_e_hh]
  with_reducible rfl
theorem a_e_LS : Numerics.a_LS = T.LS := by
  delta Numerics.a_LS T.LS
  rewrite [a_e_La, a_e_N, a_e_SS]
  with_reducible rfl
theorem a_e_tL : Numerics.a_tL = T.tL := by
  delta Numerics.a_tL T.tL
  rewrite [a_e_La, a_e_N, a_e_SS]
  with_reducible rfl
theorem a_e_h1 : Numerics.a_h1 = T.h1 := by
  delta Numerics.a_h1 T.h1
  rewrite [a_e_LS, a_e_La, a_e_XN, a_e_hG, a_e_hQ, a_e_hh, a_e_rk, a_e_tL, a_e_x0, a_e_x2]
  with_reducible rfl
theorem a_e_c0 : Numerics.a_c0 = T.c0 := by
  delta Numerics.a_c0 T.c0
  rewrite [a_e_LS, a_e_La, a_e_N, a_e_SS, a_e_hQ, a_e_rk, a_e_tL, a_e_x0, a_e_x2]
  with_reducible rfl
theorem a_e_Y4 : Numerics.a_Y4 = T.Y4 := by
  delta Numerics.a_Y4 T.Y4
  rewrite [a_e_W4]
  with_reducible rfl
theorem a_e_cw : Numerics.a_cw = T.cw := by
  delta Numerics.a_cw T.cw
  --> ⊢ (fun p q => if p = q then √(1 / 2) else 1) = fun p q => if p = q then √(1 / 2) else 1
  with_reducible rfl
theorem a_e_pm : Numerics.a_pm = T.pm := by
  delta Numerics.a_pm T.pm
  --> ⊢ (fun e x y => if e = 0 then x + y else x - y) = fun e x y => if e = 0 then x + y else x - y
  with_reducible rfl
theorem a_e_Yb : Numerics.a_Yb = T.Yb := by
  delta Numerics.a_Yb T.Yb
  rewrite [a_e_Y4, a_e_cw, a_e_pm]
  with_reducible rfl
theorem a_e_Rb : Numerics.a_Rb = T.Rb := by
  delta Numerics.a_Rb T.Rb
  rewrite [a_e_RR, a_e_cw, a_e_pm]
  with_reducible rfl
theorem a_e_f1 : Numerics.a_f1 = T.f1 := by
  delta Numerics.a_f1 T.f1
  --> ⊢ (fun w n b => if ↑(n + b) ≤ w then n + b else n) = fun w n b => if ↑(n + b) ≤ w then n + b else n
  with_reducible rfl
theorem a_e_f2 : Numerics.a_f2 = T.f2 := by
  delta Numerics.a_f2 T.f2
  rewrite [a_e_f1]
  with_reducible rfl
theorem a_e_f3 : Numerics.a_f3 = T.f3 := by
  delta Numerics.a_f3 T.f3
  rewrite [a_e_f2]
  with_reducible rfl
theorem a_e_f4 : Numerics.a_f4 = T.f4 := by
  delta Numerics.a_f4 T.f4
  with_reducible rfl
theorem a_e_f5 : Numerics.a_f5 = T.f5 := by
  delta Numerics.a_f5 T.f5
  rewrite [a_e_f3, a_e_f4]
  with_reducible rfl
theorem a_e_fo : Numerics.a_fo = T.fo := by
  delta Numerics.a_fo T.fo
  --> ⊢ 2147483648.5001234567 = 2147483648.5001234567
  with_reducible rfl
theorem a_e_un : Numerics.a_un = T.un := by
  delta Numerics.a_un T.un
  --> ⊢ (fun a k => if k % 2 = 0 then a % 4294967296 else a / 4294967296) = fun a k => if k % 2 = 0 then a % 4294967296 else a / 4294967296
  with_reducible rfl
theorem a_e_dp : Numerics.a_dp = T.dp := by
  delta Numerics.a_dp T.dp
  --> ⊢ (fun a b => a % 4294967296 * (b % 4294967296) / 4096 + a / 4294967296 * (b / 4294967296) / 4096) = fun a b => a % 4294967296 * (b % 4294967296) / 4096 + a / 4294967296 * (b / 4294967296) / 4096
  with_reducible rfl
theorem a_e_dv : Numerics.a_dv = T.dv := by
  delta Numerics.a_dv T.dv
  with_reducible rfl
theorem a_e_dR : Numerics.a_dR = T.dR := by
  delta Numerics.a_dR T.dR
  rewrite [a_e_bn, a_e_sR]
  with_reducible rfl
theorem a_e_dP : Numerics.a_dP = T.dP := by
  delta Numerics.a_dP T.dP
  rewrite [a_e_bn, a_e_sP, a_e_sR, a_e_sY]
  with_reducible rfl
theorem a_e_dY : Numerics.a_dY = T.dY := by
  delta Numerics.a_dY T.dY
  rewrite [a_e_bn, a_e_dP, a_e_sY]
  with_reducible rfl
theorem a_e_dK : Numerics.a_dK = T.dK := by
  delta Numerics.a_dK T.dK
  rewrite [a_e_bn, a_e_dP, a_e_sP, a_e_sR]
  with_reducible rfl
theorem a_e_Rv : Numerics.a_Rv = T.Rv := by
  delta Numerics.a_Rv T.Rv
  rewrite [a_e_Rb, a_e_bp, a_e_bq, a_e_dR]
  with_reducible rfl
theorem a_e_Rn : Numerics.a_Rn = T.Rn := by
  delta Numerics.a_Rn T.Rn
  --> ⊢ (fun h e i j => if i < Numerics.a_bn h ∧ j < Numerics.a_bn h then Numerics.a_f5 (Numerics.a_Rv h e i j / Numerics.a_sR + Numerics.a_fo) else 0) = fun h e i j => if i < T.bn h ∧ j < T.bn h then T.f5 (T.Rv h e i j / T.sR + T.fo) else 0
  rewrite [a_e_Rv, a_e_bn, a_e_f5, a_e_fo, a_e_sR]
  --> ⊢ (fun h e i j => …) = fun h e i j => if i < T.bn h ∧ j < T.bn h then T.f5 (T.Rv h e i j / T.sR + T.fo) else 0
  with_reducible rfl
theorem a_e_RN : Numerics.a_RN = T.RN := by
  delta Numerics.a_RN T.RN
  rewrite [a_e_Rn]
  with_reducible rfl
theorem a_e_RS : Numerics.a_RS = T.RS := by
  delta Numerics.a_RS T.RS
  rewrite [a_e_RN, a_e_bn, a_e_un]
  with_reducible rfl
theorem a_e_Yv : Numerics.a_Yv = T.Yv := by
  delta Numerics.a_Yv T.Yv
  rewrite [a_e_Yb, a_e_bp, a_e_bq, a_e_dY]
  with_reducible rfl
theorem a_e_Yn : Numerics.a_Yn = T.Yn := by
  delta Numerics.a_Yn T.Yn
  --> ⊢ (fun h e i j => if i < Numerics.a_bn h ∧ j < Numerics.a_bn h then Numerics.a_f5 (Numerics.a_Yv h e i j / Numerics.a_sY + Numerics.a_fo) else 0) = fun h e i j => if i < T.bn h ∧ j < T.bn h then T.f5 (T.Yv h e i j / T.sY + T.fo) else 0
  rewrite [a_e_Yv, a_e_bn, a_e_f5, a_e_fo, a_e_sY]
  --> ⊢ (fun h e i j => …) = fun h e i j => if i < T.bn h ∧ j < T.bn h then T.f5 (T.Yv h e i j / T.sY + T.fo) else 0
  with_reducible rfl
theorem a_e_YN : Numerics.a_YN = T.YN := by
  delta Numerics.a_YN T.YN
  rewrite [a_e_Yn]
  with_reducible rfl
theorem a_e_YS : Numerics.a_YS = T.YS := by
  delta Numerics.a_YS T.YS
  rewrite [a_e_YN, a_e_bn, a_e_un]
  with_reducible rfl
theorem a_e_Pv : Numerics.a_Pv = T.Pv := by
  delta Numerics.a_Pv T.Pv
  --> ⊢ (fun h e i j => Numerics.a_sR * Numerics.a_sY * Numerics.a_dv (Numerics.a_bn h) (∑ k ∈ Finset.range ((Numerics.a_bn h + 1) / 2), Numerics.a_dp (Numerics.a_RN h e i k) (Numerics.a_YN h e j k)) (Numerics.a_RS h e i) (Numerics.a_YS h e j)) = fun h e i j => T.sR * T.sY * T.dv (T.bn h) (∑ k ∈ Finset.range ((T.bn h + 1) / 2), T.dp (T.RN h e i k) (T.YN h e j k)) (T.RS h e i) (T.YS h e j)
  rewrite [a_e_RN, a_e_RS, a_e_YN, a_e_YS, a_e_bn, a_e_dp, a_e_dv, a_e_sR, a_e_sY]
  --> ⊢ (fun h e i j => …) = fun h e i j => T.sR * T.sY * T.dv (T.bn h) (∑ k ∈ Finset.range ((T.bn h + 1) / 2), T.dp (T.RN h e i k) (T.YN h e j k)) (T.RS h e i) (T.YS h e j)
  with_reducible rfl
theorem a_e_Pn : Numerics.a_Pn = T.Pn := by
  delta Numerics.a_Pn T.Pn
  --> ⊢ (fun h e i j => if i < Numerics.a_bn h ∧ j < Numerics.a_bn h then Numerics.a_f5 (Numerics.a_Pv h e i j / Numerics.a_sP + Numerics.a_fo) else 0) = fun h e i j => if i < T.bn h ∧ j < T.bn h then T.f5 (T.Pv h e i j / T.sP + T.fo) else 0
  rewrite [a_e_Pv, a_e_bn, a_e_f5, a_e_fo, a_e_sP]
  --> ⊢ (fun h e i j => …) = fun h e i j => if i < T.bn h ∧ j < T.bn h then T.f5 (T.Pv h e i j / T.sP + T.fo) else 0
  with_reducible rfl
theorem a_e_PN : Numerics.a_PN = T.PN := by
  delta Numerics.a_PN T.PN
  rewrite [a_e_Pn]
  with_reducible rfl
theorem a_e_PS : Numerics.a_PS = T.PS := by
  delta Numerics.a_PS T.PS
  rewrite [a_e_PN, a_e_bn, a_e_un]
  with_reducible rfl
theorem a_e_KD : Numerics.a_KD = T.KD := by
  delta Numerics.a_KD T.KD
  rewrite [a_e_PN, a_e_RN, a_e_bn, a_e_dp]
  with_reducible rfl
theorem a_e_Kv : Numerics.a_Kv = T.Kv := by
  delta Numerics.a_Kv T.Kv
  rewrite [a_e_KD, a_e_PS, a_e_RN, a_e_RS, a_e_bn, a_e_dK, a_e_dv, a_e_sP, a_e_sR, a_e_un]
  --> ⊢ (fun h e i j => T.sR * (↑(T.un (T.RN h e i (j / 2)) j) - 2147483648) - T.sR * T.sP * T.dv (T.bn h) (T.KD h e i j) (T.RS h e i) (T.PS h e j) - if i = j then T.dK h else 0) = fun h e i j => T.sR * (↑(T.un (T.RN h e i (j / 2)) j) - 2147483648) - T.sR * T.sP * T.dv (T.bn h) (T.KD h e i j) (T.RS h e i) (T.PS h e j) - if i = j then T.dK h else 0
  with_reducible rfl
theorem a_e_cc : Numerics.a_cc = T.cc := rfl
theorem a_e_L : Numerics.a_L = T.L := rfl
theorem a_e_wL : Numerics.a_wL = T.wL := by
  delta Numerics.a_wL T.wL
  rewrite [a_e_wa, a_e_wc]
  with_reducible rfl
theorem a_e_ol : Numerics.a_ol = T.ol := by
  delta Numerics.a_ol T.ol
  rewrite [a_e_no, a_e_oa, a_e_om]
  with_reducible rfl
theorem a_e_ot : Numerics.a_ot = T.ot := by
  delta Numerics.a_ot T.ot
  rewrite [a_e_no, a_e_oa, a_e_om]
  with_reducible rfl
theorem a_e_K0 : Numerics.a_K0 = T.K0 := by
  delta Numerics.a_K0 T.K0
  rewrite [a_e_cc, a_e_qp, a_e_qq, a_e_t, a_e_wL]
  --> ⊢ Numerics.Vn T.t - 91 * T.cc - 7 * T.wL 0 - (∑ a ∈ Finset.range 6, ∑ b ∈ Finset.range 6, T.qq a * T.wL (Numerics.gD (T.qp a 0) (T.qp a 1) (T.qp a 2) (T.qp b 0) (T.qp b 1) (T.qp b 2)) * T.qq b) / 2 = Numerics.Vn T.t - 91 * T.cc - 7 * T.wL 0 - (∑ a ∈ Finset.range 6, ∑ b ∈ Finset.range 6, T.qq a * T.wL (Numerics.gD (T.qp a 0) (T.qp a 1) (T.qp a 2) (T.qp b 0) (T.qp b 1) (T.qp b 2)) * T.qq b) / 2
  with_reducible rfl
theorem a_e_HA : Numerics.a_HA = T.HA := by
  delta Numerics.a_HA T.HA
  rewrite [a_e_AA, a_e_N, a_e_h1]
  with_reducible rfl
theorem a_low (g : Gr.Facts) (h : Ia.Facts) : Numerics.a_L ≤ curve Numerics.a_t := by
  delta Ia.Facts at h
  rewrite [a_e_AA, a_e_Bv, a_e_Bw, a_e_CC, a_e_FF, a_e_HA, a_e_J, a_e_K0, a_e_Ka, a_e_Kb, a_e_Kv, a_e_L, a_e_M, a_e_N, a_e_PN, a_e_RN, a_e_SS, a_e_XL, a_e_XU, a_e_YN, a_e_bad, a_e_bn, a_e_bp, a_e_bq, a_e_c0, a_e_cc, a_e_ee, a_e_eps, a_e_eta, a_e_etb, a_e_gn, a_e_gx, a_e_hh, a_e_ir, a_e_ix, a_e_jn, a_e_jp, a_e_jq, a_e_jx, a_e_ka, a_e_kk, a_e_lo, a_e_mc, a_e_md, a_e_mi, a_e_ng, a_e_nn, a_e_no, a_e_oa, a_e_oc, a_e_ol, a_e_ot, a_e_p1, a_e_p2, a_e_ph, a_e_sP, a_e_sR, a_e_sY, a_e_sc, a_e_si, a_e_sm, a_e_tau, a_e_tr, a_e_un, a_e_vl, a_e_vo, a_e_vu, a_e_w2, a_e_wL, a_e_wb, a_e_wc, a_e_wd, a_e_wg, a_e_wo] at h
  obtain ⟨h0_0, h1_0, h1_1, h1_2, h1_3, h1_4, h1_5, h1_6, h2_0, h3_0, h3_1, h3_2, h3_3, h3_4, h3_5, h3_6, h4_0, h4_1, h4_2, h4_3, h4_4, h4_5, h5_0, h5_1, h5_2, h5_3, h5_4, h5_5, h5_6, -⟩ := h
  --> h0_0 : ∀ k < 3, 0 ≤ T.wc k
  --> h1_0 : ∀ d < 3, ∀ i < T.gn d, ∀ j < T.J, ↑(T.XL d i j) ≤ T.vl d j i (i + 1) ∧ ↑(T.XL d (i + 1) j) ≤ T.vl d j (i + 1) i ∧ T.vu d j i (i + 1) ≤ ↑(T.XU d i j) ∧ T.vu d j (i + 1) i ≤ ↑(T.XU d (i + 1) j)
  --> h1_1 : ∀ d < 3, ∀ j < T.J, T.lo d ≤ T.wo j d ∧ T.wo j d ≤ T.gx d (T.gn d) ∧ T.lo d ≤ T.w2 j d ∧ T.w2 j d ≤ T.gx d (T.gn d) ∧ T.XL d (T.gn d + 1) j = 0 ∧ T.vo d j ≤ ↑(T.XU d (T.gn d + 1) j)
  --> h1_2 : ∀ i < T.gn 0 + 2, ∀ k < T.gn 1 + 2, T.bad i k = 0
  --> h1_3 : 0 < T.eta ∧ 0 < T.etb ∧ 0 < T.tau ∧ 0 < T.CC ∧ 0 < T.ee ∧ 84 ≤ T.J ∧ T.nn ≤ T.J ∧ T.gx 0 0 ≤ 0 ∧ T.gx 1 0 ≤ 0
  --> h1_4 : ↑T.Ka ≤ (T.ka - T.etb - 28e-3 * (1 + T.eta)) * 72057594037927936 ∧ ↑T.Kb ≤ T.eps * 2305843009213693952
  --> h1_5 : ∀ j < T.J, 0 ≤ T.oc j ∧ T.oc j / Numerics.gA (T.wo j 3) ≤ ↑(T.wb j) / 262144
  --> h1_6 : Numerics.psd (4 * T.J) fun i j => (if i = j then T.wd i else 0) - T.kk * (T.wd i * Numerics.gC (Numerics.gA (T.wg i 3)) (Numerics.gA (T.wg j 3)) (Numerics.gD (T.wg i 0) (T.wg i 1) (T.wg i 2) (T.wg j 0) (T.wg j 1) (T.wg j 2)) * T.wd j) + ∑ a ∈ Finset.range T.M, T.Bw a i * T.Bv a j
  --> h2_0 : T.M ≤ T.ng
  --> h3_0 : ∀ p < T.N, ∀ q < T.N, T.p1 (T.tr p q) = max p q ∧ T.p2 (T.tr p q) = min p q ∧ T.ix p q < T.bn (T.hh p q) ∧ T.bp (T.hh p q) (T.ix p q) = max p q ∧ T.bq (T.hh p q) (T.ix p q) = min p q
  --> h3_1 : ∀ h < 4, ∀ i < T.bn h, T.bp h i < T.N ∧ T.bq h i ≤ T.bp h i ∧ T.hh (T.bp h i) (T.bq h i) = h ∧ T.ix (T.bp h i) (T.bq h i) = i
  --> h3_2 : ∀ a < T.N, ∀ k < T.sc a, T.si a k < T.M
  --> h3_3 : ∀ p < T.N, ∀ k < T.mc p, T.mi p k < T.N ∧ T.ir 0 (T.mi p k) = T.ir 0 p ∧ T.ir 1 (T.mi p k) = T.ir 1 p
  --> h3_4 : ∀ d < 2, ∀ i < T.M, T.sm d i < T.M ∧ T.sm d (T.sm d i) = i ∧ ∀ e < 4, T.ph (T.sm d i) e = if e = d then -T.ph i e else T.ph i e
  --> h3_5 : ∀ d < 2, ∀ p < T.N, ∀ i < T.M, T.AA p (T.sm d i) = if T.ir d p % 2 = 0 then T.AA p i else -T.AA p i
  --> h3_6 : ∀ p < T.N, ∀ q < p + 1, T.ir 0 q + 2 * T.ir 1 q ≤ T.ir 0 p + 2 * T.ir 1 p
  --> h4_0 : ∀ r < T.N, ∀ s < T.N, T.jx r s < T.jn (T.hh r s) ∧ T.jp (T.hh r s) (T.jx r s) = r ∧ T.jq (T.hh r s) (T.jx r s) = s
  --> h4_1 : ∀ h < 4, ∀ e < 2, ∀ i < T.bn h, ∀ j < T.bn h, 0 < T.un (T.RN h e i (j / 2)) j
  --> h4_2 : ∀ h < 4, ∀ e < 2, ∀ i < T.bn h, ∀ j < T.bn h, 0 < T.un (T.YN h e i (j / 2)) j
  --> h4_3 : ∀ h < 4, ∀ e < 2, ∀ i < T.bn h, ∀ j < T.bn h, 0 < T.un (T.PN h e i (j / 2)) j
  --> h4_4 : 0 < T.sR ∧ 0 < T.sY ∧ 0 < T.sP
  --> h4_5 : ∀ b < 8, Numerics.psd (T.bn (b / 2)) fun i j => T.Kv (b / 2) (b % 2) i j;  h5_0 : 0 < T.md
  --> h5_1 : ∀ k < T.no, 0 ≤ T.oa k
  --> h5_2 : ∀ i < 310000, 1 ≤ max (T.ol (Numerics.ogr i ^ 2) (Numerics.ogr (i + 1) ^ 2)) 0 * (1 / Numerics.ogr (i + 1) + T.cc - T.wL (Numerics.ogr i ^ 2))
  --> h5_3 : 1 ≤ max (T.ot (Numerics.ogr 310000 ^ 2)) 0 * (T.cc - T.wL (Numerics.ogr 310000 ^ 2))
  --> h5_4 : T.L ≤ T.K0 - 14 * T.ka - T.c0
  --> h5_5 : Numerics.psd T.N fun i j => (if i = j then 1 else 0) - T.SS i j
  --> h5_6 : Numerics.psd T.M fun i j => T.FF i j - ∑ p ∈ Finset.range T.N, T.AA p i * T.HA p j
  exact T.low g ⟨h0_0, trivial⟩ ⟨h1_0, h1_1, h1_2, h1_3, h1_4, h1_5, h1_6, trivial⟩ ⟨h2_0, trivial⟩ ⟨h3_0, h3_1, h3_2, h3_3, h3_4, h3_5, h3_6, trivial⟩ ⟨h4_0, h4_1, h4_2, h4_3, h4_4, h4_5, trivial⟩ ⟨h5_0, h5_1, h5_2, h5_3, h5_4, h5_5, h5_6, trivial⟩
end
end

-- Module Ib
def Ib.Facts : Prop :=
  (∀ «k» : ℕ, «k» < (3 : ℕ) → ((0 : ℝ) ≤ (Numerics.«b_wc» «k»))) ∧
  (∀ «d» : ℕ, «d» < (3 : ℕ) → (∀ «i» : ℕ, «i» < (Numerics.«b_gn» «d») → (∀ «j» : ℕ, «j» < (Numerics.«b_J») → (((Nat.cast (Numerics.«b_XL» «d» «i» «j») : ℝ) ≤ (Numerics.«b_vl» «d» «j» «i» («i» + (1 : ℕ)))) ∧ … (the rest restates the numerics in Lean)
section
noncomputable section
local instance b_D0 : T.D0 := ⟨Numerics.b_t, Numerics.b_M, Numerics.b_ph, Numerics.b_wc, Numerics.b_wa, Numerics.b_q0, Numerics.b_qz, Numerics.b_qx, Numerics.b_qy, Numerics.b_ka⟩
local instance b_D1 : T.D1 := ⟨Numerics.b_eta, Numerics.b_etb, Numerics.b_tau, Numerics.b_eps, Numerics.b_CC, Numerics.b_J, Numerics.b_nn, Numerics.b_Ka, Numerics.b_Kb, Numerics.b_w0, Numerics.b_wp, Numerics.b_wn, Numerics.b_wb, Numerics.b_gn, Numerics.b_gx, Numerics.b_Bi⟩
local instance b_D2 : T.D2 := ⟨Numerics.b_nx, Numerics.b_ng, Numerics.b_px, Numerics.b_pg0, Numerics.b_sg0, Numerics.b_Cx, Numerics.b_Cg⟩
local instance b_D3 : T.D3 := ⟨Numerics.b_N, Numerics.b_md, Numerics.b_no, Numerics.b_om, Numerics.b_oa, Numerics.b_p1, Numerics.b_p2, Numerics.b_sm, Numerics.b_ob, Numerics.b_c1, Numerics.b_c2, Numerics.b_nc, Numerics.b_fx, Numerics.b_ir, Numerics.b_bn, Numerics.b_bm, Numerics.b_bp, Numerics.b_bq, Numerics.b_ix, Numerics.b_sc, Numerics.b_si, Numerics.b_sv, Numerics.b_mc, Numerics.b_mi, Numerics.b_mo⟩
local instance b_D4 : T.D4 := ⟨Numerics.b_rk, Numerics.b_Xh, Numerics.b_Xl, Numerics.b_rm, Numerics.b_xs, Numerics.b_x0, Numerics.b_jx, Numerics.b_jp, Numerics.b_jq, Numerics.b_jn, Numerics.b_LL, Numerics.b_sR, Numerics.b_sY, Numerics.b_sP⟩
local instance b_D5 : T.D5 := ⟨Numerics.b_cc, Numerics.b_L⟩

-- Left out here: 38 repetitive declarations (b_e_t, b_e_M, b_e_ph, …, b_e_vu).
theorem b_e_vo : Numerics.b_vo = T.vo := by
  delta Numerics.b_vo T.vo
  rewrite [b_e_gn, b_e_gx, b_e_lo, b_e_w2, b_e_wo]
  --> ⊢ (fun d j => 16384 * (Numerics.gO (Numerics.gA (T.wo j 3)) (T.wo j d) (T.lo d) (T.gx d (T.gn d)) + Numerics.gO (Numerics.gA (T.wo j 3)) (T.w2 j d) (T.lo d) (T.gx d (T.gn d)))) = fun d j => 16384 * (Numerics.gO (Numerics.gA (T.wo j 3)) (T.wo j d) (T.lo d) (T.gx d (T.gn d)) + Numerics.gO (Numerics.gA (T.wo j 3)) (T.w2 j d) (T.lo d) (T.gx d (T.gn d)))
  with_reducible rfl
theorem b_e_XL : Numerics.b_XL = T.XL := by
  delta Numerics.b_XL T.XL
  rewrite [b_e_gn, b_e_vl]
  with_reducible rfl
theorem b_e_XU : Numerics.b_XU = T.XU := by
  delta Numerics.b_XU T.XU
  rewrite [b_e_gn, b_e_vo, b_e_vu]
  with_reducible rfl
theorem b_e_bad : Numerics.b_bad = T.bad := by
  delta Numerics.b_bad T.bad
  rewrite [b_e_J, b_e_Ka, b_e_Kb, b_e_XL, b_e_XU, b_e_gn, b_e_nn, b_e_wb, b_e_wn, b_e_wp]
  with_reducible rfl
theorem b_e_ee : Numerics.b_ee = T.ee := by
  delta Numerics.b_ee T.ee
  rewrite [b_e_eps, b_e_eta, b_e_tau]
  with_reducible rfl
theorem b_e_kk : Numerics.b_kk = T.kk := by
  delta Numerics.b_kk T.kk
  rewrite [b_e_ee]
  with_reducible rfl
theorem b_e_wg : Numerics.b_wg = T.wg := by
  delta Numerics.b_wg T.wg
  rewrite [b_e_wo]
  with_reducible rfl
theorem b_e_wd : Numerics.b_wd = T.wd := by
  delta Numerics.b_wd T.wd
  rewrite [b_e_oc, b_e_wg]
  with_reducible rfl
theorem b_e_Cw : Numerics.b_Cw = T.Cw := by
  delta Numerics.b_Cw T.Cw
  rewrite [b_e_ph, b_e_wd, b_e_wg]
  with_reducible rfl
theorem b_e_Cp : Numerics.b_Cp = T.Cp := by
  delta Numerics.b_Cp T.Cp
  rewrite [b_e_ph]
  with_reducible rfl
theorem b_e_Bw : Numerics.b_Bw = T.Bw := by
  delta Numerics.b_Bw T.Bw
  rewrite [b_e_Bi, b_e_Cw, b_e_M]
  with_reducible rfl
theorem b_e_Bv : Numerics.b_Bv = T.Bv := by
  delta Numerics.b_Bv T.Bv
  --> ⊢ (fun a j => 2 * Numerics.b_kk * Numerics.b_Cw a j - Numerics.b_kk * ∑ b ∈ Finset.range Numerics.b_M, Numerics.b_Cp a b * Numerics.b_Bw b j - 1 / Numerics.b_CC * Numerics.b_Bw a j) = fun a j => 2 * T.kk * T.Cw a j - T.kk * ∑ b ∈ Finset.range T.M, T.Cp a b * T.Bw b j - 1 / T.CC * T.Bw a j
  rewrite [b_e_Bw, b_e_CC, b_e_Cp, b_e_Cw, b_e_M, b_e_kk]
  --> ⊢ (fun a j => …) = fun a j => 2 * T.kk * T.Cw a j - T.kk * ∑ b ∈ Finset.range T.M, T.Cp a b * T.Bw b j - 1 / T.CC * T.Bw a j
  with_reducible rfl
theorem b_e_nx : Numerics.b_nx = T.nx := rfl
theorem b_e_ng : Numerics.b_ng = T.ng := rfl
theorem b_e_px : Numerics.b_px = T.px := rfl
theorem b_e_pg0 : Numerics.b_pg0 = T.pg0 := rfl
theorem b_e_sg0 : Numerics.b_sg0 = T.sg0 := rfl
theorem b_e_Cx : Numerics.b_Cx = T.Cx := rfl
theorem b_e_Cg : Numerics.b_Cg = T.Cg := rfl
theorem b_e_pg : Numerics.b_pg = T.pg := by
  delta Numerics.b_pg T.pg
  rewrite [b_e_M, b_e_pg0, b_e_ph]
  with_reducible rfl
theorem b_e_sg : Numerics.b_sg = T.sg := by
  delta Numerics.b_sg T.sg
  rewrite [b_e_M, b_e_sg0]
  with_reducible rfl
theorem b_e_uu : Numerics.b_uu = T.uu := by
  delta Numerics.b_uu T.uu
  rewrite [b_e_ug]
  with_reducible rfl
theorem b_e_uk : Numerics.b_uk = T.uk := by
  delta Numerics.b_uk T.uk
  rewrite [b_e_uc, b_e_ug]
  with_reducible rfl
theorem b_e_UI : Numerics.b_UI = T.UI := by
  delta Numerics.b_UI T.UI
  rewrite [b_e_ka, b_e_uc, b_e_ug]
  with_reducible rfl
theorem b_e_UU : Numerics.b_UU = T.UU := by
  delta Numerics.b_UU T.UU
  rewrite [b_e_ug, b_e_uk, b_e_uu]
  with_reducible rfl
theorem b_e_VV : Numerics.b_VV = T.VV := by
  delta Numerics.b_VV T.VV
  rewrite [b_e_UI, b_e_UU, b_e_eta, b_e_etb, b_e_ka, b_e_nu]
  with_reducible rfl
theorem b_e_aI : Numerics.b_aI = T.aI := by
  delta Numerics.b_aI T.aI
  rewrite [b_e_UI, b_e_eta, b_e_etb]
  with_reducible rfl
theorem b_e_bI : Numerics.b_bI = T.bI := by
  delta Numerics.b_bI T.bI
  rewrite [b_e_eta, b_e_etb, b_e_nu]
  with_reducible rfl
theorem b_e_kxx : Numerics.b_kxx = T.kxx := by
  delta Numerics.b_kxx T.kxx
  rewrite [b_e_VV, b_e_px, b_e_tau]
  with_reducible rfl
theorem b_e_kgg : Numerics.b_kgg = T.kgg := …  -- left out, as it's much like another proof
theorem b_e_Kxx : Numerics.b_Kxx = T.Kxx := by
  delta Numerics.b_Kxx T.Kxx
  rewrite [b_e_kxx]
  with_reducible rfl
theorem b_e_Kgg : Numerics.b_Kgg = T.Kgg := by
  delta Numerics.b_Kgg T.Kgg
  rewrite [b_e_kgg]
  with_reducible rfl
theorem b_e_Kxg : Numerics.b_Kxg = T.Kxg := …  -- left out, as it's much like another proof
theorem b_e_Hxx : Numerics.b_Hxx = T.Hxx := by
  delta Numerics.b_Hxx T.Hxx
  rewrite [b_e_Cx, b_e_Kxx, b_e_nx]
  with_reducible rfl
theorem b_e_Hxg : Numerics.b_Hxg = T.Hxg := by
  delta Numerics.b_Hxg T.Hxg
  rewrite [b_e_Cg, b_e_Kxg, b_e_ng]
  with_reducible rfl
theorem b_e_Hgg : Numerics.b_Hgg = T.Hgg := by
  delta Numerics.b_Hgg T.Hgg
  rewrite [b_e_Cg, b_e_Kgg, b_e_ng]
  with_reducible rfl
theorem b_e_Spx : Numerics.b_Spx = T.Spx := by
  delta Numerics.b_Spx T.Spx
  rewrite [b_e_ph, b_e_px]
  with_reducible rfl
theorem b_e_Em : Numerics.b_Em = T.Em := by
  delta Numerics.b_Em T.Em
  rewrite [b_e_Cx, b_e_Spx, b_e_nx]
  with_reducible rfl
theorem b_e_FF : Numerics.b_FF = T.FF := by
  delta Numerics.b_FF T.FF
  rewrite [b_e_CC, b_e_Cg, b_e_Cx, b_e_Em, b_e_Hgg, b_e_Hxg, b_e_Hxx, b_e_M, b_e_ng, b_e_nx]
  with_reducible rfl

-- Left out here: 38 repetitive declarations (b_e_N, b_e_md, b_e_no, …, b_e_I4).
theorem b_e_J0 : Numerics.b_J0 = T.J0 := by
  delta Numerics.b_J0 T.J0
  --> ⊢ (fun c Q => if Numerics.b_ob (Numerics.b_p1 Q) (Numerics.b_p2 Q) ≤ c then Numerics.b_I4 (Numerics.b_c1 c) (Numerics.b_c2 c) (Numerics.b_p1 Q) (Numerics.b_p2 Q) else 0) = fun c Q => if T.ob (T.p1 Q) (T.p2 Q) ≤ c then T.I4 (T.c1 c) (T.c2 c) (T.p1 Q) (T.p2 Q) else 0
  rewrite [b_e_I4, b_e_c1, b_e_c2, b_e_ob, b_e_p1, b_e_p2]
  --> ⊢ (fun c Q => …) = fun c Q => if T.ob (T.p1 Q) (T.p2 Q) ≤ c then T.I4 (T.c1 c) (T.c2 c) (T.p1 Q) (T.p2 Q) else 0
  with_reducible rfl
theorem b_e_J1 : Numerics.b_J1 = T.J1 := by
  delta Numerics.b_J1 T.J1
  --> ⊢ (fun i j k l c Q => if Numerics.b_c1 c = i ∧ Numerics.b_c2 c = j ∧ Numerics.b_p1 Q = k ∧ Numerics.b_p2 Q = l ∧ Numerics.b_ob k l ≤ c then Numerics.b_J0 c Q else Numerics.b_I4 i j k l) = fun i j k l c Q => if T.c1 c = i ∧ T.c2 c = j ∧ T.p1 Q = k ∧ T.p2 Q = l ∧ T.ob k l ≤ c then T.J0 c Q else T.I4 i j k l
  rewrite [b_e_I4, b_e_J0, b_e_c1, b_e_c2, b_e_ob, b_e_p1, b_e_p2]
  --> ⊢ (fun i j k l c Q => …) = fun i j k l c Q => if T.c1 c = i ∧ T.c2 c = j ∧ T.p1 Q = k ∧ T.p2 Q = l ∧ T.ob k l ≤ c then T.J0 c Q else T.I4 i j k l
  with_reducible rfl
theorem b_e_J2 : Numerics.b_J2 = T.J2 := by
  delta Numerics.b_J2 T.J2
  rewrite [b_e_J1, b_e_ob, b_e_tr]
  with_reducible rfl
theorem b_e_J3 : Numerics.b_J3 = T.J3 := by
  delta Numerics.b_J3 T.J3
  rewrite [b_e_J2, b_e_fx, b_e_sm]
  with_reducible rfl
theorem b_e_J4 : Numerics.b_J4 = T.J4 := by
  delta Numerics.b_J4 T.J4
  rewrite [b_e_J3, b_e_fx, b_e_sm]
  with_reducible rfl
theorem b_e_J5 : Numerics.b_J5 = T.J5 := by
  delta Numerics.b_J5 T.J5
  rewrite [b_e_J4, b_e_ob]
  with_reducible rfl
theorem b_e_J6 : Numerics.b_J6 = T.J6 := by
  delta Numerics.b_J6 T.J6
  rewrite [b_e_J5, b_e_sc, b_e_si, b_e_sv]
  with_reducible rfl
theorem b_e_hP : Numerics.b_hP = T.hP := by
  delta Numerics.b_hP T.hP
  rewrite [b_e_hh, b_e_p1, b_e_p2]
  with_reducible rfl
theorem b_e_E0 : Numerics.b_E0 = T.E0 := by
  delta Numerics.b_E0 T.E0
  --> ⊢ (fun P i => if i < Numerics.b_bn (Numerics.b_hP P) then Numerics.b_J6 (Numerics.b_p1 P) (Numerics.b_p2 P) (Numerics.b_bp (Numerics.b_hP P) i) (Numerics.b_bq (Numerics.b_hP P) i) else 0) = fun P i => if i < T.bn (T.hP P) then T.J6 (T.p1 P) (T.p2 P) (T.bp (T.hP P) i) (T.bq (T.hP P) i) else 0
  rewrite [b_e_J6, b_e_bn, b_e_bp, b_e_bq, b_e_hP, b_e_p1, b_e_p2]
  --> ⊢ (fun P i => …) = fun P i => if i < T.bn (T.hP P) then T.J6 (T.p1 P) (T.p2 P) (T.bp (T.hP P) i) (T.bq (T.hP P) i) else 0
  with_reducible rfl
theorem b_e_E1 : Numerics.b_E1 = T.E1 := by
  delta Numerics.b_E1 T.E1
  rewrite [b_e_E0, b_e_bn, b_e_hh, b_e_ir, b_e_mc, b_e_mi, b_e_mo, b_e_tr]
  --> ⊢ (fun b p i => if i < T.bn (T.hh p b) ∧ T.ir 0 b + 2 * T.ir 1 b ≤ T.ir 0 p + 2 * T.ir 1 p then ∑ k ∈ Finset.range (T.mc p), T.mo p k * T.E0 (T.tr (T.mi p k) b) i else 0) = fun b p i => if i < T.bn (T.hh p b) ∧ T.ir 0 b + 2 * T.ir 1 b ≤ T.ir 0 p + 2 * T.ir 1 p then ∑ k ∈ Finset.range (T.mc p), T.mo p k * T.E0 (T.tr (T.mi p k) b) i else 0
  with_reducible rfl
theorem b_e_H2 : Numerics.b_H2 = T.H2 := by
  delta Numerics.b_H2 T.H2
  rewrite [b_e_E1, b_e_mc, b_e_mi, b_e_mo]
  with_reducible rfl
theorem b_e_E2 : Numerics.b_E2 = T.E2 := by
  delta Numerics.b_E2 T.E2
  --> ⊢ (fun P i => if i < Numerics.b_bn (Numerics.b_hP P) then Numerics.b_H2 (Numerics.b_bp (Numerics.b_hP P) i) (Numerics.b_bq (Numerics.b_hP P) i) (Numerics.b_ix (Numerics.b_p1 P) (Numerics.b_p2 P)) else 0) = fun P i => if i < T.bn (T.hP P) then T.H2 (T.bp (T.hP P) i) (T.bq (T.hP P) i) (T.ix (T.p1 P) (T.p2 P)) else 0
  rewrite [b_e_H2, b_e_bn, b_e_bp, b_e_bq, b_e_hP, b_e_ix, b_e_p1, b_e_p2]
  --> ⊢ (fun P i => …) = fun P i => if i < T.bn (T.hP P) then T.H2 (T.bp (T.hP P) i) (T.bq (T.hP P) i) (T.ix (T.p1 P) (T.p2 P)) else 0
  with_reducible rfl

-- Left out here: 30 repetitive declarations (b_e_E3, b_e_H4, b_e_E4, …, b_e_tL).
theorem b_e_h1 : Numerics.b_h1 = T.h1 := by
  delta Numerics.b_h1 T.h1
  rewrite [b_e_LS, b_e_La, b_e_XN, b_e_hG, b_e_hQ, b_e_hh, b_e_rk, b_e_tL, b_e_x0, b_e_x2]
  with_reducible rfl
theorem b_e_c0 : Numerics.b_c0 = T.c0 := by
  delta Numerics.b_c0 T.c0
  rewrite [b_e_LS, b_e_La, b_e_N, b_e_SS, b_e_hQ, b_e_rk, b_e_tL, b_e_x0, b_e_x2]
  with_reducible rfl

-- Left out here: 26 repetitive declarations (b_e_Y4, b_e_cw, b_e_pm, …, b_e_YS).
theorem b_e_Pv : Numerics.b_Pv = T.Pv := by
  delta Numerics.b_Pv T.Pv
  --> ⊢ (fun h e i j => Numerics.b_sR * Numerics.b_sY * Numerics.b_dv (Numerics.b_bn h) (∑ k ∈ Finset.range ((Numerics.b_bn h + 1) / 2), Numerics.b_dp (Numerics.b_RN h e i k) (Numerics.b_YN h e j k)) (Numerics.b_RS h e i) (Numerics.b_YS h e j)) = fun h e i j => T.sR * T.sY * T.dv (T.bn h) (∑ k ∈ Finset.range ((T.bn h + 1) / 2), T.dp (T.RN h e i k) (T.YN h e j k)) (T.RS h e i) (T.YS h e j)
  rewrite [b_e_RN, b_e_RS, b_e_YN, b_e_YS, b_e_bn, b_e_dp, b_e_dv, b_e_sR, b_e_sY]
  --> ⊢ (fun h e i j => …) = fun h e i j => T.sR * T.sY * T.dv (T.bn h) (∑ k ∈ Finset.range ((T.bn h + 1) / 2), T.dp (T.RN h e i k) (T.YN h e j k)) (T.RS h e i) (T.YS h e j)
  with_reducible rfl
theorem b_e_Pn : Numerics.b_Pn = T.Pn := …  -- left out, as it's much like another proof
theorem b_e_PN : Numerics.b_PN = T.PN := by
  delta Numerics.b_PN T.PN
  rewrite [b_e_Pn]
  with_reducible rfl
theorem b_e_PS : Numerics.b_PS = T.PS := by
  delta Numerics.b_PS T.PS
  rewrite [b_e_PN, b_e_bn, b_e_un]
  with_reducible rfl
theorem b_e_KD : Numerics.b_KD = T.KD := by
  delta Numerics.b_KD T.KD
  rewrite [b_e_PN, b_e_RN, b_e_bn, b_e_dp]
  with_reducible rfl
theorem b_e_Kv : Numerics.b_Kv = T.Kv := by
  delta Numerics.b_Kv T.Kv
  rewrite [b_e_KD, b_e_PS, b_e_RN, b_e_RS, b_e_bn, b_e_dK, b_e_dv, b_e_sP, b_e_sR, b_e_un]
  --> ⊢ (fun h e i j => T.sR * (↑(T.un (T.RN h e i (j / 2)) j) - 2147483648) - T.sR * T.sP * T.dv (T.bn h) (T.KD h e i j) (T.RS h e i) (T.PS h e j) - if i = j then T.dK h else 0) = fun h e i j => T.sR * (↑(T.un (T.RN h e i (j / 2)) j) - 2147483648) - T.sR * T.sP * T.dv (T.bn h) (T.KD h e i j) (T.RS h e i) (T.PS h e j) - if i = j then T.dK h else 0
  with_reducible rfl
theorem b_e_cc : Numerics.b_cc = T.cc := rfl
theorem b_e_L : Numerics.b_L = T.L := rfl
theorem b_e_wL : Numerics.b_wL = T.wL := by
  delta Numerics.b_wL T.wL
  rewrite [b_e_wa, b_e_wc]
  with_reducible rfl
theorem b_e_ol : Numerics.b_ol = T.ol := by
  delta Numerics.b_ol T.ol
  rewrite [b_e_no, b_e_oa, b_e_om]
  with_reducible rfl
theorem b_e_ot : Numerics.b_ot = T.ot := by
  delta Numerics.b_ot T.ot
  rewrite [b_e_no, b_e_oa, b_e_om]
  with_reducible rfl
theorem b_e_K0 : Numerics.b_K0 = T.K0 := …  -- left out, as it's much like another proof
theorem b_e_HA : Numerics.b_HA = T.HA := by
  delta Numerics.b_HA T.HA
  rewrite [b_e_AA, b_e_N, b_e_h1]
  with_reducible rfl
theorem b_low (g : Gr.Facts) (h : Ib.Facts) : Numerics.b_L ≤ curve Numerics.b_t := by
  delta Ib.Facts at h
  rewrite [b_e_AA, b_e_Bv, b_e_Bw, b_e_CC, b_e_FF, b_e_HA, b_e_J, b_e_K0, b_e_Ka, b_e_Kb, b_e_Kv, b_e_L, b_e_M, b_e_N, b_e_PN, b_e_RN, b_e_SS, b_e_XL, b_e_XU, b_e_YN, b_e_bad, b_e_bn, b_e_bp, b_e_bq, b_e_c0, b_e_cc, b_e_ee, b_e_eps, b_e_eta, b_e_etb, b_e_gn, b_e_gx, b_e_hh, b_e_ir, b_e_ix, b_e_jn, b_e_jp, b_e_jq, b_e_jx, b_e_ka, b_e_kk, b_e_lo, b_e_mc, b_e_md, b_e_mi, b_e_ng, b_e_nn, b_e_no, b_e_oa, b_e_oc, b_e_ol, b_e_ot, b_e_p1, b_e_p2, b_e_ph, b_e_sP, b_e_sR, b_e_sY, b_e_sc, b_e_si, b_e_sm, b_e_tau, b_e_tr, b_e_un, b_e_vl, b_e_vo, b_e_vu, b_e_w2, b_e_wL, b_e_wb, b_e_wc, b_e_wd, b_e_wg, b_e_wo] at h
  obtain ⟨h0_0, h1_0, h1_1, h1_2, h1_3, h1_4, h1_5, h1_6, h2_0, h3_0, h3_1, h3_2, h3_3, h3_4, h3_5, h3_6, h4_0, h4_1, h4_2, h4_3, h4_4, h4_5, h5_0, h5_1, h5_2, h5_3, h5_4, h5_5, h5_6, -⟩ := h
  --> h0_0 : ∀ k < 3, 0 ≤ T.wc k
  --> h1_0 : ∀ d < 3, ∀ i < T.gn d, ∀ j < T.J, ↑(T.XL d i j) ≤ T.vl d j i (i + 1) ∧ ↑(T.XL d (i + 1) j) ≤ T.vl d j (i + 1) i ∧ T.vu d j i (i + 1) ≤ ↑(T.XU d i j) ∧ T.vu d j (i + 1) i ≤ ↑(T.XU d (i + 1) j)
  --> h1_1 : ∀ d < 3, ∀ j < T.J, T.lo d ≤ T.wo j d ∧ T.wo j d ≤ T.gx d (T.gn d) ∧ T.lo d ≤ T.w2 j d ∧ T.w2 j d ≤ T.gx d (T.gn d) ∧ T.XL d (T.gn d + 1) j = 0 ∧ T.vo d j ≤ ↑(T.XU d (T.gn d + 1) j)
  --> h1_2 : ∀ i < T.gn 0 + 2, ∀ k < T.gn 1 + 2, T.bad i k = 0
  --> h1_3 : 0 < T.eta ∧ 0 < T.etb ∧ 0 < T.tau ∧ 0 < T.CC ∧ 0 < T.ee ∧ 84 ≤ T.J ∧ T.nn ≤ T.J ∧ T.gx 0 0 ≤ 0 ∧ T.gx 1 0 ≤ 0
  --> h1_4 : ↑T.Ka ≤ (T.ka - T.etb - 28e-3 * (1 + T.eta)) * 72057594037927936 ∧ ↑T.Kb ≤ T.eps * 2305843009213693952
  --> h1_5 : ∀ j < T.J, 0 ≤ T.oc j ∧ T.oc j / Numerics.gA (T.wo j 3) ≤ ↑(T.wb j) / 262144
  --> h1_6 : Numerics.psd (4 * T.J) fun i j => (if i = j then T.wd i else 0) - T.kk * (T.wd i * Numerics.gC (Numerics.gA (T.wg i 3)) (Numerics.gA (T.wg j 3)) (Numerics.gD (T.wg i 0) (T.wg i 1) (T.wg i 2) (T.wg j 0) (T.wg j 1) (T.wg j 2)) * T.wd j) + ∑ a ∈ Finset.range T.M, T.Bw a i * T.Bv a j
  --> h2_0 : T.M ≤ T.ng
  --> h3_0 : ∀ p < T.N, ∀ q < T.N, T.p1 (T.tr p q) = max p q ∧ T.p2 (T.tr p q) = min p q ∧ T.ix p q < T.bn (T.hh p q) ∧ T.bp (T.hh p q) (T.ix p q) = max p q ∧ T.bq (T.hh p q) (T.ix p q) = min p q
  --> h3_1 : ∀ h < 4, ∀ i < T.bn h, T.bp h i < T.N ∧ T.bq h i ≤ T.bp h i ∧ T.hh (T.bp h i) (T.bq h i) = h ∧ T.ix (T.bp h i) (T.bq h i) = i
  --> h3_2 : ∀ a < T.N, ∀ k < T.sc a, T.si a k < T.M
  --> h3_3 : ∀ p < T.N, ∀ k < T.mc p, T.mi p k < T.N ∧ T.ir 0 (T.mi p k) = T.ir 0 p ∧ T.ir 1 (T.mi p k) = T.ir 1 p
  --> h3_4 : ∀ d < 2, ∀ i < T.M, T.sm d i < T.M ∧ T.sm d (T.sm d i) = i ∧ ∀ e < 4, T.ph (T.sm d i) e = if e = d then -T.ph i e else T.ph i e
  --> h3_5 : ∀ d < 2, ∀ p < T.N, ∀ i < T.M, T.AA p (T.sm d i) = if T.ir d p % 2 = 0 then T.AA p i else -T.AA p i
  --> h3_6 : ∀ p < T.N, ∀ q < p + 1, T.ir 0 q + 2 * T.ir 1 q ≤ T.ir 0 p + 2 * T.ir 1 p
  --> h4_0 : ∀ r < T.N, ∀ s < T.N, T.jx r s < T.jn (T.hh r s) ∧ T.jp (T.hh r s) (T.jx r s) = r ∧ T.jq (T.hh r s) (T.jx r s) = s
  --> h4_1 : ∀ h < 4, ∀ e < 2, ∀ i < T.bn h, ∀ j < T.bn h, 0 < T.un (T.RN h e i (j / 2)) j
  --> h4_2 : ∀ h < 4, ∀ e < 2, ∀ i < T.bn h, ∀ j < T.bn h, 0 < T.un (T.YN h e i (j / 2)) j
  --> h4_3 : ∀ h < 4, ∀ e < 2, ∀ i < T.bn h, ∀ j < T.bn h, 0 < T.un (T.PN h e i (j / 2)) j
  --> h4_4 : 0 < T.sR ∧ 0 < T.sY ∧ 0 < T.sP
  --> h4_5 : ∀ b < 8, Numerics.psd (T.bn (b / 2)) fun i j => T.Kv (b / 2) (b % 2) i j;  h5_0 : 0 < T.md
  --> h5_1 : ∀ k < T.no, 0 ≤ T.oa k
  --> h5_2 : ∀ i < 310000, 1 ≤ max (T.ol (Numerics.ogr i ^ 2) (Numerics.ogr (i + 1) ^ 2)) 0 * (1 / Numerics.ogr (i + 1) + T.cc - T.wL (Numerics.ogr i ^ 2))
  --> h5_3 : 1 ≤ max (T.ot (Numerics.ogr 310000 ^ 2)) 0 * (T.cc - T.wL (Numerics.ogr 310000 ^ 2))
  --> h5_4 : T.L ≤ T.K0 - 14 * T.ka - T.c0
  --> h5_5 : Numerics.psd T.N fun i j => (if i = j then 1 else 0) - T.SS i j
  --> h5_6 : Numerics.psd T.M fun i j => T.FF i j - ∑ p ∈ Finset.range T.N, T.AA p i * T.HA p j
  exact T.low g ⟨h0_0, trivial⟩ ⟨h1_0, h1_1, h1_2, h1_3, h1_4, h1_5, h1_6, trivial⟩ ⟨h2_0, trivial⟩ ⟨h3_0, h3_1, h3_2, h3_3, h3_4, h3_5, h3_6, trivial⟩ ⟨h4_0, h4_1, h4_2, h4_3, h4_4, h4_5, trivial⟩ ⟨h5_0, h5_1, h5_2, h5_3, h5_4, h5_5, h5_6, trivial⟩
end
end

-- Module G6
section
namespace T
class D6 where
  EU : ℝ
  nK : ℕ
  ido («x» : ℕ) : ℕ
  da («n» : ℕ) : ℕ
  db («n» : ℕ) : ℕ
  di («n» : ℕ) : ℕ
  dj («n» : ℕ) : ℕ
  ucf («n» : ℕ) : ℝ
export D6 (EU nK ido da db di dj ucf)
section
variable [D0] [D3] [D6]
noncomputable def hp1 (i : ℕ) (j : ℕ) : ℝ := ((((Numerics.gTf (Numerics.gA (T.ph i (3 : ℕ))) (Numerics.gA (T.ph j (3 : ℕ))) (Numerics.gD (T.ph i (0 : ℕ)) (T.ph i (1 : ℕ)) (T.ph i (2 : ℕ)) (T.ph j (0 : ℕ)) (T.ph j (1 : ℕ)) (T.ph j (2 : ℕ)))) * (Numerics.gS (Numerics.gA (T.ph i (3 : ℕ))) (Numerics.gA (T.ph j (3 : ℕ))) (Numerics.gD (T.ph i (0 : ℕ)) (T.ph i (1 : ℕ)) (T.ph i (2 : ℕ)) (T.ph j (0 : ℕ)) (T.ph j (1 : ℕ)) (T.ph j (2 : ℕ))))) - (∑ s ∈ Finset.range (5 : ℕ), ((Numerics.nZ s) * ((Numerics.gK (Numerics.gA (T.ph i (3 : ℕ))) (Numerics.gA (T.ph j (3 : ℕ))) (Numerics.gD (T.ph i (0 : ℕ)) (T.ph i (1 : ℕ)) (T.ph i (2 : ℕ)) (T.ph j (0 : ℕ)) (T.ph j (1 : ℕ)) (T.ph j (2 : ℕ)))) * (Numerics.gV ((Numerics.gA (T.ph i (3 : ℕ))) + (Numerics.gA (T.ph j (3 : ℕ)))) (Numerics.gD (Numerics.gM (Numerics.gA (T.ph i (3 : ℕ))) (T.ph i (0 : ℕ)) (Numerics.gA (T.ph j (3 : ℕ))) (T.ph j (0 : ℕ))) (Numerics.gM (Numerics.gA (T.ph i (3 : ℕ))) (T.ph i (1 : ℕ)) (Numerics.gA (T.ph j (3 : ℕ))) (T.ph j (1 : ℕ))) (Numerics.gM (Numerics.gA (T.ph i (3 : ℕ))) (T.ph i (2 : ℕ)) (Numerics.gA (T.ph j (3 : ℕ))) (T.ph j (2 : ℕ))) (T.nu s (0 : ℕ)) (T.nu s (1 : ℕ)) (T.nu s (2 : ℕ)))))))))

noncomputable def hp2 (i : ℕ) (q : ℕ) : ℝ := ((∑ j ∈ Finset.range (T.M), ((T.hp1 i j) * (T.AA q j))))

noncomputable def hp3 (p : ℕ) (q : ℕ) : ℝ := ((∑ i ∈ Finset.range (T.M), ((T.AA p i) * (T.hp2 i q))))

noncomputable def uh (p : ℕ) (q : ℕ) : ℝ := ((if ((p % (2 : ℕ)) = (q % (2 : ℕ))) then (T.hp3 (T.ido (p / (2 : ℕ))) (T.ido (q / (2 : ℕ)))) else ((0 : ℝ))))

noncomputable def uG (p : ℕ) (q : ℕ) (r : ℕ) (s : ℕ) : ℝ := ((if (((p % (2 : ℕ)) = (q % (2 : ℕ))) ∧ ((r % (2 : ℕ)) = (s % (2 : ℕ)))) then (T.RR (T.ido (p / (2 : ℕ))) (T.ido (q / (2 : ℕ))) (T.ido (r / (2 : ℕ))) (T.ido (s / (2 : ℕ)))) else ((0 : ℝ))))

noncomputable def uA (p : ℕ) (r : ℕ) (q : ℕ) (s : ℕ) : ℝ := ((((((T.uG p q r s) - (T.uG r q p s)) - (T.uG p s r q)) + (T.uG r s p q)) / (2 : ℝ)))

noncomputable def uf (p : ℕ) (q : ℕ) : ℝ := (((T.uh p q) + (∑ i ∈ Finset.range (14 : ℕ), (T.uA p i q i))))

noncomputable def uE : ℝ := (((((Numerics.Vn (T.t)) - (T.EU)) + (0.0002 : ℝ)) + (∑ i ∈ Finset.range (14 : ℕ), (T.uh i i))) + ((∑ i ∈ Finset.range (14 : ℕ), (∑ j ∈ Finset.range (14 : ℕ), (T.uA i j i j))) / (2 : ℝ)))

noncomputable def ud (p : ℕ) (q : ℕ) : ℝ := ((if (p = q) then ((1 : ℝ)) else ((0 : ℝ))))

noncomputable def uS (a : ℕ) (b : ℕ) (c : ℕ) (d : ℕ) : ℝ := ((((T.ud a c) * (T.ud b d)) - ((T.ud a d) * (T.ud b c))))

noncomputable def uO (a : ℕ) (b : ℕ) (c : ℕ) (d : ℕ) : ℝ := (((((if (b = d) then (T.uf a c) else ((0 : ℝ))) - (if (b = c) then (T.uf a d) else ((0 : ℝ)))) - (if (a = d) then (T.uf b c) else ((0 : ℝ)))) + (if (a = c) then (T.uf b d) else ((0 : ℝ)))))

noncomputable def uP (x : ℕ) (y : ℕ) (a : ℕ) (b : ℕ) (c : ℕ) (d : ℕ) : ℝ := (((((if (b = d) then (T.uA x a y c) else ((0 : ℝ))) - (if (b = c) then (T.uA x a y d) else ((0 : ℝ)))) - (if (a = d) then (T.uA x b y c) else ((0 : ℝ)))) + (if (a = c) then (T.uA x b y d) else ((0 : ℝ)))))

noncomputable def uH (a : ℕ) (b : ℕ) (i : ℕ) (j : ℕ) (c : ℕ) (d : ℕ) (k : ℕ) (l : ℕ) : ℝ := (((((T.uS k l i j) * (((T.uE * (T.uS a b c d)) + (T.uO a b c d)) + (T.uA a b c d))) + ((T.uS a b c d) * ((T.uA k l i j) - (T.uO k l i j)))) - ((((if (b = d) then (T.uP a c k l i j) else ((0 : ℝ))) - (if (b = c) then (T.uP a d k l i j) else ((0 : ℝ)))) - (if (a = d) then (T.uP b c k l i j) else ((0 : ℝ)))) + (if (a = c) then (T.uP b d k l i j) else ((0 : ℝ))))))

noncomputable def uZ (a : ℕ) (b : ℕ) (i : ℕ) (j : ℕ) (c : ℕ) (d : ℕ) (k : ℕ) (l : ℕ) (n : ℕ) : ℝ := ((if ((k = i) ∨ ((k = j) ∨ ((l = i) ∨ (l = j)))) then (if ((a = c) ∨ ((a = d) ∨ ((b = c) ∨ ((b = d) ∨ ((i + j) = (k + l)))))) then ((T.ucf n) * (T.uH a b i j c d k l)) else ((0 : ℝ))) else (if (((a = c) ∧ (b = d)) ∨ ((a = d) ∧ (b = c))) then ((T.ucf n) * (T.uH a b i j c d k l)) else ((0 : ℝ)))))

noncomputable def uW (a : ℕ) (b : ℕ) (i : ℕ) (j : ℕ) : ℝ := ((((T.uA a b i j) + (T.uA i j a b)) + (∑ k ∈ Finset.range (T.nK), (T.uZ a b i j (T.da k) (T.db k) (T.di k) (T.dj k) k))))

noncomputable def uV (n : ℕ) : ℝ := (((T.ucf n) * (T.uW (T.da n) (T.db n) (T.di n) (T.dj n))))

def F6 : Prop :=
  (((T.md) = (0 : ℕ)) ∧ (((7 : ℕ) ≤ (T.N)) ∧ ((T.N) ≤ (200 : ℕ)))) ∧
  (∀ x : ℕ, x < (T.N) → ((T.ido x) < (T.N))) ∧
  (∀ x : ℕ, x < (T.N) → (∀ y : ℕ, y < (T.N) → (((|((T.SS (T.ido x) (T.ido y)) - (T.ud x y))|) ≤ (0.00000000000000000000000001 : ℝ)) ∧ ((|(T.hp3 x y)|) ≤ (1000000 : ℝ))))) ∧
  (∀ p : ℕ, p < (T.N) → (∀ q : ℕ, q < (T.N) → (∀ i : ℕ, i < (T.bn (T.hh p q)) → ((|(T.E4 (T.tr p q) i)|) ≤ (20 : ℝ))))) ∧
  (∀ n : ℕ, n < (T.nK) → (((14 : ℕ) ≤ (T.da n)) ∧ (((T.da n) < ((2 : ℕ) * (T.N))) ∧ (((14 : ℕ) ≤ (T.db n)) ∧ (((T.db n) < ((2 : ℕ) * (T.N))) ∧ (((T.di n) < (14 : ℕ)) ∧ (((T.dj n) < (14 : ℕ)) ∧ ((((T.da n) % (2 : ℕ)) = ((T.di n) % (2 : ℕ))) ∧ (((T.db n) % (2 : ℕ)) = ((T.dj n) % (2 : ℕ))))))))))) ∧
  (((T.uE + (∑ n ∈ Finset.range (T.nK), (T.uV n)))) ≤ (0 : ℝ)) ∧
  True
end
end T
end

-- Module Wk
section
open QM QM.CI Finset
noncomputable section
namespace Wk
abbrev M2 := ℕ → ℕ → ℝ
abbrev M4 := ℕ → ℕ → ℕ → ℕ → ℝ
@[irreducible] def dl (p q : ℕ) : ℝ := if p = q then 1 else 0
lemma dl_comm (p q) : dl p q = dl q p := by simp only [dl, eq_comm]
def Ee (x y : ℕ) : M2 := fun p q => dl p x * dl q y
def Oo : M2 := fun p q => if p < 14 then dl p q else 0
def Ww (X Y : M2) : M4 := fun p q r s => X p q*Y r s - X r q*Y p s - X p s*Y r q + X r s*Y p q
def Sg (a b c d : ℕ) : ℝ := dl a c*dl b d - dl a d*dl b c
def Xp (a b c d : ℕ) : M2 := dl b d • Ee a c - dl b c • Ee a d - dl a d • Ee b c + dl a c • Ee b d
def Op (F : M2) (a b c d : ℕ) : ℝ := dl b d * F a c - dl b c * F a d - dl a d * F b c + dl a c * F b d
def ga (m : ℕ) (u v : Vec) : M2 := fun p q => dot m (ann p u) (ann q v)
def Ga (m : ℕ) (u v : Vec) : M4 := fun p q r s => dot m (ann r (ann p u)) (ann s (ann q v))
def NP (w : Vec) : Prop := ∀ x, 14 ≤ x → ann x w = 0
lemma NP.a {w} (h : NP w) (p) : NP (ann p w) := fun x hx => by rw [ann_ann, h x hx]; /-> ⊢ -(ann p) 0 = 0 -/ simp
lemma ac (p q v) : ann p (cre q v) = dl p q • v - cre q (ann p v) := by
  rw [ann_cre, dl]; split_ifs <;> simp
lemma dcr {m p} (h : p < m) (u v) : dot m u (cre p v) = dot m (ann p u) v := by rw [dot_comm, dot_cre h, dot_comm]
def Ph : Vec := basis (range 14)
lemma np0 : NP Ph := fun x h => by rw [Ph, ann_basis, if_neg (by simpa using h)]
lemma pp {m} (h : 14 ≤ m) : dot m Ph Ph = 1 := by
  rw [Ph, dot_basis (range_mono h)]; simp [basis]
lemma part {m a b c d w z} (hw : NP w) (hz : NP z) (ha : 14 ≤ a ∧ a < m) (hb : 14 ≤ b ∧ b < m) (hc : 14 ≤ c ∧ c < m) (hd : 14 ≤ d ∧ d < m) :
    dot m (cre a (cre b w)) (cre c (cre d z)) = Sg a b c d * dot m w z ∧
    ga m (cre a (cre b w)) (cre c (cre d z)) = dot m w z • Xp a b c d + Sg a b c d • ga m w z ∧
    Ga m (cre a (cre b w)) (cre c (cre d z)) = dot m w z • Ww (Ee a c) (Ee b d) + Ww (Xp a b c d) (ga m w z) + Sg a b c d • Ga m w z := by
  have w0 : ∀ x, 14 ≤ x → ann x w = 0 := hw
  have w1 : ∀ p x, 14 ≤ x → ann x (ann p w) = 0 := hw.a
  have w2 : ∀ p q x, 14 ≤ x → ann x (ann q (ann p w)) = 0 := fun p => (hw.a p).a
  have z0 : ∀ x, 14 ≤ x → ann x z = 0 := hz
  have z1 : ∀ p x, 14 ≤ x → ann x (ann p z) = 0 := hz.a
  have z2 : ∀ p q x, 14 ≤ x → ann x (ann q (ann p z)) = 0 := fun p => (hz.a p).a
  refine ⟨?_, funext fun p => funext fun q => ?_, funext fun p => funext fun q => funext fun r => funext fun s => ?_⟩ <;>
  · simp only [ga, Ga, Ww, Xp, Ee, Sg, Pi.add_apply, Pi.sub_apply, Pi.smul_apply, ac, map_sub, map_smul, map_zero, LinearMap.sub_apply, LinearMap.smul_apply, LinearMap.zero_apply, smul_eq_mul,
      dot_cre ha.2, dot_cre hb.2, dcr hc.2, dcr hd.2, w0, w1, w2, z0, z1, z2, ha.1, hb.1, hc.1, hd.1, dl_comm c a, dl_comm c b, dl_comm d a, dl_comm d b, sub_zero, mul_zero, smul_zero]
    ring
def cr (p : ℕ) : Module.End ℝ Vec := if p < 14 then cre p else 0
lemma cra (p q v) : cr p (ann q v) = Oo p q • v - ann q (cr p v) := by
  unfold cr Oo; split_ifs
  --> h✝ : p < 14  ⊢ (cre p) ((ann q) v) = dl p q • v - (ann q) ((cre p) v)
  · rw [ac, dl_comm]; /-> ⊢ (cre p) ((ann q) v) = dl q p • v - (dl q p • v - (cre p) ((ann q) v)) -/ abel
  --> h✝ : ¬p < 14  ⊢ 0 ((ann q) v) = 0 • v - (ann q) (0 v)
  · simp
lemma cr0 (p) : cr p Ph = 0 := by
  unfold cr; split_ifs with h
  --> h : p < 14  ⊢ (cre p) Ph = 0
  · rw [Ph, cre_basis, if_pos (mem_range.2 h)]
  --> h : ¬p < 14  ⊢ 0 Ph = 0
  · rfl
lemma dan {m u} (hm : 14 ≤ m) (h : NP u) (p v) : dot m (ann p u) v = dot m u (cr p v) := by
  unfold cr; split_ifs with hp
  --> hp : p < 14  ⊢ ((dot m) ((ann p) u)) v = ((dot m) u) ((cre p) v)
  · rw [dcr (by omega)]
  --> hp : ¬p < 14  ⊢ ((dot m) ((ann p) u)) v = ((dot m) u) (0 v)
  · rw [h p (by omega)]; /-> ⊢ ((dot m) 0) v = ((dot m) u) (0 v) -/ simp
lemma O1 {i} (h : i < 14) (q) : Oo i q = dl q i := by rw [Oo, if_pos h, dl_comm]
lemma O2 {i} (h : i < 14) (q) : Oo q i = dl q i := by
  rw [Oo]; split_ifs; rfl; /-> h✝ : ¬q < 14  ⊢ 0 = dl q i -/ rw [dl, if_neg (by omega)]
lemma hole {m i j k l} (hm : 14 ≤ m) (hi : i < 14) (hj : j < 14) (hk : k < 14) (hl : l < 14) :
    dot m (ann j (ann i Ph)) (ann l (ann k Ph)) = Sg k l i j ∧
    ga m (ann j (ann i Ph)) (ann l (ann k Ph)) = Sg k l i j • Oo - Xp k l i j ∧
    Ga m (ann j (ann i Ph)) (ann l (ann k Ph)) = (Sg k l i j / 2) • Ww Oo Oo - Ww (Xp k l i j) Oo + Ww (Ee k i) (Ee l j) := by
  have d0 := dan hm np0
  --> d0 : ∀ (p : ℕ) (v : Vec), ((dot m) ((ann p) Ph)) v = ((dot m) Ph) ((cr p) v)
  have d1 := dan hm (np0.a i)
  --> d1 : ∀ (p : ℕ) (v : Vec), ((dot m) ((ann p) ((ann i) Ph))) v = ((dot m) ((ann i) Ph)) ((cr p) v)
  have d2 := dan hm ((np0.a i).a j)
  --> d2 : ∀ (p : ℕ) (v : Vec), ((dot m) ((ann p) ((ann j) ((ann i) Ph)))) v = ((dot m) ((ann j) ((ann i) Ph))) ((cr p) v)
  have d3 := fun p => dan hm (((np0.a i).a j).a p)
  --> d3 : ∀ (p p_1 : ℕ) (v : Vec), ((dot m) ((ann p_1) ((ann p) ((ann j) ((ann i) Ph))))) v = ((dot m) ((ann p) ((ann j) ((ann i) Ph)))) ((cr p_1) v)
  refine ⟨?_, funext fun p => funext fun q => ?_, funext fun p => funext fun q => funext fun r => funext fun s => ?_⟩ <;>
  · simp only [ga, Ga, Ww, Xp, Ee, Sg, Pi.add_apply, Pi.sub_apply, Pi.smul_apply, d0, d1, d2, d3, cra, cr0, map_sub, map_smul, map_zero, smul_eq_mul, sub_zero, smul_zero, pp hm,
      O1 hi, O1 hj, O2 hk, O2 hl, dl_comm i k, dl_comm i l, dl_comm j k, dl_comm j l]
    ring
def Db (a b i j : ℕ) : Vec := cre a (cre b (ann j (ann i Ph)))
lemma mixed {m c d k l} (hc : 14 ≤ c ∧ c < m) (hd : 14 ≤ d ∧ d < m) (hk : k < 14) (hl : l < 14) :
    dot m Ph (Db c d k l) = 0 ∧ ga m Ph (Db c d k l) = 0 ∧ Ga m Ph (Db c d k l) = Ww (Ee k c) (Ee l d) := by
  have hm : 14 ≤ m := by omega
  have w0 : ∀ x, 14 ≤ x → ann x Ph = 0 := np0
  have w1 : ∀ p x, 14 ≤ x → ann x (ann p Ph) = 0 := np0.a
  have w2 : ∀ p q x, 14 ≤ x → ann x (ann q (ann p Ph)) = 0 := fun p => (np0.a p).a
  have e (p r) : dot m (ann r (ann p Ph)) (ann l (ann k Ph)) = dl p k * dl r l - dl p l * dl r k := by
    simp only [dan hm np0, dan hm (np0.a p), cra, cr0, map_sub, map_smul, map_zero, smul_eq_mul, sub_zero, smul_zero, pp hm, O2 hk, O2 hl]; /-> ⊢ dl r l * (dl p k * 1) - dl r k * (dl p l * 1) = dl p k * dl r l - dl p l * dl r k -/ ring
  refine ⟨?_, funext fun p => funext fun q => ?_, funext fun p => funext fun q => funext fun r => funext fun s => ?_⟩ <;>
  · simp only [Db, ga, Ga, Ww, Ee, Pi.zero_apply, ac, map_sub, map_smul, map_zero, LinearMap.zero_apply, smul_eq_mul, dcr hc.2, dcr hd.2, w0, w1, w2, hc.1, hd.1, e]
    try ring
def pr (m : ℕ) (F X : M2) : ℝ := s2 m fun p q => F p q * X p q
def Qq (m : ℕ) (G X : M4) : ℝ := (s4 m fun p q r s => G p q r s * X p q r s) / 2
def Aa (G : M4) (p r q s : ℕ) : ℝ := (G p q r s - G r q p s - G p s r q + G r s p q) / 2
lemma pr_add (m F X Y) : pr m F (X + Y) = pr m F X + pr m F Y := by simp [pr, s2, mul_add, sum_add_distrib]
lemma pr_sub (m F X Y) : pr m F (X - Y) = pr m F X - pr m F Y := by simp [pr, s2, mul_sub]
lemma pr_smul (m F X) (c : ℝ) : pr m F (c • X) = c * pr m F X := by simp [pr, s2, mul_sum, mul_left_comm]
lemma pr_zero (m F) : pr m F 0 = 0 := by simp [pr, s2]
lemma pr_E {m a c} (ha : a < m) (hc : c < m) (F) : pr m F (Ee a c) = F a c := by simp [pr, s2, Ee, dl, ha, hc]
lemma pr_O {m} (hm : 14 ≤ m) (F) : pr m F Oo = ∑ i ∈ range 14, F i i := by
  rw [pr, s2, ← sum_subset (range_mono hm)]
  --> ⊢ ∑ x ∈ range 14, ∑ q ∈ range m, F x q * Oo x q = ∑ i ∈ range 14, F i i
  · exact scg fun i hi => by simp [Oo, hi, dl, show i < m by omega]
  --> ⊢ ∀ x ∈ range m, x ∉ range 14 → ∑ q ∈ range m, F x q * Oo x q = 0
  · intro i _ hi; rw [mem_range] at hi; /-> i : ℕ;  a✝ : i ∈ range m;  hi : ¬i < 14  ⊢ ∑ q ∈ range m, F i q * Oo i q = 0 -/ simp [Oo, hi]
lemma Q_add (m F X Y) : Qq m F (X + Y) = Qq m F X + Qq m F Y := by simp [Qq, s4, mul_add, sum_add_distrib, add_div]
lemma Q_sub (m F X Y) : Qq m F (X - Y) = Qq m F X - Qq m F Y := by simp [Qq, s4, mul_sub, sub_div]
lemma Q_smul (m F X) (c : ℝ) : Qq m F (c • X) = c * Qq m F X := by
  rw [Qq, Qq, ← mul_div_assoc]; /-> ⊢ (s4 m fun p q r s => F p q r s * (c • X) p q r s) / 2 = (c * s4 m fun p q r s => F p q r s * X p q r s) / 2 -/ simp [s4, mul_sum, mul_left_comm]
lemma Q_W (m G X Y) : Qq m G (Ww X Y) = pr m (fun p q => pr m (fun r s => Aa G p r q s) Y) X := by
  have a : s4 m (fun p q r s => G p q r s * (X r q * Y p s)) = s4 m (fun p q r s => G r q p s * (X p q * Y r s)) := ((s4_12 _ _).trans (s4_23 _ _)).trans (s4_12 _ _)
  have b : s4 m (fun p q r s => G p q r s * (X p s * Y r q)) = s4 m (fun p q r s => G p s r q * (X p q * Y r s)) := ((s4_23 _ _).trans (s4_34 _ _)).trans (s4_23 _ _)
  have c : s4 m (fun p q r s => G p q r s * (X r s * Y p q)) = s4 m (fun p q r s => G r s p q * (X p q * Y r s)) := s4_T _ _
  simp only [Qq, Ww, mul_add, mul_sub]
  --> ⊢ (s4 m fun p q r s => G p q r s * (X p q * Y r s) - G p q r s * (X r q * Y p s) - G p q r s * (X p s * Y r q) + G p q r s * (X r s * Y p q)) / 2 = …
  rw [s4_add, s4_sub, s4_sub, a, b, c, ← s4_sub, ← s4_sub, ← s4_add]
  --> ⊢ (s4 m fun p q r s => G p q r s * (X p q * Y r s) - G r q p s * (X p q * Y r s) - G p s r q * (X p q * Y r s) + G r s p q * (X p q * Y r s)) / 2 = …
  simp only [pr, s4, s2, sum_div, sum_mul, Aa]
  --> ⊢ ∑ x ∈ range m, ∑ x_1 ∈ range m, ∑ x_2 ∈ range m, ∑ i ∈ range m, (G x x_1 x_2 i * (X x x_1 * Y x_2 i) - G x_2 x_1 x i * (X x x_1 * Y x_2 i) - G x i x_2 x_1 * (X x x_1 * Y x_2 i) + G x_2 i x x_1 * (X x x_1 * Y x_2 i)) / 2 = ∑ x ∈ range m, ∑ q ∈ range m, ∑ x_1 ∈ range m, ∑ i ∈ range m, (G x q x_1 i - G x_1 q x i - G x i x_1 q + G x_1 i x q) / 2 * Y x_1 i * X x q
  exact scg fun _ _ => scg fun _ _ => scg fun _ _ => scg fun _ _ => by ring
def el (m : ℕ) (e : ℝ) (h : M2) (G : M4) (u v : Vec) : ℝ := e * dot m u v + pr m h (ga m u v) + Qq m G (Ga m u v)
def ff (h : M2) (G : M4) (p q : ℕ) : ℝ := h p q + ∑ i ∈ range 14, Aa G p i q i
def e0 (e : ℝ) (h : M2) (G : M4) : ℝ := e + ∑ i ∈ range 14, h i i + (∑ i ∈ range 14, ∑ j ∈ range 14, Aa G i j i j) / 2
def he (e : ℝ) (f : M2) (A : M4) (a b i j c d k l : ℕ) : ℝ :=
  Sg k l i j * (e * Sg a b c d + Op f a b c d + A a b c d) + Sg a b c d * (A k l i j - Op f k l i j) - Op (fun x y => Op (fun u v => A x u y v) k l i j) a b c d
def Ok (m a b i j : ℕ) : Prop := (14 ≤ a ∧ a < m) ∧ (14 ≤ b ∧ b < m) ∧ i < 14 ∧ j < 14
lemma elDD {m a b i j c d k l} (x : Ok m a b i j) (y : Ok m c d k l) (e h G) :
    el m e h G (Db a b i j) (Db c d k l) = he (e0 e h G) (ff h G) (Aa G) a b i j c d k l := by
  obtain ⟨ha, hb, hi, hj⟩ := x
  --> ha : 14 ≤ a ∧ a < m;  hb : 14 ≤ b ∧ b < m;  hi : i < 14;  hj : j < 14
  obtain ⟨hc, hd, hk, hl⟩ := y
  --> hc : 14 ≤ c ∧ c < m;  hd : 14 ≤ d ∧ d < m;  hk : k < 14;  hl : l < 14
  have hm : 14 ≤ m := by omega
  obtain ⟨p1, p2, p3⟩ := part ((np0.a i).a j) ((np0.a k).a l) ha hb hc hd
  --> p1 : ((dot m) ((cre a) ((cre b) ((ann j) ((ann i) Ph))))) ((cre c) ((cre d) ((ann l) ((ann k) Ph)))) = Sg a b c d * ((dot m) ((ann j) ((ann i) Ph))) ((ann l) ((ann k) Ph))
  --> p2 : ga m ((cre a) ((cre b) ((ann j) ((ann i) Ph)))) ((cre c) ((cre d) ((ann l) ((ann k) Ph)))) = ((dot m) ((ann j) ((ann i) Ph))) ((ann l) ((ann k) Ph)) • Xp a b c d + Sg a b c d • ga m ((ann j) ((ann i) Ph)) ((ann l) ((ann k) Ph))
  --> p3 : Ga m ((cre a) ((cre b) ((ann j) ((ann i) Ph)))) ((cre c) ((cre d) ((ann l) ((ann k) Ph)))) = ((dot m) ((ann j) ((ann i) Ph))) ((ann l) ((ann k) Ph)) • Ww (Ee a c) (Ee b d) + Ww (Xp a b c d) (ga m ((ann j) ((ann i) Ph)) ((ann l) ((ann k) Ph))) + Sg a b c d • Ga m ((ann j) ((ann i) Ph)) ((ann l) ((ann k) Ph))
  obtain ⟨q1, q2, q3⟩ := hole hm hi hj hk hl
  --> q1 : ((dot m) ((ann j) ((ann i) Ph))) ((ann l) ((ann k) Ph)) = Sg k l i j
  --> q2 : ga m ((ann j) ((ann i) Ph)) ((ann l) ((ann k) Ph)) = Sg k l i j • Oo - Xp k l i j
  --> q3 : Ga m ((ann j) ((ann i) Ph)) ((ann l) ((ann k) Ph)) = (Sg k l i j / 2) • Ww Oo Oo - Ww (Xp k l i j) Oo + Ww (Ee k i) (Ee l j)
  rw [el, Db, Db, p1, p2, p3, q1, q2, q3]
  --> ⊢ e * (Sg a b c d * Sg k l i j) + pr m h (Sg k l i j • Xp a b c d + Sg a b c d • (Sg k l i j • Oo - Xp k l i j)) + Qq m G (Sg k l i j • Ww (Ee a c) (Ee b d) + Ww (Xp a b c d) (Sg k l i j • Oo - Xp k l i j) + Sg a b c d • ((Sg k l i j / 2) • Ww Oo Oo - Ww (Xp k l i j) Oo + Ww (Ee k i) (Ee l j))) = …
  simp only [Q_add, Q_sub, Q_smul, Q_W, Xp, pr_add, pr_sub, pr_smul, pr_O hm, pr_E, ha.2, hb.2, hc.2, hd.2, hi.trans_le hm, hj.trans_le hm, hk.trans_le hm, hl.trans_le hm, he, Op, ff, e0]
  ring
lemma elPD {m c d k l} (y : Ok m c d k l) (e h G) : el m e h G Ph (Db c d k l) = Aa G k l c d ∧ el m e h G (Db c d k l) Ph = Aa G c d k l := by
  obtain ⟨hc, hd, hk, hl⟩ := y
  --> hc : 14 ≤ c ∧ c < m;  hd : 14 ≤ d ∧ d < m;  hk : k < 14;  hl : l < 14
  have hm : 14 ≤ m := by omega
  obtain ⟨p1, p2, p3⟩ := mixed hc hd hk hl
  --> p1 : ((dot m) Ph) (Db c d k l) = 0;  p2 : ga m Ph (Db c d k l) = 0
  --> p3 : Ga m Ph (Db c d k l) = Ww (Ee k c) (Ee l d)
  have q1 : dot m (Db c d k l) Ph = 0 := by rw [dot_comm, p1]
  have q2 : ga m (Db c d k l) Ph = 0 := by funext p q; rw [ga, dot_comm]; /-> p q : ℕ  ⊢ ((dot m) ((ann q) Ph)) ((ann p) (Db c d k l)) = 0 p q -/ exact congrFun₂ p2 q p
  have q3 : Ga m (Db c d k l) Ph = Ww (Ee c k) (Ee d l) := by
    funext p q r s; rw [Ga, dot_comm]; refine (congrFun₂ (congrFun₂ p3 q p) s r).trans ?_; simp only [Ww, Ee]; /-> p q r s : ℕ  ⊢ dl q k * dl p c * (dl s l * dl r d) - dl s k * dl p c * (dl q l * dl r d) - dl q k * dl r c * (dl s l * dl p d) + dl s k * dl r c * (dl q l * dl p d) = dl p c * dl q k * (dl r d * dl s l) - dl r c * dl q k * (dl p d * dl s l) - dl p c * dl s k * (dl r d * dl q l) + dl r c * dl s k * (dl p d * dl q l) -/ ring
  simp only [el, p1, p2, p3, q1, q2, q3, Q_W, pr_zero, pr_E, hc.2, hd.2, hk.trans_le hm, hl.trans_le hm, mul_zero, zero_add, and_self]
lemma elPP {m} (hm : 14 ≤ m) (e h G) : el m e h G Ph Ph = e0 e h G := by
  have d1 := fun p => dan hm (np0.a p)
  --> d1 : ∀ (p p_1 : ℕ) (v : Vec), ((dot m) ((ann p_1) ((ann p) Ph))) v = ((dot m) ((ann p) Ph)) ((cr p_1) v)
  have : ga m Ph Ph = Oo ∧ Ga m Ph Ph = (1/2 : ℝ) • Ww Oo Oo := by
    refine ⟨funext fun p => funext fun q => ?_, funext fun p => funext fun q => funext fun r => funext fun s => ?_⟩ <;>
    · simp only [ga, Ga, Ww, Pi.smul_apply, dan hm np0, d1, cra, cr0, map_sub, map_smul, map_zero, smul_eq_mul, sub_zero, smul_zero, pp hm]; ring
  simp only [el, this.1, this.2, pp hm, Q_smul, Q_W, pr_O hm, e0]; /-> ⊢ e * 1 + ∑ i ∈ range 14, h i i + 1 / 2 * ∑ i ∈ range 14, ∑ i_1 ∈ range 14, Aa G i i_1 i i_1 = e + ∑ i ∈ range 14, h i i + (∑ i ∈ range 14, ∑ i_1 ∈ range 14, Aa G i i_1 i i_1) / 2 -/ ring
lemma dnn (m v) : 0 ≤ dot m v v := by rw [dot_apply]; exact sum_nonneg fun _ _ => mul_self_nonneg _
def sh (h : M2) : M2 := fun p q => if p % 2 = q % 2 then h p q else 0
def sG (g : M4) : M4 := fun p q r s => if p % 2 = q % 2 ∧ r % 2 = s % 2 then g p q r s else 0
lemma el_eq (m e h g u v) : element m (· % 2) e h g u v = el m e (sh h) (sG g) u v := rfl
lemma cid {m K : ℕ} (hm : 14 ≤ m) (a b i j : ℕ → ℕ) (c : ℕ → ℝ) (ok : ∀ n < K, Ok m (a n) (b n) (i n) (j n)) (sp : ∀ n < K, a n % 2 = i n % 2 ∧ b n % 2 = j n % 2) (e h g) :
    ∃ v ∈ sector m (· % 2) 7 7, 0 < dot m v v ∧ el m e (sh h) (sG g) v v = e0 e (sh h) (sG g) + ∑ n ∈ range K, c n * (Aa (sG g) (a n) (b n) (i n) (j n) + Aa (sG g) (i n) (j n) (a n) (b n) +
      ∑ k ∈ range K, c k * he (e0 e (sh h) (sG g)) (ff (sh h) (sG g)) (Aa (sG g)) (a n) (b n) (i n) (j n) (a k) (b k) (i k) (j k)) := by
  have P : Ph ∈ sector m (· % 2) 7 7 := basis_mem ⟨range_mono hm, by decide, by decide, by decide⟩
  refine ⟨∑ n ∈ range K, c n • Db (a n) (b n) (i n) (j n) + Ph, add_mem (sum_mem fun n hn => Submodule.smul_mem _ _ ?_) P, ?_, ?_⟩
  --> n : ℕ;  hn : n ∈ range K  ⊢ Db (a n) (b n) (i n) (j n) ∈ sector m (fun x => x % 2) 7 7
  · obtain ⟨ha, hb, hi, hj⟩ := ok n (mem_range.1 hn)
    --> ha : 14 ≤ a n ∧ a n < m;  hb : 14 ≤ b n ∧ b n < m;  hi : i n < 14;  hj : j n < 14
    obtain ⟨s1, s2⟩ := sp n (mem_range.1 hn)
    --> s1 : a n % 2 = i n % 2;  s2 : b n % 2 = j n % 2
    have := excite_mem (q := i n) (excite_mem (q := j n) P hb.2 s2) ha.2 s1
    --> this : (cre (a n)) ((ann (i n)) ((cre (b n)) ((ann (j n)) Ph))) ∈ sector m (fun x => x % 2) 7 7
    rw [ann_cre, if_neg (by omega), ann_ann] at this
    --> this : (cre (a n)) (0 - (cre (b n)) (-(ann (j n)) ((ann (i n)) Ph))) ∈ sector m (fun x => x % 2) 7 7
    simpa [Db] using this
  --> ⊢ 0 < ((dot m) (∑ n ∈ range K, c n • Db (a n) (b n) (i n) (j n) + Ph)) (∑ n ∈ range K, c n • Db (a n) (b n) (i n) (j n) + Ph)
  · have z : dot m Ph (∑ n ∈ range K, c n • Db (a n) (b n) (i n) (j n)) = 0 := by
      rw [map_sum]; refine sum_eq_zero fun n hn => ?_
      --> n : ℕ;  hn : n ∈ range K  ⊢ ((dot m) Ph) (c n • Db (a n) (b n) (i n) (j n)) = 0
      obtain ⟨ha, hb, hi, hj⟩ := ok n (mem_range.1 hn)
      --> ha : 14 ≤ a n ∧ a n < m;  hb : 14 ≤ b n ∧ b n < m;  hi : i n < 14;  hj : j n < 14
      rw [map_smul, (mixed ha hb hi hj).1, smul_zero]
    generalize ∑ n ∈ range K, c n • Db (a n) (b n) (i n) (j n) = X at z
    --> X : Vec;  z : ((dot m) Ph) X = 0  ⊢ 0 < ((dot m) (X + Ph)) (X + Ph)
    have z' : dot m X Ph = 0 := by rw [dot_comm, z]
    simp only [map_add, LinearMap.add_apply, z, z', pp hm]; /-> ⊢ 0 < ((dot m) X) X + 0 + (0 + 1) -/ linarith [dnn m X]
  --> ⊢ el m e (sh h) (sG g) (∑ n ∈ range K, c n • Db (a n) (b n) (i n) (j n) + Ph) (∑ n ∈ range K, c n • Db (a n) (b n) (i n) (j n) + Ph) = …
  · let x : ℕ → ℝ := fun n => Nat.casesOn n 1 c
    let u : ℕ → Vec := fun n => Nat.casesOn n Ph fun n => Db (a n) (b n) (i n) (j n)
    have x0 : x 0 = 1 := rfl
    have x1 (n) : x (n + 1) = c n := rfl
    have u0 : u 0 = Ph := rfl
    have u1 (n) : u (n + 1) = Db (a n) (b n) (i n) (j n) := rfl
    clear_value x u
    have : ∑ n ∈ range K, c n • Db (a n) (b n) (i n) (j n) + Ph = ∑ n ∈ range (K + 1), x n • u n := by simp only [sum_range_succ' _ K, x0, x1, u0, u1, one_smul]
    rw [this, ← el_eq, element_sum]
    --> ⊢ ∑ i ∈ range (K + 1), ∑ j ∈ range (K + 1), x i * element m (fun x => x % 2) e h g (u i) (u j) * x j = …
    simp only [sum_range_succ' _ K, x0, x1, u0, u1, el_eq, elPP hm, one_mul, mul_one]
    --> ⊢ ∑ x ∈ range K, (∑ x_1 ∈ range K, c x * el m e (sh h) (sG g) (Db (a x) (b x) (i x) (j x)) (Db (a x_1) (b x_1) (i x_1) (j x_1)) * c x_1 + c x * el m e (sh h) (sG g) (Db (a x) (b x) (i x) (j x)) Ph) + (∑ x ∈ range K, el m e (sh h) (sG g) Ph (Db (a x) (b x) (i x) (j x)) * c x + e0 e (sh h) (sG g)) = …
    rw [← add_assoc, ← sum_add_distrib, add_comm]; congr 1
    --> ⊢ ∑ x ∈ range K, (… + … + …) = …
    refine scg fun n hn => ?_
    --> n : ℕ;  hn : n < K
    --> ⊢ ∑ x ∈ range K, c n * el m e (sh h) (sG g) (Db (a n) (b n) (i n) (j n)) (Db (a x) (b x) (i x) (j x)) * c x + c n * el m e (sh h) (sG g) (Db (a n) (b n) (i n) (j n)) Ph + el m e (sh h) (sG g) Ph (Db (a n) (b n) (i n) (j n)) * c n = …
    rw [(elPD (ok n hn) _ _ _).1, (elPD (ok n hn) _ _ _).2, mul_add, mul_sum, add_assoc, add_comm]; congr 1
    --> ⊢ c n * Aa (sG g) (a n) (b n) (i n) (j n) + Aa (sG g) (i n) (j n) (a n) (b n) * c n = c n * (Aa (sG g) (a n) (b n) (i n) (j n) + Aa (sG g) (i n) (j n) (a n) (b n))
    · ring
    --> ⊢ … = ∑ i_1 ∈ range K, c n * (c i_1 * he (e0 e (sh h) (sG g)) (ff (sh h) (sG g)) (Aa (sG g)) (a n) (b n) (i n) (j n) (a i_1) (b i_1) (i i_1) (j i_1))
    · exact scg fun k hk => by rw [elDD (ok n hn) (ok k hk)]; /-> k : ℕ;  hk : k < K  ⊢ c n * he (e0 e (sh h) (sG g)) (ff (sh h) (sG g)) (Aa (sG g)) (a n) (b n) (i n) (j n) (a k) (b k) (i k) (j k) * c k = c n * (c k * he (e0 e (sh h) (sG g)) (ff (sh h) (sG g)) (Aa (sG g)) (a n) (b n) (i n) (j n) (a k) (b k) (i k) (j k)) -/ ring
lemma he0 {a b i j c d k l : ℕ} (e f A) (h : ¬ if k = i ∨ k = j ∨ l = i ∨ l = j then a = c ∨ a = d ∨ b = c ∨ b = d ∨ i + j = k + l else a = c ∧ b = d ∨ a = d ∧ b = c) : he e f A a b i j c d k l = 0 := by
  have S {a b c d : ℕ} (h : ¬ (a = c ∧ b = d ∨ a = d ∧ b = c)) : Sg a b c d = 0 := by
    simp only [Sg, dl]; /-> ⊢ (((if a = c then 1 else 0) * if b = d then 1 else 0) - (if a = d then 1 else 0) * if b = c then 1 else 0) = 0 -/ split_ifs <;> first | omega | norm_num
  have P {a b c d : ℕ} (h : ¬ (a = c ∨ a = d ∨ b = c ∨ b = d)) (F) : Op F a b c d = 0 := by
    simp only [not_or] at h; /-> h : ¬a = c ∧ ¬a = d ∧ ¬b = c ∧ ¬b = d -/ simp [Op, dl, h]
  split_ifs at h with g
  --> g : k = i ∨ k = j ∨ l = i ∨ l = j;  h : ¬(a = c ∨ a = d ∨ b = c ∨ b = d ∨ i + j = k + l)
  · rw [he, S (a := k) (by omega), S (a := a) (by omega)]; /-> ⊢ 0 * (e * 0 + Op f a b c d + A a b c d) + 0 * (A k l i j - Op f k l i j) - Op (fun x y => Op (fun u v => A x u y v) k l i j) a b c d = 0 -/ simp [P (a := a) (b := b) (c := c) (d := d) (by omega)]
  --> g : ¬(k = i ∨ k = j ∨ l = i ∨ l = j);  h : ¬(a = c ∧ b = d ∨ a = d ∧ b = c)
  · rw [he, S (a := k) (by omega), S h]; simp only [P g]; /-> ⊢ 0 * (e * 0 + Op f a b c d + A a b c d) + 0 * (A k l i j - 0) - Op (fun x y => 0) a b c d = 0 -/ simp [Op]
end Wk
end
end

-- Module Or
section
open QM QM.CI Finset
noncomputable section
namespace Wk
lemma sb {ι} {s : Finset ι} {f : ι → ℝ} {B : ℝ} (n : ℕ) (hn : s.card ≤ n) (hB : 0 ≤ B) (h : ∀ i ∈ s, |f i| ≤ B) : |∑ i ∈ s, f i| ≤ n * B := by
  refine (abs_sum_le_sum_abs _ _).trans ((sum_le_sum h).trans ?_)
  rw [sum_const, nsmul_eq_mul]; gcongr
lemma mb {a b A B : ℝ} (h : |a| ≤ A) (g : |b| ≤ B) : |a * b| ≤ A * B := by
  rw [abs_mul]; exact mul_le_mul h g (abs_nonneg _) ((abs_nonneg _).trans h)
open Matrix in
lemma orthM {n : ℕ} (hn : n ≤ 200) (A : Matrix (Fin n) (Fin n) ℝ) (hA : A.IsHermitian) (h : ∀ i j, |A i j| ≤ 1e-26) :
    ∃ B : Matrix (Fin n) (Fin n) ℝ, (∀ i j, |B i j| ≤ 1.6e-19) ∧ (1 + B) * (1 + A) * (1 + B)ᵀ = 1 := by
  obtain ⟨U, d, u1, u2, e⟩ : ∃ (U : Matrix (Fin n) (Fin n) ℝ) (d : Fin n → ℝ), U * Uᵀ = 1 ∧ Uᵀ * U = 1 ∧ A * U = U * diagonal d := by
    refine ⟨hA.eigenvectorUnitary, hA.eigenvalues, hA.eigenvectorUnitary.2.2, hA.eigenvectorUnitary.2.1, ?_⟩
    --> ⊢ A * ↑hA.eigenvectorUnitary = ↑hA.eigenvectorUnitary * diagonal hA.eigenvalues
    ext i j; rw [mul_diagonal, mul_comm]; /-> i j : Fin n  ⊢ (A * ↑hA.eigenvectorUnitary) i j = hA.eigenvalues j * ↑hA.eigenvectorUnitary i j -/ exact congrFun (hA.mulVec_eigenvectorBasis j) i
  have cd : (univ : Finset (Fin n)).card ≤ 200 := by simpa
  have ub (i j) : |U i j| ≤ 1 := by
    have := congrFun₂ u1 i i
    --> this : (U * Uᵀ) i i = 1 i i
    simp only [Matrix.mul_apply, transpose_apply, one_apply_eq] at this
    --> this : ∑ j, U i j * U i j = 1
    exact abs_le_one_iff_mul_self_le_one.2 ((single_le_sum (f := fun j => U i j * U i j) (fun _ _ => mul_self_nonneg _) (mem_univ j)).trans this.le)
  have db (k) : |d k| ≤ 4e-22 := by
    have : d k = (Uᵀ * (A * U)) k k := by rw [e, ← Matrix.mul_assoc, u2]; /-> ⊢ d k = (1 * diagonal d) k k -/ simp
    rw [this]; simp only [Matrix.mul_apply, transpose_apply]
    --> ⊢ |∑ j, U j k * ∑ j_1, A j j_1 * U j_1 k| ≤ 4e-22
    exact (sb 200 cd (by norm_num) fun i _ => mb (ub i k) (sb 200 cd (by norm_num) fun j _ => mb (h i j) (ub j k))).trans (by norm_num)
  have ex (k) : ∃ g : ℝ, |g| ≤ 8e-22 ∧ (1 + g) * (1 + d k) * (1 + g) = 1 := by
    obtain ⟨l, r⟩ := abs_le.1 (db k)
    --> l : -4e-22 ≤ d k;  r : d k ≤ 4e-22
    obtain ⟨g, a, b⟩ := intermediate_value_Icc (a := (-8e-22 : ℝ)) (b := 8e-22) (f := fun g => (1 + g) * (1 + d k) * (1 + g)) (by norm_num) (by fun_prop) (show (1 : ℝ) ∈ _ from ⟨by norm_num at l r ⊢; linarith, by norm_num at l r ⊢; /-> l : -(1 / 2500000000000000000000) ≤ d k;  r : d k ≤ 1 / 2500000000000000000000  ⊢ 1 ≤ 1250000000000000000001 / 1250000000000000000000 * (1 + d k) * (1250000000000000000001 / 1250000000000000000000) -/ linarith⟩)
    --> g : ℝ;  a : g ∈ Set.Icc (-8e-22) 8e-22;  b : (fun g => (1 + g) * (1 + d k) * (1 + g)) g = 1
    exact ⟨g, abs_le.2 a, b⟩
  choose g g1 g2 using ex
  --> g : Fin n → ℝ;  g1 : ∀ (k : Fin n), |g k| ≤ 8e-22
  --> g2 : ∀ (k : Fin n), (1 + g k) * (1 + d k) * (1 + g k) = 1
  have a (f : Fin n → ℝ) : 1 + U * diagonal f * Uᵀ = U * diagonal (fun k => 1 + f k) * Uᵀ := by
    rw [← diagonal_add, Matrix.mul_add, Matrix.add_mul, diagonal_one, Matrix.mul_one, u1]
  have b (f g : Fin n → ℝ) : U * diagonal f * Uᵀ * (U * diagonal g * Uᵀ) = U * diagonal (fun k => f k * g k) * Uᵀ := by
    rw [← diagonal_mul_diagonal]; simp only [Matrix.mul_assoc]; /-> ⊢ U * (diagonal f * (Uᵀ * (U * (diagonal g * Uᵀ)))) = U * (diagonal f * (diagonal g * Uᵀ)) -/ rw [← Matrix.mul_assoc Uᵀ, u2, Matrix.one_mul]
  have c (f : Fin n → ℝ) : (U * diagonal f * Uᵀ)ᵀ = U * diagonal f * Uᵀ := by simp [Matrix.mul_assoc]
  have eA : A = U * diagonal d * Uᵀ := by rw [← e, Matrix.mul_assoc, u1, Matrix.mul_one]
  refine ⟨U * diagonal g * Uᵀ, fun i j => ?_, ?_⟩
  --> i j : Fin n  ⊢ |(U * diagonal g * Uᵀ) i j| ≤ 16e-20
  · rw [Matrix.mul_apply]; simp only [mul_diagonal, transpose_apply]
    --> ⊢ |∑ j_1, U i j_1 * g j_1 * U j j_1| ≤ 16e-20
    exact (sb 200 cd (by norm_num) fun k _ => mb (mb (ub i k) (g1 k)) (ub j k)).trans (by norm_num)
  --> ⊢ (1 + U * diagonal g * Uᵀ) * (1 + A) * (1 + U * diagonal g * Uᵀ)ᵀ = 1
  · rw [eA, a, a, c, b, b]; simp only [g2]; /-> ⊢ (U * diagonal fun k => 1) * Uᵀ = 1 -/ rw [diagonal_one, Matrix.mul_one, u1]
def Nr (n : ℕ) (T : M2) : Prop := ∀ i < n, ∀ p < n, |T i p - dl i p| ≤ 1.6e-19
lemma orth_ex {n} (hn : n ≤ 200) (S : M2) (sy : ∀ i j, S i j = S j i) (h : ∀ i < n, ∀ j < n, |S i j - dl i j| ≤ 1e-26) :
    ∃ T : M2, Nr n T ∧ ∀ i < n, ∀ j < n, ∑ p ∈ range n, ∑ q ∈ range n, T i p * S p q * T j q = dl i j := by
  obtain ⟨B, b1, b2⟩ := orthM hn (Matrix.of fun i j : Fin n => S i j - dl i j) (by ext i j; simp [sy j i, dl_comm j i]) fun i j => h i i.2 j j.2
  --> B : Matrix (Fin n) (Fin n) ℝ;  b1 : ∀ (i j : Fin n), |B i j| ≤ 16e-20
  --> b2 : (1 + B) * (1 + Matrix.of fun i j => S ↑i ↑j - dl ↑i ↑j) * (1 + B).transpose = 1
  have o (i j : Fin n) : (1 : Matrix (Fin n) (Fin n) ℝ) i j = dl i j := by simp [Matrix.one_apply, dl, Fin.ext_iff]
  refine ⟨fun i p => dl i p + if h : i < n ∧ p < n then B ⟨i, h.1⟩ ⟨p, h.2⟩ else 0, fun i hi p hp => by simpa [hi, hp] using b1 ⟨i, hi⟩ ⟨p, hp⟩, fun i hi j hj => ?_⟩
  --> i : ℕ;  hi : i < n;  j : ℕ;  hj : j < n
  --> ⊢ ∑ p ∈ range n, ∑ q ∈ range n, (fun i p => dl i p + if h : i < n ∧ p < n then B ⟨i, ⋯⟩ ⟨p, ⋯⟩ else 0) i p * S p q * (fun i p => dl i p + if h : i < n ∧ p < n then B ⟨i, ⋯⟩ ⟨p, ⋯⟩ else 0) j q = dl i j
  have := congrFun₂ b2 ⟨i, hi⟩ ⟨j, hj⟩
  --> this : ((1 + B) * (1 + Matrix.of fun i j => S ↑i ↑j - dl ↑i ↑j) * (1 + B).transpose) ⟨i, hi⟩ ⟨j, hj⟩ = 1 ⟨i, hi⟩ ⟨j, hj⟩
  simp only [Matrix.mul_apply, Matrix.transpose_apply, Matrix.add_apply, o, Matrix.of_apply, add_sub_cancel, sum_mul] at this
  --> this : ∑ x, ∑ i_1, (dl i ↑i_1 + B ⟨i, hi⟩ i_1) * S ↑i_1 ↑x * (dl j ↑x + B ⟨j, hj⟩ x) = dl i j
  rw [← this, sum_comm]; /-> ⊢ ∑ y ∈ range n, ∑ x ∈ range n, … i x * S x y * … j y = ∑ x, ∑ i_1, (dl i ↑i_1 + B ⟨i, hi⟩ i_1) * S ↑i_1 ↑x * (dl j ↑x + B ⟨j, hj⟩ x) -/ simp only [sum_range, hi, hj, Fin.is_lt, and_self, dite_true, Fin.eta]
lemma near {n T} (hn : n ≤ 200) (h : Nr n T) {i} (hi : i < n) {f g : ℕ → ℝ} {e B : ℝ} (a : ∀ p < n, |f p - g p| ≤ e) (b : ∀ p < n, |g p| ≤ B) :
    |∑ p ∈ range n, T i p * f p - g i| ≤ 2 * e + 3.2e-17 * B := by
  have e0 := (abs_nonneg _).trans (a i hi)
  --> e0 : 0 ≤ e
  have B0 := (abs_nonneg _).trans (b i hi)
  --> B0 : 0 ≤ B
  have : ∑ p ∈ range n, T i p * f p - g i = ∑ p ∈ range n, (T i p - dl i p) * f p + (f i - g i) := by simp [sub_mul, dl, hi]
  have k := sb (s := range n) 200 (by simpa) (by positivity) fun p hp => mb (h i hi p (mem_range.1 hp)) (show |f p| ≤ e + B by linarith [abs_sub_abs_le_abs_sub (f p) (g p), a p (mem_range.1 hp), b p (mem_range.1 hp)])
  --> k : |∑ i_1 ∈ range n, (T i i_1 - dl i i_1) * f i_1| ≤ ↑200 * (16e-20 * (e + B))
  rw [this]; refine (abs_add_le _ _).trans ((add_le_add k (a i hi)).trans ?_); norm_num; /-> ⊢ 200 * (1 / 6250000000000000000 * (e + B)) + e ≤ 2 * e + 1 / 31250000000000000 * B -/ linarith
lemma dal {m p} (h : p < m) (v) : dot m (ann p v) (ann p v) ≤ dot m v v := by
  have := dnn m (cre p v)
  --> this : 0 ≤ ((dot m) ((cre p) v)) ((cre p) v)
  rw [dot_cre h, ann_cre, if_pos rfl, map_sub, dcr h] at this; /-> this : 0 ≤ ((dot m) v) v - ((dot m) ((ann p) v)) ((ann p) v) -/ linarith
lemma dab {m u w} {B : ℝ} (a : dot m u u ≤ B) (b : dot m w w ≤ B) : |dot m u w| ≤ B := by
  have x := dnn m (u + w)
  --> x : 0 ≤ ((dot m) (u + w)) (u + w)
  have y := dnn m (u - w)
  --> y : 0 ≤ ((dot m) (u - w)) (u - w)
  have z : dot m w u = dot m u w := by rw [dot_comm]
  simp only [map_add, map_sub, LinearMap.add_apply, LinearMap.sub_apply, z] at x y
  --> x : 0 ≤ ((dot m) u) u + ((dot m) u) w + (((dot m) u) w + ((dot m) w) w)
  --> y : 0 ≤ ((dot m) u) u - ((dot m) u) w - (((dot m) u) w - ((dot m) w) w)
  exact abs_le.2 ⟨by linarith, by linarith⟩
lemma el_near {m} (hm : m ≤ 400) (e E : ℝ) {h h' : M2} {g g' : M4} (a : ∀ p < m, ∀ q < m, |h' p q - h p q| ≤ 1e-10) (b : ∀ p < m, ∀ q < m, ∀ r < m, ∀ s < m, |g' p q r s - g p q r s| ≤ 1e-14) (v) :
    el m e (sh h') (sG g') v v ≤ el m (e - E + 0.0002) (sh h) (sG g) v v + E * dot m v v := by
  have d := dnn m v
  --> d : 0 ≤ ((dot m) v) v
  have S {f : ℕ → ℝ} {B : ℝ} (hB : 0 ≤ B) (h : ∀ i < m, |f i| ≤ B) : |∑ i ∈ range m, f i| ≤ 400 * B := by
    simpa using sb (s := range m) 400 (by simpa) hB fun i hi => h i (mem_range.1 hi)
  have x : |∑ p ∈ range m, ∑ q ∈ range m, (sh h' p q - sh h p q) * ga m v v p q| ≤ 400 * (400 * (1e-10 * dot m v v)) :=
    S (by positivity) fun p hp => S (by positivity) fun q hq => mb (by unfold sh; split_ifs; exact a p hp q hq; norm_num) (dab (dal hp v) (dal hq v))
  have y : |∑ p ∈ range m, ∑ q ∈ range m, ∑ r ∈ range m, ∑ s ∈ range m, (sG g' p q r s - sG g p q r s) * Ga m v v p q r s| ≤ 400 * (400 * (400 * (400 * (1e-14 * dot m v v)))) :=
    S (by positivity) fun p hp => S (by positivity) fun q hq => S (by positivity) fun r hr => S (by positivity) fun s hs =>
      mb (by unfold sG; split_ifs; exact b p hp q hq r hr s hs; norm_num) (dab ((dal hr _).trans (dal hp v)) ((dal hs _).trans (dal hq v)))
  replace x := (abs_le.1 x).2
  --> x : ∑ p ∈ range m, ∑ q ∈ range m, (sh h' p q - sh h p q) * ga m v v p q ≤ 400 * (400 * (1e-10 * ((dot m) v) v))
  replace y := (abs_le.1 y).2
  --> y : ∑ p ∈ range m, ∑ q ∈ range m, ∑ r ∈ range m, ∑ s ∈ range m, (sG g' p q r s - sG g p q r s) * Ga m v v p q r s ≤ 400 * (400 * (400 * (400 * (1e-14 * ((dot m) v) v))))
  simp only [sub_mul, sum_sub_distrib] at x y
  --> x : ∑ x ∈ range m, ∑ x_1 ∈ range m, sh h' x x_1 * ga m v v x x_1 - ∑ x ∈ range m, ∑ x_1 ∈ range m, sh h x x_1 * ga m v v x x_1 ≤ …
  --> y : ∑ x ∈ range m, ∑ x_1 ∈ range m, ∑ x_2 ∈ range m, ∑ x_3 ∈ range m, sG g' x x_1 x_2 x_3 * Ga m v v x x_1 x_2 x_3 - ∑ x ∈ range m, ∑ x_1 ∈ range m, ∑ x_2 ∈ range m, ∑ x_3 ∈ range m, sG g x x_1 x_2 x_3 * Ga m v v x x_1 x_2 x_3 ≤ …
  simp only [el, pr, Qq, s2, s4]
  norm_num at x y ⊢; /-> x : … ≤ 400 * (400 * (1 / 10000000000 * ((dot m) v) v)) + …;  y : … ≤ 400 * (400 * (400 * (400 * (1 / 100000000000000 * ((dot m) v) v)))) + …  ⊢ (long) -/ linarith
lemma ubd (nu : List (ℝ × Space)) {n : ℕ} (hn : n ≤ 200) (b : ℕ → Space → ℝ) (hb : ∀ p, Trial (b p)) (hS : ∀ i < n, ∀ j < n, |(∫ x, b i x * b j x) - dl i j| ≤ 1e-26) (h : M2) (g : M4)
    (eh : ∀ p < n, ∀ q < n, form₁ (fun y => -(nu.map fun n => n.1 / ‖y - n.2‖).sum) (b p) (b q) = h p q ∧ |h p q| ≤ 1000000)
    (eg : ∀ p < n, ∀ q < n, ∀ r < n, ∀ s < n, (∫ y, ∫ z, (b p * b q) y * (b r * b s) z / ‖y - z‖) = g p q r s ∧ |g p q r s| ≤ 20)
    {v : Vec} (hv : v ∈ sector (2 * n) (· % 2) 7 7) (pos : 0 < dot (2 * n) v v) {E : ℝ}
    (hE : el (2 * n) (nuclearRepulsion nu - E + 0.0002) (sh fun p q => h (p / 2) (q / 2)) (sG fun p q r s => g (p / 2) (q / 2) (r / 2) (s / 2)) v v ≤ 0) : (molecule 14 7 nu).groundEnergy ≤ E := by
  obtain ⟨T, t1, t2⟩ := orth_ex hn (fun i j => ∫ x, b i x * b j x) (fun i j => by simp only [mul_comm]) hS
  --> T : M2;  t1 : Nr n T
  --> t2 : ∀ i < n, ∀ j < n, ∑ p ∈ range n, ∑ q ∈ range n, (T i p * ∫ (x : Space), b p x * b q x) * T j q = dl i j
  have o : Orbitals n (combine n b T) := by
    refine ⟨fun i _ => by unfold combine; fun_prop, fun i hi j hj => ?_⟩
    --> i : ℕ;  hi : i < n;  j : ℕ;  hj : j < n
    --> ⊢ ∫ (y : Space), combine n b T i y * combine n b T j y = if i = j then 1 else 0
    have := t2 i hi j hj
    --> this : ∑ p ∈ range n, ∑ q ∈ range n, (T i p * ∫ (x : Space), b p x * b q x) * T j q = dl i j
    rw [dl] at this; rw [← this]; unfold combine
    --> this : ∑ p ∈ range n, ∑ q ∈ range n, (T i p * ∫ (x : Space), b p x * b q x) * T j q = if i = j then 1 else 0
    --> ⊢ ∫ (y : Space), (∑ p ∈ range n, T i p * b p y) * ∑ p ∈ range n, T j p * b p y = ∑ p ∈ range n, ∑ q ∈ range n, (T i p * ∫ (x : Space), b p x * b q x) * T j q
    rw [integral_sum_mul_sum]
    --> ⊢ ∀ i ∈ range n, ∀ j ∈ range n, Integrable (fun x => b i x * b j x) volume
    all_goals first | (intros; fun_prop) | exact scg fun _ _ => scg fun _ _ => by ring
  have so := SpinOrbitals.interleave (φ := fun _ => combine n b T) fun _ _ => o
  --> so : CI.SpinOrbitals (2 * n) (fun x => x % 2) fun p => combine n b T (p / 2)
  have EE := elements_molecule 14 7 nu
  --> EE : Elements (form (molecule 14 7 nu)) (nuclearRepulsion nu) (form₁ fun y => -(List.map (fun n => n.1 / ‖y - n.2‖) nu).sum) fun ρ σ => ∫ (y : Space) (z : Space), ρ y * σ z / ‖y - z‖
  have ov := overlap_wave so (show 7 + 7 = 14 from rfl) hv hv
  --> ov : ∫ (x : Config 14), wave 14 7 (2 * n) (fun x => x % 2) (fun p => combine n b T (p / 2)) v x * wave 14 7 (2 * n) (fun x => x % 2) (fun p => combine n b T (p / 2)) v x = ((dot (2 * n)) v) v
  have ew := element_wave EE so (show 7 + 7 = 14 from rfl) hv hv
  simp only [← sq] at ov
  --> ov : ∫ (x : Config 14), … ^ 2 = ((dot (2 * n)) v) v
  refine (regular_molecule 14 7 nu).groundEnergy_le ((smoothable_pauli 7).admits (trial_wave (up := 7) (v := v) so) pauli_wave) (by rwa [ov]) ?_
  --> ⊢ (molecule 14 7 nu).energy (wave 14 7 (2 * n) (fun x => x % 2) (fun p => combine n b T (p / 2)) v) ≤ E * ∫ (x : Config 14), wave 14 7 (2 * n) (fun x => x % 2) (fun p => combine n b T (p / 2)) v x ^ 2
  rw [ov, ← form_self, ew, el_eq]
  --> ⊢ el (2 * n) (nuclearRepulsion nu) (sh fun p q => form₁ (fun y => -(List.map (fun n => n.1 / ‖y - n.2‖) nu).sum) (combine n b T (p / 2)) (combine n b T (q / 2))) (sG fun p q r s => ∫ (y : Space) (z : Space), (combine n b T (p / 2) * combine n b T (q / 2)) y * (combine n b T (r / 2) * combine n b T (s / 2)) z / ‖y - z‖) v v ≤ E * ((dot (2 * n)) v) v
  refine (el_near (by omega) _ E (fun p hp q hq => ?_) (fun p hp q hq r hr s hs => ?_) v).trans (add_le_of_nonpos_left hE)
  --> p : ℕ;  hp : p < 2 * n;  q : ℕ;  hq : q < 2 * n  ⊢ |… - h (p / 2) (q / 2)| ≤ 1e-10
  · rw [EE.one_combine fun p _ => hb p]
    --> ⊢ |∑ p_1 ∈ range n, ∑ q_1 ∈ range n, T (p / 2) p_1 * form₁ … (b p_1) (b q_1) * T (q / 2) q_1 - h (p / 2) (q / 2)| ≤ 1e-10
    have hp' : p / 2 < n := by omega
    have hq' : q / 2 < n := by omega
    have := near hn t1 hp' (g := fun a => h a (q / 2)) (fun a ha => near hn t1 hq' (f := h a) (g := h a) (e := 0) (by simp) fun c hc => (eh a ha c hc).2) fun a ha => (eh a ha _ hq').2
    --> this : |∑ p_1 ∈ range n, T (p / 2) p_1 * ∑ p ∈ range n, T (q / 2) p * h p_1 p - h (p / 2) (q / 2)| ≤ 2 * (2 * 0 + 32e-18 * 1000000) + 32e-18 * 1000000
    refine le_trans (le_of_eq ?_) (this.trans (by norm_num))
    --> ⊢ … = |∑ p_1 ∈ range n, T (p / 2) p_1 * ∑ p ∈ range n, T (q / 2) p * h p_1 p - h (p / 2) (q / 2)|
    congr 2; simp only [mul_sum]
    --> ⊢ … = ∑ x ∈ range n, ∑ i ∈ range n, T (p / 2) x * (T (q / 2) i * h x i)
    exact scg fun a ha => scg fun c hc => by rw [(eh a ha c hc).1]; /-> a : ℕ;  ha : a < n;  c : ℕ;  hc : c < n  ⊢ T (p / 2) a * h a c * T (q / 2) c = T (p / 2) a * (T (q / 2) c * h a c) -/ ring
  --> p : ℕ;  hp : p < 2 * n;  q : ℕ;  hq : q < 2 * n;  r : ℕ;  hr : r < 2 * n;  s : ℕ;  hs : s < 2 * n
  --> ⊢ |(∫ (y : Space) (z : Space), …) - g (p / 2) (q / 2) (r / 2) (s / 2)| ≤ 1e-14
  · have k := EE.two_combine (M := n) (b := b) (U := T) (V := T) (fun p _ => hb p) (p / 2) (q / 2) (r / 2) (s / 2)
    --> k : ∫ (y : Space) (z : Space), (combine n b T (p / 2) * combine n b T (q / 2)) y * (combine n b T (r / 2) * combine n b T (s / 2)) z / ‖y - z‖ = ∑ p_1 ∈ range n, ∑ q_1 ∈ range n, ∑ r_1 ∈ range n, ∑ s_1 ∈ range n, (T (p / 2) p_1 * T (q / 2) q_1 * ∫ (y : Space) (z : Space), (b p_1 * b q_1) y * (b r_1 * b s_1) z / ‖y - z‖) * (T (r / 2) r_1 * T (s / 2) s_1)
    beta_reduce at k ⊢
    rw [k]
    --> ⊢ |∑ p_1 ∈ range n, ∑ q_1 ∈ range n, ∑ r_1 ∈ range n, ∑ s_1 ∈ range n, (T (p / 2) p_1 * T (q / 2) q_1 * ∫ (y : Space) (z : Space), (b p_1 * b q_1) y * (b r_1 * b s_1) z / ‖y - z‖) * (T (r / 2) r_1 * T (s / 2) s_1) - g (p / 2) (q / 2) (r / 2) (s / 2)| ≤ 1e-14
    have hp' : p / 2 < n := by omega
    have hq' : q / 2 < n := by omega
    have hr' : r / 2 < n := by omega
    have hs' : s / 2 < n := by omega
    have := near hn t1 hp' (g := fun a => g a (q / 2) (r / 2) (s / 2)) (fun a ha => near hn t1 hq' (g := fun c => g a c (r / 2) (s / 2)) (fun c hc => near hn t1 hr' (g := fun d => g a c d (s / 2))
      (fun d hd => near hn t1 hs' (f := g a c d) (g := g a c d) (e := 0) (by simp) fun f hf => (eg a ha c hc d hd f hf).2) fun d hd => (eg a ha c hc d hd _ hs').2) fun c hc => (eg a ha c hc _ hr' _ hs').2) fun a ha => (eg a ha _ hq' _ hr' _ hs').2
    --> this : |∑ p_1 ∈ range n, T (p / 2) p_1 * ∑ p ∈ range n, T (q / 2) p * ∑ p_2 ∈ range n, T (r / 2) p_2 * ∑ p_3 ∈ range n, T (s / 2) p_3 * g p_1 p p_2 p_3 - g (p / 2) (q / 2) (r / 2) (s / 2)| ≤ 2 * (2 * (2 * (2 * 0 + 32e-18 * 20) + 32e-18 * 20) + 32e-18 * 20) + 32e-18 * 20
    refine le_trans (le_of_eq ?_) (this.trans (by norm_num))
    --> ⊢ … = |∑ p_1 ∈ range n, T (p / 2) p_1 * ∑ p ∈ range n, T (q / 2) p * ∑ p_2 ∈ range n, T (r / 2) p_2 * ∑ p_3 ∈ range n, T (s / 2) p_3 * g p_1 p p_2 p_3 - g (p / 2) (q / 2) (r / 2) (s / 2)|
    congr 2; simp only [mul_sum]
    --> ⊢ … = ∑ x ∈ range n, ∑ x_1 ∈ range n, ∑ x_2 ∈ range n, ∑ i ∈ range n, T (p / 2) x * (T (q / 2) x_1 * (T (r / 2) x_2 * (T (s / 2) i * g x x_1 x_2 i)))
    exact scg fun a ha => scg fun c hc => scg fun d hd => scg fun f hf => by rw [(eg a ha c hc d hd f hf).1]; /-> a : ℕ;  ha : a < n;  c : ℕ;  hc : c < n;  d : ℕ;  hd : d < n;  f : ℕ;  hf : f < n  ⊢ T (p / 2) a * T (q / 2) c * g a c d f * (T (r / 2) d * T (s / 2) f) = T (p / 2) a * (T (q / 2) c * (T (r / 2) d * (T (s / 2) f * g a c d f))) -/ ring
end Wk
end
end

-- Module Up
section
open QM Finset Real Numerics
noncomputable section
namespace T
variable [D0] [D3] [D6]
lemma u_pot : (fun y : Space => -((dilated t nuclei).map fun n => n.1/‖y-n.2‖).sum) = fun y => -Wt t y := by
  funext y
  --> y : Space  ⊢ -(List.map (fun n => n.1 / ‖y - n.2‖) (dilated t nuclei)).sum = -Wt t y
  rw [dil_eq]
  --> ⊢ -(List.map (fun n => n.1 / ‖y - n.2‖) [(nZ 0, (nP t 0).c), (nZ 1, (nP t 1).c), (nZ 2, (nP t 2).c), (nZ 3, (nP t 3).c), (nZ 4, (nP t 4).c)]).sum = -Wt t y
  simp only [Wt, sum_range_succ, range_zero, sum_empty, List.map_cons, List.map_nil, List.sum_cons, List.sum_nil]
  --> ⊢ -(nZ 0 / ‖y - (nP t 0).c‖ + (nZ 1 / ‖y - (nP t 1).c‖ + (nZ 2 / ‖y - (nP t 2).c‖ + (nZ 3 / ‖y - (nP t 3).c‖ + (nZ 4 / ‖y - (nP t 4).c‖ + 0))))) = -(0 + nZ 0 * (1 / ‖y - (nP t 0).c‖) + nZ 1 * (1 / ‖y - (nP t 1).c‖) + nZ 2 * (1 / ‖y - (nP t 2).c‖) + nZ 3 * (1 / ‖y - (nP t 3).c‖) + nZ 4 * (1 / ‖y - (nP t 4).c‖))
  ring
lemma u_prim (A B : Pm) (s : ℝ) : form₁ (fun y => -Wt s y) A.f B.f = gTf A.a B.a (A.p.d B.p)*A.S B - ∑ c ∈ range 5, nZ c * (A.k B * gV (A.mul B).a ((A.mul B).p.d (nP s c))) := by
  rw [← Pm.int_T]
  --> ⊢ form₁ (fun y => -Wt s y) A.f B.f = form₁ (fun x => 0) A.f B.f - …
  simp only [← Pm.int_V, form₁]
  --> ⊢ ∫ (x : Space), ∑ k, pd (unit k) A.f x * pd (unit k) B.f x / 2 + -Wt s x * (A.f x * B.f x) = (∫ (x : Space), ∑ k, pd (unit k) A.f x * pd (unit k) B.f x / 2 + 0 * (A.f x * B.f x)) - ∑ x ∈ range 5, nZ x * (A.k B * ∫ (x_1 : Space), 1 / ‖x_1 - (nP s x).c‖ * (A.mul B).f x_1)
  have : ∀ x, ∑ k, pd (unit k) A.f x * pd (unit k) B.f x / 2 + -Wt s x * (A.f x * B.f x) = (∑ k, pd (unit k) A.f x * pd (unit k) B.f x / 2) - ∑ c ∈ range 5, nZ c * (A.k B * (1/‖x-(nP s c).c‖ * (A.mul B).f x)) := by
    intro x
    --> x : Space
    rw [Pm.f_mul]
    --> ⊢ … + -Wt s x * (A.k B * (A.mul B).f x) = …
    simp only [Wt, sum_range_succ, range_zero, sum_empty]
    ring
  simp only [this, zero_mul, add_zero]
  --> ⊢ ∫ (x : Space), … - ∑ c ∈ range 5, nZ c * (A.k B * (1 / ‖x - (nP s c).c‖ * (A.mul B).f x)) = (∫ (x : Space), …) - …
  rw [integral_sub (by fun_prop) (integrable_finsetSum _ fun c _ => by fun_prop)]
  --> ⊢ (∫ (a : Space), ∑ k, pd (unit k) A.f a * pd (unit k) B.f a / 2) - ∫ (a : Space), ∑ c ∈ range 5, nZ c * (A.k B * (1 / ‖a - (nP s c).c‖ * (A.mul B).f a)) = …
  congr 1
  --> ⊢ ∫ (a : Space), ∑ c ∈ range 5, nZ c * (A.k B * (1 / ‖a - (nP s c).c‖ * (A.mul B).f a)) = ∑ x ∈ range 5, nZ x * (A.k B * ∫ (x_1 : Space), 1 / ‖x_1 - (nP s x).c‖ * (A.mul B).f x_1)
  rw [integral_finsetSum _ fun c _ => by fun_prop]
  --> ⊢ ∑ i ∈ range 5, ∫ (a : Space), nZ i * (A.k B * (1 / ‖a - (nP s i).c‖ * (A.mul B).f a)) = …
  simp only [integral_const_mul]
lemma u_h (p q : ℕ) : form₁ (fun y : Space => -((dilated t nuclei).map fun n => n.1/‖y-n.2‖).sum) (mof p) (mof q) = hp3 p q := by
  have e := (elements_molecule 14 7 (dilated t nuclei)).one_combine (M := M) (b := fun i => (fam ph i).f) (U := AA) (V := AA) (fun i _ => Pm.trial _) p q
  --> e : form₁ (fun y => -(List.map (fun n => n.1 / ‖y - n.2‖) (dilated t nuclei)).sum) (combine M (fun i => (fam ph i).f) AA p) (combine M (fun i => (fam ph i).f) AA q) = ∑ p_1 ∈ range M, ∑ q_1 ∈ range M, AA p p_1 * form₁ (fun y => -(List.map (fun n => n.1 / ‖y - n.2‖) (dilated t nuclei)).sum) (fam ph p_1).f (fam ph q_1).f * AA q q_1
  refine Eq.trans e ?_
  --> ⊢ ∑ p_1 ∈ range M, ∑ q_1 ∈ range M, AA p p_1 * form₁ … (fam ph p_1).f (fam ph q_1).f * AA q q_1 = hp3 p q
  rw [u_pot]
  --> ⊢ ∑ p_1 ∈ range M, ∑ q_1 ∈ range M, AA p p_1 * form₁ (fun y => -Wt t y) (fam ph p_1).f (fam ph q_1).f * AA q q_1 = hp3 p q
  simp only [hp3, hp2, mul_sum]
  --> ⊢ … = ∑ i ∈ range M, ∑ i_1 ∈ range M, AA p i * (hp1 i i_1 * AA q i_1)
  refine sum_congr rfl fun i _ => sum_congr rfl fun j _ => ?_
  --> i : ℕ;  x✝¹ : i ∈ range M;  j : ℕ;  x✝ : j ∈ range M
  --> ⊢ AA p i * form₁ (fun y => -Wt t y) (fam ph i).f (fam ph j).f * AA q j = AA p i * (hp1 i j * AA q j)
  rw [u_prim, mul_assoc]
  --> ⊢ AA p i * ((gTf (fam ph i).a (fam ph j).a ((fam ph i).p.d (fam ph j).p) * (fam ph i).S (fam ph j) - ∑ c ∈ range 5, nZ c * ((fam ph i).k (fam ph j) * gV ((fam ph i).mul (fam ph j)).a (((fam ph i).mul (fam ph j)).p.d (nP t c)))) * AA q j) = AA p i * (hp1 i j * AA q j)
  rfl
def u_H : ℕ → ℕ → ℝ := Wk.sh fun p q => hp3 (ido (p/2)) (ido (q/2))
def u_G : ℕ → ℕ → ℕ → ℕ → ℝ := Wk.sG fun p q r s => RR (ido (p/2)) (ido (q/2)) (ido (r/2)) (ido (s/2))
lemma u_1 (p q) : uh p q = u_H p q := by simp [uh, u_H, Wk.sh]
lemma u_2 (p q r s) : uG p q r s = u_G p q r s := by simp [uG, u_G, Wk.sG]
lemma u_3 : Wk.Aa u_G = uA := by funext p q r s; /-> p q r s : ℕ  ⊢ Wk.Aa u_G p q r s = uA p q r s -/ simp [uA, Wk.Aa, u_2]
lemma u_4 : Wk.ff u_H u_G = uf := by funext p q; /-> p q : ℕ  ⊢ Wk.ff u_H u_G p q = uf p q -/ simp only [uf, Wk.ff, u_3, u_1]
lemma u_5 : Wk.e0 (Vn t - EU + 0.0002) u_H u_G = uE := by
  simp only [uE, Wk.e0, u_3, u_1] <;> norm_num
lemma u_6 (p q) : ud p q = Wk.dl p q := by simp [ud, Wk.dl]
lemma u_7 (p q : ℕ) (x : ℝ) : (if p = q then x else 0) = Wk.dl p q * x := by simp [Wk.dl]
lemma u_8 (a b i j c d k l) : uH a b i j c d k l = Wk.he uE uf uA a b i j c d k l := by
  simp only [uH, uS, uO, uP, u_6, Nat.cast_zero, u_7, Wk.he, Wk.Op, Wk.Sg]
lemma u_9 (a b i j c d k l n) : uZ a b i j c d k l n = ucf n * Wk.he uE uf uA a b i j c d k l := by
  simp only [uZ, u_8, Nat.cast_zero]
  --> ⊢ (if k = i ∨ k = j ∨ l = i ∨ l = j then if a = c ∨ a = d ∨ b = c ∨ b = d ∨ i + j = k + l then … else 0 else if a = c ∧ b = d ∨ a = d ∧ b = c then ucf n * Wk.he uE uf uA a b i j c d k l else 0) = ucf n * Wk.he uE uf uA a b i j c d k l
  split_ifs with h1 h2 h2
  --> h1 : k = i ∨ k = j ∨ l = i ∨ l = j;  h2 : a = c ∨ a = d ∨ b = c ∨ b = d ∨ i + j = k + l
  --> ⊢ ucf n * Wk.he uE uf uA a b i j c d k l = ucf n * Wk.he uE uf uA a b i j c d k l
  · rfl
  --> h1 : k = i ∨ k = j ∨ l = i ∨ l = j;  h2 : ¬(a = c ∨ a = d ∨ b = c ∨ b = d ∨ i + j = k + l)
  --> ⊢ 0 = ucf n * Wk.he uE uf uA a b i j c d k l
  · rw [Wk.he0 _ _ _ (by split_ifs <;> omega), mul_zero]
  --> h1 : ¬(k = i ∨ k = j ∨ l = i ∨ l = j);  h2 : a = c ∧ b = d ∨ a = d ∧ b = c
  --> ⊢ ucf n * Wk.he uE uf uA a b i j c d k l = ucf n * Wk.he uE uf uA a b i j c d k l
  · rfl
  --> h1 : ¬(k = i ∨ k = j ∨ l = i ∨ l = j);  h2 : ¬(a = c ∧ b = d ∨ a = d ∧ b = c)
  --> ⊢ 0 = ucf n * Wk.he uE uf uA a b i j c d k l
  · rw [Wk.he0 _ _ _ (by split_ifs <;> omega), mul_zero]
lemma upp (h0 : F0) (h3 : F3) (h6 : F6) : curve t ≤ EU := by
  obtain ⟨a1, a2, a3, a4, a5, a6, -⟩ := h6
  --> a1 : md = 0 ∧ 7 ≤ N ∧ N ≤ 200;  a2 : ∀ x < N, ido x < N
  --> a3 : ∀ x < N, ∀ y < N, |SS (ido x) (ido y) - ud x y| ≤ 1e-26 ∧ |hp3 x y| ≤ 1000000
  --> a4 : ∀ p < N, ∀ q < N, ∀ i < bn (hh p q), |E4 (tr p q) i| ≤ 20
  --> a5 : ∀ n < nK, 14 ≤ da n ∧ da n < 2 * N ∧ 14 ≤ db n ∧ db n < 2 * N ∧ di n < 14 ∧ dj n < 14 ∧ da n % 2 = di n % 2 ∧ db n % 2 = dj n % 2
  --> a6 : uE + ∑ n ∈ range nK, uV n ≤ 0
  have m0 : md = 0 := by omega
  obtain ⟨v, hv, pos, e⟩ := Wk.cid (m := 2*N) (K := nK) (by omega) da db di dj ucf
    (fun n hn => by have := a5 n hn; unfold Wk.Ok; omega) (fun n hn => by have := a5 n hn; /-> n : ℕ;  hn : n < nK;  this : 14 ≤ da n ∧ da n < 2 * N ∧ 14 ≤ db n ∧ db n < 2 * N ∧ di n < 14 ∧ dj n < 14 ∧ da n % 2 = di n % 2 ∧ db n % 2 = dj n % 2  ⊢ da n % 2 = di n % 2 ∧ db n % 2 = dj n % 2 -/ omega)
    (Vn t - EU + 0.0002) (fun p q => hp3 (ido (p/2)) (ido (q/2))) (fun p q r s => RR (ido (p/2)) (ido (q/2)) (ido (r/2)) (ido (s/2)))
  --> v : CI.Vec;  hv : v ∈ CI.sector (2 * N) (fun x => x % 2) 7 7;  pos : 0 < ((CI.dot (2 * N)) v) v
  refine Wk.ubd (dilated t nuclei) (n := N) (by omega) (fun x => mof (ido x)) (fun p => mof_trial _) ?_
    (fun p q => hp3 (ido p) (ido q)) (fun p q r s => RR (ido p) (ido q) (ido r) (ido s)) ?_ ?_ hv pos ?_
  --> ⊢ ∀ i < N, ∀ j < N, |(∫ (x : Space), mof (ido i) x * mof (ido j) x) - Wk.dl i j| ≤ 1e-26
  · intro i hi j hj
    --> i : ℕ;  hi : i < N;  j : ℕ;  hj : j < N
    rw [SS_eq, ← u_6]
    --> ⊢ |SS (ido i) (ido j) - ud i j| ≤ 1e-26
    exact (a3 i hi j hj).1.trans (by norm_num)
  --> ⊢ ∀ p < N, ∀ q < N, form₁ (fun y => -(List.map (fun n => n.1 / ‖y - n.2‖) (dilated t nuclei)).sum) (mof (ido p)) (mof (ido q)) = hp3 (ido p) (ido q) ∧ |hp3 (ido p) (ido q)| ≤ 1000000
  · intro p hp q hq
    --> p : ℕ;  hp : p < N;  q : ℕ;  hq : q < N
    exact ⟨u_h _ _, (a3 _ (a2 p hp) _ (a2 q hq)).2.trans (by norm_num)⟩
  --> ⊢ ∀ p < N, ∀ q < N, ∀ r < N, ∀ s < N, ∫ (y : Space) (z : Space), (mof (ido p) * mof (ido q)) y * (mof (ido r) * mof (ido s)) z / ‖y - z‖ = RR (ido p) (ido q) (ido r) (ido s) ∧ |RR (ido p) (ido q) (ido r) (ido s)| ≤ 20
  · intro p hp q hq r hr s hs
    --> p : ℕ;  hp : p < N;  q : ℕ;  hq : q < N;  r : ℕ;  hr : r < N;  s : ℕ;  hs : s < N
    constructor
    --> ⊢ ∫ (y : Space) (z : Space), (mof (ido p) * mof (ido q)) y * (mof (ido r) * mof (ido s)) z / ‖y - z‖ = RR (ido p) (ido q) (ido r) (ido s)
    · rw [← RR_int h3 (K := fun x => 1/‖x‖) (by simpa using (by fun_prop : Weight fun x : Space => 1/‖x-0‖)) ?_ (a2 p hp) (a2 q hq) (a2 r hr) (a2 s hs)]
      --> ⊢ … = ∫ (x : Space) (y : Space), mof (ido p) x * mof (ido q) x * (mof (ido r) y * mof (ido s) y) * (1 / ‖x - y‖)
      · simp only [Pi.mul_apply, mul_one_div]
      --> ⊢ ∀ (A B : Pm), ∫ (x : Space) (y : Space), A.f x * B.f y * (1 / ‖x - y‖) = kern A.a B.a (A.p.d B.p)
      · intro A B
        --> A B : Pm
        simp only [kern, if_pos m0, mul_one_div]
        --> ⊢ ∫ (x : Space) (y : Space), A.f x * B.f y / ‖x - y‖ = gC A.a B.a (A.p.d B.p)
        exact Pm.int_C A B
    --> ⊢ |RR (ido p) (ido q) (ido r) (ido s)| ≤ 20
    · simp only [RR]
      --> ⊢ |if hh (ido p) (ido q) = hh (ido r) (ido s) then E4 (tr (ido p) (ido q)) (ix (ido r) (ido s)) else 0| ≤ 20
      split_ifs with c
      --> c : hh (ido p) (ido q) = hh (ido r) (ido s)  ⊢ |E4 (tr (ido p) (ido q)) (ix (ido r) (ido s))| ≤ 20
      · have := h3.1 _ (a2 r hr) _ (a2 s hs)
        --> this : p1 (tr (ido r) (ido s)) = max (ido r) (ido s) ∧ p2 (tr (ido r) (ido s)) = min (ido r) (ido s) ∧ ix (ido r) (ido s) < bn (hh (ido r) (ido s)) ∧ bp (hh (ido r) (ido s)) (ix (ido r) (ido s)) = max (ido r) (ido s) ∧ bq (hh (ido r) (ido s)) (ix (ido r) (ido s)) = min (ido r) (ido s)
        exact (a4 _ (a2 p hp) _ (a2 q hq) (ix (ido r) (ido s)) (by rw [c]; tauto)).trans (by norm_num)
      --> c : ¬hh (ido p) (ido q) = hh (ido r) (ido s)  ⊢ |0| ≤ 20
      · norm_num
  --> ⊢ Wk.el (2 * N) (nuclearRepulsion (dilated t nuclei) - EU + 2e-4) (Wk.sh fun p q => hp3 (ido (p / 2)) (ido (q / 2))) (Wk.sG fun p q r s => RR (ido (p / 2)) (ido (q / 2)) (ido (r / 2)) (ido (s / 2))) v v ≤ 0
  · rw [rep_eq, e]
    rw [← u_H, ← u_G, u_5, u_4, u_3]
    --> ⊢ uE + ∑ n ∈ range nK, ucf n * (uA (da n) (db n) (di n) (dj n) + uA (di n) (dj n) (da n) (db n) + ∑ k ∈ range nK, ucf k * Wk.he uE uf uA (da n) (db n) (di n) (dj n) (da k) (db k) (di k) (dj k)) ≤ 0
    simpa only [uV, uW, u_9, Nat.cast_zero] using a6
end T
end
end

-- Module Iu
def Iu.Facts : Prop :=
  (∀ «k» : ℕ, «k» < (3 : ℕ) → ((0 : ℝ) ≤ (Numerics.«u_wc» «k»))) ∧
  (∀ «p» : ℕ, «p» < (Numerics.«u_N») → (∀ «q» : ℕ, «q» < (Numerics.«u_N») → (((Numerics.«u_p1» (Numerics.«u_tr» «p» «q»)) = (max «p» «q»)) ∧ (((Numerics.«u_p2» (Numerics.«u_tr» «p» «q»)) = (min «p» «q»)) ∧ … (the rest restates the numerics in Lean)
section
noncomputable section
local instance u_D0 : T.D0 := ⟨Numerics.u_t, Numerics.u_M, Numerics.u_ph, Numerics.u_wc, Numerics.u_wa, Numerics.u_q0, Numerics.u_qz, Numerics.u_qx, Numerics.u_qy, Numerics.u_ka⟩
local instance u_D3 : T.D3 := ⟨Numerics.u_N, Numerics.u_md, Numerics.u_no, Numerics.u_om, Numerics.u_oa, Numerics.u_p1, Numerics.u_p2, Numerics.u_sm, Numerics.u_ob, Numerics.u_c1, Numerics.u_c2, Numerics.u_nc, Numerics.u_fx, Numerics.u_ir, Numerics.u_bn, Numerics.u_bm, Numerics.u_bp, Numerics.u_bq, Numerics.u_ix, Numerics.u_sc, Numerics.u_si, Numerics.u_sv, Numerics.u_mc, Numerics.u_mi, Numerics.u_mo⟩
local instance u_D6 : T.D6 := ⟨Numerics.u_EU, Numerics.u_nK, Numerics.u_ido, Numerics.u_da, Numerics.u_db, Numerics.u_di, Numerics.u_dj, Numerics.u_ucf⟩

-- Left out here: 53 repetitive declarations (u_e_t, u_e_M, u_e_ph, …, u_e_I4).
theorem u_e_J0 : Numerics.u_J0 = T.J0 := by
  delta Numerics.u_J0 T.J0
  --> ⊢ (fun c Q => if Numerics.u_ob (Numerics.u_p1 Q) (Numerics.u_p2 Q) ≤ c then Numerics.u_I4 (Numerics.u_c1 c) (Numerics.u_c2 c) (Numerics.u_p1 Q) (Numerics.u_p2 Q) else 0) = fun c Q => if T.ob (T.p1 Q) (T.p2 Q) ≤ c then T.I4 (T.c1 c) (T.c2 c) (T.p1 Q) (T.p2 Q) else 0
  rewrite [u_e_I4, u_e_c1, u_e_c2, u_e_ob, u_e_p1, u_e_p2]
  --> ⊢ (fun c Q => …) = fun c Q => if T.ob (T.p1 Q) (T.p2 Q) ≤ c then T.I4 (T.c1 c) (T.c2 c) (T.p1 Q) (T.p2 Q) else 0
  with_reducible rfl
theorem u_e_J1 : Numerics.u_J1 = T.J1 := by
  delta Numerics.u_J1 T.J1
  --> ⊢ (fun i j k l c Q => if Numerics.u_c1 c = i ∧ Numerics.u_c2 c = j ∧ Numerics.u_p1 Q = k ∧ Numerics.u_p2 Q = l ∧ Numerics.u_ob k l ≤ c then Numerics.u_J0 c Q else Numerics.u_I4 i j k l) = fun i j k l c Q => if T.c1 c = i ∧ T.c2 c = j ∧ T.p1 Q = k ∧ T.p2 Q = l ∧ T.ob k l ≤ c then T.J0 c Q else T.I4 i j k l
  rewrite [u_e_I4, u_e_J0, u_e_c1, u_e_c2, u_e_ob, u_e_p1, u_e_p2]
  --> ⊢ (fun i j k l c Q => …) = fun i j k l c Q => if T.c1 c = i ∧ T.c2 c = j ∧ T.p1 Q = k ∧ T.p2 Q = l ∧ T.ob k l ≤ c then T.J0 c Q else T.I4 i j k l
  with_reducible rfl
theorem u_e_J2 : Numerics.u_J2 = T.J2 := by
  delta Numerics.u_J2 T.J2
  rewrite [u_e_J1, u_e_ob, u_e_tr]
  with_reducible rfl
theorem u_e_J3 : Numerics.u_J3 = T.J3 := by
  delta Numerics.u_J3 T.J3
  rewrite [u_e_J2, u_e_fx, u_e_sm]
  with_reducible rfl
theorem u_e_J4 : Numerics.u_J4 = T.J4 := by
  delta Numerics.u_J4 T.J4
  rewrite [u_e_J3, u_e_fx, u_e_sm]
  with_reducible rfl
theorem u_e_J5 : Numerics.u_J5 = T.J5 := by
  delta Numerics.u_J5 T.J5
  rewrite [u_e_J4, u_e_ob]
  with_reducible rfl
theorem u_e_J6 : Numerics.u_J6 = T.J6 := by
  delta Numerics.u_J6 T.J6
  rewrite [u_e_J5, u_e_sc, u_e_si, u_e_sv]
  with_reducible rfl
theorem u_e_hP : Numerics.u_hP = T.hP := by
  delta Numerics.u_hP T.hP
  rewrite [u_e_hh, u_e_p1, u_e_p2]
  with_reducible rfl
theorem u_e_E0 : Numerics.u_E0 = T.E0 := by
  delta Numerics.u_E0 T.E0
  --> ⊢ (fun P i => if i < Numerics.u_bn (Numerics.u_hP P) then Numerics.u_J6 (Numerics.u_p1 P) (Numerics.u_p2 P) (Numerics.u_bp (Numerics.u_hP P) i) (Numerics.u_bq (Numerics.u_hP P) i) else 0) = fun P i => if i < T.bn (T.hP P) then T.J6 (T.p1 P) (T.p2 P) (T.bp (T.hP P) i) (T.bq (T.hP P) i) else 0
  rewrite [u_e_J6, u_e_bn, u_e_bp, u_e_bq, u_e_hP, u_e_p1, u_e_p2]
  --> ⊢ (fun P i => …) = fun P i => if i < T.bn (T.hP P) then T.J6 (T.p1 P) (T.p2 P) (T.bp (T.hP P) i) (T.bq (T.hP P) i) else 0
  with_reducible rfl

-- Left out here: 29 repetitive declarations (u_e_E1, u_e_H2, u_e_E2, …, u_e_uZ).
theorem u_e_uW : Numerics.u_uW = T.uW := by
  delta Numerics.u_uW T.uW
  --> ⊢ (fun a b i j => Numerics.u_uA a b i j + Numerics.u_uA i j a b + ∑ k ∈ Finset.range Numerics.u_nK, Numerics.u_uZ a b i j (Numerics.u_da k) (Numerics.u_db k) (Numerics.u_di k) (Numerics.u_dj k) k) = fun a b i j => T.uA a b i j + T.uA i j a b + ∑ k ∈ Finset.range T.nK, T.uZ a b i j (T.da k) (T.db k) (T.di k) (T.dj k) k
  rewrite [u_e_da, u_e_db, u_e_di, u_e_dj, u_e_nK, u_e_uA, u_e_uZ]
  --> ⊢ (fun a b i j => …) = fun a b i j => T.uA a b i j + T.uA i j a b + ∑ k ∈ Finset.range T.nK, T.uZ a b i j (T.da k) (T.db k) (T.di k) (T.dj k) k
  with_reducible rfl
theorem u_e_uV : Numerics.u_uV = T.uV := by
  delta Numerics.u_uV T.uV
  --> ⊢ (fun n => Numerics.u_ucf n * Numerics.u_uW (Numerics.u_da n) (Numerics.u_db n) (Numerics.u_di n) (Numerics.u_dj n)) = fun n => T.ucf n * T.uW (T.da n) (T.db n) (T.di n) (T.dj n)
  rewrite [u_e_da, u_e_db, u_e_di, u_e_dj, u_e_uW, u_e_ucf]
  --> ⊢ (fun n => …) = fun n => T.ucf n * T.uW (T.da n) (T.db n) (T.di n) (T.dj n)
  with_reducible rfl
theorem u_up (h : Iu.Facts) : curve Numerics.u_t ≤ Numerics.u_EU := by
  delta Iu.Facts at h
  rewrite [u_e_AA, u_e_E4, u_e_M, u_e_N, u_e_SS, u_e_bn, u_e_bp, u_e_bq, u_e_da, u_e_db, u_e_di, u_e_dj, u_e_hh, u_e_hp3, u_e_ido, u_e_ir, u_e_ix, u_e_mc, u_e_md, u_e_mi, u_e_nK, u_e_p1, u_e_p2, u_e_ph, u_e_sc, u_e_si, u_e_sm, u_e_tr, u_e_uE, u_e_uV, u_e_ud, u_e_wc] at h
  obtain ⟨h0_0, h3_0, h3_1, h3_2, h3_3, h3_4, h3_5, h3_6, h6_0, h6_1, h6_2, h6_3, h6_4, h6_5, -⟩ := h
  --> h0_0 : ∀ k < 3, 0 ≤ T.wc k
  --> h3_0 : ∀ p < T.N, ∀ q < T.N, T.p1 (T.tr p q) = max p q ∧ T.p2 (T.tr p q) = min p q ∧ T.ix p q < T.bn (T.hh p q) ∧ T.bp (T.hh p q) (T.ix p q) = max p q ∧ T.bq (T.hh p q) (T.ix p q) = min p q
  --> h3_1 : ∀ h < 4, ∀ i < T.bn h, T.bp h i < T.N ∧ T.bq h i ≤ T.bp h i ∧ T.hh (T.bp h i) (T.bq h i) = h ∧ T.ix (T.bp h i) (T.bq h i) = i
  --> h3_2 : ∀ a < T.N, ∀ k < T.sc a, T.si a k < T.M
  --> h3_3 : ∀ p < T.N, ∀ k < T.mc p, T.mi p k < T.N ∧ T.ir 0 (T.mi p k) = T.ir 0 p ∧ T.ir 1 (T.mi p k) = T.ir 1 p
  --> h3_4 : ∀ d < 2, ∀ i < T.M, T.sm d i < T.M ∧ T.sm d (T.sm d i) = i ∧ ∀ e < 4, T.ph (T.sm d i) e = if e = d then -T.ph i e else T.ph i e
  --> h3_5 : ∀ d < 2, ∀ p < T.N, ∀ i < T.M, T.AA p (T.sm d i) = if T.ir d p % 2 = 0 then T.AA p i else -T.AA p i
  --> h3_6 : ∀ p < T.N, ∀ q < p + 1, T.ir 0 q + 2 * T.ir 1 q ≤ T.ir 0 p + 2 * T.ir 1 p
  --> h6_0 : T.md = 0 ∧ 7 ≤ T.N ∧ T.N ≤ 200;  h6_1 : ∀ x < T.N, T.ido x < T.N
  --> h6_2 : ∀ x < T.N, ∀ y < T.N, |T.SS (T.ido x) (T.ido y) - T.ud x y| ≤ 1e-26 ∧ |T.hp3 x y| ≤ 1000000
  --> h6_3 : ∀ p < T.N, ∀ q < T.N, ∀ i < T.bn (T.hh p q), |T.E4 (T.tr p q) i| ≤ 20
  --> h6_4 : ∀ n < T.nK, 14 ≤ T.da n ∧ T.da n < 2 * T.N ∧ 14 ≤ T.db n ∧ T.db n < 2 * T.N ∧ T.di n < 14 ∧ T.dj n < 14 ∧ T.da n % 2 = T.di n % 2 ∧ T.db n % 2 = T.dj n % 2
  --> h6_5 : T.uE + ∑ n ∈ Finset.range T.nK, T.uV n ≤ 0
  exact T.upp ⟨h0_0, trivial⟩ ⟨h3_0, h3_1, h3_2, h3_3, h3_4, h3_5, h3_6, trivial⟩ ⟨h6_0, h6_1, h6_2, h6_3, h6_4, h6_5, trivial⟩
end
end

-- Module Main
def Main.Facts : Prop :=
  ((0 : ℝ) < (Numerics.«a_t»)) ∧
  ((Numerics.«a_t») ≤ (0.4 : ℝ)) ∧
  ((Numerics.«a_t») < (Numerics.«b_t»)) ∧
  ((0.5 : ℝ) < (Numerics.«b_t»)) ∧
  ((0.4 : ℝ) ≤ (Numerics.«u_t»)) ∧
  ((Numerics.«u_t») ≤ (2.2 : ℝ)) ∧
  (Numerics.«mU» < (0 : ℝ)) ∧
  ((0 : ℝ) < (Numerics.«mS» (Numerics.«a_t») (Numerics.«b_t») (Numerics.«a_L») (Numerics.«b_L»))) ∧
  ((0.000000001 : ℝ) ≤ ((((Numerics.«b_t») ^ (2 : ℕ)) * (Numerics.«b_L»)) - ((Numerics.«u_EU») * (((Numerics.«b_t») ^ (2 : ℕ)) - (((Numerics.«mB» + (0.000000001 : ℝ)) - (Numerics.«b_t»)) ^ (2 : ℕ)))))) ∧
  True
theorem Facts.Gr (h : _root_.Facts) : Gr.Facts :=
  ⟨h.1, h.2.1, h.2.2.1, trivial⟩
theorem Facts.Ia (h : _root_.Facts) : Ia.Facts := …  -- left out, as it's much like another proof
theorem Facts.Ib (h : _root_.Facts) : Ib.Facts :=
  ⟨h.2.2.2.2.2.2.2.2.2.2.2.2.2.2.2.2.2.2.2.2.2.2.2.2.2.2.2.2.2.2.2.2.1, h.2.2.2.2.2.2.2.2.2.2.2.2.2.2.2.2.2.2.2.2.2.2.2.2.2.2.2.2.2.2.2.2.2.1, h.2.2.2.2.2.2.2.2.2.2.2.2.2.2.2.2.2.2.2.2.2.2.2.2.2.2.2.2.2.2.2.2.2.2.1, h.2.2.2.2.2.2.2.2.2.2.2.2.2.2.2.2.2.2.2.2.2.2.2.2.2.2.2.2.2.2.2.2.2.2.2.1, h.2.2.2.2.2.2.2.2.2.2.2.2.2.2.2.2.2.2.2.2.2.2.2.2.2.2.2.2.2.2.2.2.2.2.2.2.1, h.2.2.2.2.2.2.2.2.2.2.2.2.2.2.2.2.2.2.2.2.2.2.2.2.2.2.2.2.2.2.2.2.2.2.2.2.2.1, … (the rest is mostly numbers)
theorem Facts.Iu (h : _root_.Facts) : Iu.Facts :=
  ⟨h.2.2.2.2.2.2.2.2.2.2.2.2.2.2.2.2.2.2.2.2.2.2.2.2.2.2.2.2.2.2.2.2.2.2.2.2.2.2.2.2.2.2.2.2.2.2.2.2.2.2.2.2.2.2.2.2.2.2.2.2.2.1, h.2.2.2.2.2.2.2.2.2.2.2.2.2.2.2.2.2.2.2.2.2.2.2.2.2.2.2.2.2.2.2.2.2.2.2.2.2.2.2.2.2.2.2.2.2.2.2.2.2.2.2.2.2.2.2.2.2.2.2.2.2.2.1, h.2.2.2.2.2.2.2.2.2.2.2.2.2.2.2.2.2.2.2.2.2.2.2.2.2.2.2.2.2.2.2.2.2.2.2.2.2.2.2.2.2.2.2.2.2.2.2.2.2.2.2.2.2.2.2.2.2.2.2.2.2.2.2.1, h.2.2.2.2.2.2.2.2.2.2.2.2.2.2.2.2.2.2.2.2.2.2.2.2.2.2.2.2.2.2.2.2.2.2.2.2.2.2.2.2.2.2.2.2.2.2.2.2.2.2.2.2.2.2.2.2.2.2.2.2.2.2.2.2.1, h.2.2.2.2.2.2.2.2.2.2.2.2.2.2.2.2.2.2.2.2.2.2.2.2.2.2.2.2.2.2.2.2.2.2.2.2.2.2.2.2.2.2.2.2.2.2.2.2.2.2.2.2.2.2.2.2.2.2.2.2.2.2.2.2.2.1, h.2.2.2.2.2.2.2.2.2.2.2.2.2.2.2.2.2.2.2.2.2.2.2.2.2.2.2.2.2.2.2.2.2.2.2.2.2.2.2.2.2.2.2.2.2.2.2.2.2.2.2.2.2.2.2.2.2.2.2.2.2.2.2.2.2.2.1, h.2.2.2.2.2.2.2.2.2.2.2.2.2.2.2.2.2.2.2.2.2.2.2.2.2.2.2.2.2.2.2.2.2.2.2.2.2.2.2.2.2.2.2.2.2.2.2.2.2.2.2.2.2.2.2.2.2.2.2.2.2.2.2.2.2.2.2.1, h.2.2.2.2.2.2.2.2.2.2.2.2.2.2.2.2.2.2.2.2.2.2.2.2.2.2.2.2.2.2.2.2.2.2.2.2.2.2.2.2.2.2.2.2.2.2.2.2.2.2.2.2.2.2.2.2.2.2.2.2.2.2.2.2.2.2.2.2.1, h.2.2.2.2.2.2.2.2.2.2.2.2.2.2.2.2.2.2.2.2.2.2.2.2.2.2.2.2.2.2.2.2.2.2.2.2.2.2.2.2.2.2.2.2.2.2.2.2.2.2.2.2.2.2.2.2.2.2.2.2.2.2.2.2.2.2.2.2.2.1, h.2.2.2.2.2.2.2.2.2.2.2.2.2.2.2.2.2.2.2.2.2.2.2.2.2.2.2.2.2.2.2.2.2.2.2.2.2.2.2.2.2.2.2.2.2.2.2.2.2.2.2.2.2.2.2.2.2.2.2.2.2.2.2.2.2.2.2.2.2.2.1, h.2.2.2.2.2.2.2.2.2.2.2.2.2.2.2.2.2.2.2.2.2.2.2.2.2.2.2.2.2.2.2.2.2.2.2.2.2.2.2.2.2.2.2.2.2.2.2.2.2.2.2.2.2.2.2.2.2.2.2.2.2.2.2.2.2.2.2.2.2.2.2.1, h.2.2.2.2.2.2.2.2.2.2.2.2.2.2.2.2.2.2.2.2.2.2.2.2.2.2.2.2.2.2.2.2.2.2.2.2.2.2.2.2.2.2.2.2.2.2.2.2.2.2.2.2.2.2.2.2.2.2.2.2.2.2.2.2.2.2.2.2.2.2.2.2.1, h.2.2.2.2.2.2.2.2.2.2.2.2.2.2.2.2.2.2.2.2.2.2.2.2.2.2.2.2.2.2.2.2.2.2.2.2.2.2.2.2.2.2.2.2.2.2.2.2.2.2.2.2.2.2.2.2.2.2.2.2.2.2.2.2.2.2.2.2.2.2.2.2.2.1, h.2.2.2.2.2.2.2.2.2.2.2.2.2.2.2.2.2.2.2.2.2.2.2.2.2.2.2.2.2.2.2.2.2.2.2.2.2.2.2.2.2.2.2.2.2.2.2.2.2.2.2.2.2.2.2.2.2.2.2.2.2.2.2.2.2.2.2.2.2.2.2.2.2.2.1, trivial⟩
theorem Facts.Main (h : _root_.Facts) : Main.Facts := …  -- left out, as it's much like another proof
section
theorem main_aux (m : Main.Facts) (A : Numerics.a_L ≤ curve Numerics.a_t) (B : Numerics.b_L ≤ curve Numerics.b_t)
    (U : curve Numerics.u_t ≤ Numerics.u_EU) : Claim Numerics.mB := by
  obtain ⟨h1, h2, h3, h5, h6, h7, h8, h9, h11, -⟩ := m
  --> h1 : 0 < Numerics.a_t;  h2 : Numerics.a_t ≤ 0.4;  h3 : Numerics.a_t < Numerics.b_t
  --> h5 : 0.5 < Numerics.b_t;  h6 : 0.4 ≤ Numerics.u_t;  h7 : Numerics.u_t ≤ 2.2;  h8 : Numerics.mU < 0
  --> h9 : 0 < Numerics.mS Numerics.a_t Numerics.b_t Numerics.a_L Numerics.b_L
  --> h11 : 1e-9 ≤ Numerics.b_t ^ 2 * Numerics.b_L - Numerics.u_EU * (Numerics.b_t ^ 2 - (Numerics.mB + 1e-9 - Numerics.b_t) ^ 2)
  have e : Numerics.mU = Numerics.u_EU + 1/1000000000 := by unfold Numerics.mU; /-> ⊢ Numerics.u_EU + 1e-9 = Numerics.u_EU + 1 / 1000000000 -/ norm_num
  unfold Numerics.mS at h9
  --> h9 : 0 < 4 * (0 - Numerics.mU) * (Numerics.b_t - Numerics.a_t) * (Numerics.b_t * Numerics.a_t ^ 2 * Numerics.a_L - Numerics.a_t * Numerics.b_t ^ 2 * Numerics.b_L) - (Numerics.b_t ^ 2 * Numerics.b_L - Numerics.a_t ^ 2 * Numerics.a_L) ^ 2
  refine T.cv_fin (by linarith) (by linarith) U (by linarith) B (by linarith) (by unfold Numerics.mB; norm_num) ?_ (by linarith)
  --> ⊢ ∀ (t : ℝ), 0.4 ≤ t → t ≤ Numerics.b_t → Numerics.u_EU + 1 / 1000000000 < curve t
  intro t t1 t2
  --> t : ℝ;  t1 : 0.4 ≤ t;  t2 : t ≤ Numerics.b_t
  rw [← e]
  --> ⊢ Numerics.mU < curve t
  exact T.seg (by linarith) h3 A B (by linarith) (by linarith) (by linarith) t2
theorem main : Facts → Claim (0.57890469) ∧ ¬Claim (2.20000000000000000001) :=
  fun h => ⟨by
    --> ⊢ Claim 0.57890469
    have := main_aux h.Main (a_low h.Gr h.Ia) (b_low h.Gr h.Ib) (u_up h.Iu)
    --> this : Claim Numerics.mB
    unfold Numerics.mB at this
    --> this : Claim 0.57890469
    norm_num at this ⊢
    --> this : Claim (57890469 / 100000000)  ⊢ Claim (57890469 / 100000000)
    exact this, not_claim (by norm_num)⟩
end
```
